# BeLi₂N in a plasma: bounds proved in Lean

## Problem

I want rigorous lower and upper bounds on the ground-state energy of the cluster BeLi₂N in a plasma, in hartree. Between every two charges, 1/r becomes exp(−μr)/r, as in Debye's theory, with μ = 0.13 per bohr. Otherwise the Hamiltonian is the nonrelativistic Coulomb one, with fixed point nuclei, and the energy includes their repulsion. The Lean file below gives their positions in bohr.

## Result

The exact value is between -79.4032 and -78.1261. The bounds differ by 1.6% of the size of the lower one.

## The claim in Lean 4

```lean
import Mathlib

open MeasureTheory

abbrev Space := EuclideanSpace ℝ (Fin 3)

/-- `N` quantum particles: their masses, their potential energy, and a condition on their wave function. -/
structure Particles (N : ℕ) where
  mass : Fin N → ℝ
  potential : (Fin N → Space) → ℝ
  Allowed : ((Fin N → Space) → ℝ) → Prop

def Particles.IsState {N : ℕ} (S : Particles N) (ψ : (Fin N → Space) → ℝ) : Prop :=
  ContDiff ℝ (⊤ : ℕ∞) ψ ∧ HasCompactSupport ψ ∧ S.Allowed ψ ∧ ∫ x, ψ x ^ 2 = 1

noncomputable def kinetic {N : ℕ} (mass : Fin N → ℝ) (ψ : (Fin N → Space) → ℝ)
    (x : Fin N → Space) : ℝ :=
  ∑ i, ∑ k, fderiv ℝ ψ x (Pi.single i (EuclideanSpace.single k 1)) ^ 2 / (2 * mass i)

noncomputable def Particles.energy {N : ℕ} (S : Particles N) (ψ : (Fin N → Space) → ℝ) : ℝ :=
  ∫ x, (kinetic S.mass ψ x + S.potential x * ψ x ^ 2)

noncomputable def Particles.groundEnergy {N : ℕ} (S : Particles N) : ℝ :=
  sInf (S.energy '' {ψ | S.IsState ψ})

/-- The Pauli principle for electrons, of which the first `up` have spin up and the rest spin down. -/
def Pauli {N : ℕ} (up : ℕ) (ψ : (Fin N → Space) → ℝ) : Prop :=
  ∀ i j : Fin N, i ≠ j → (i.val < up ↔ j.val < up) → ∀ x, ψ (x ∘ Equiv.swap i j) = -ψ x

/-- The Coulomb energy of electrons at `x`, among nuclei given as (charge, position). -/
noncomputable def coulomb {N : ℕ} (nuclei : List (ℝ × Space)) (x : Fin N → Space) : ℝ :=
  ∑ i, ((∑ j ∈ Finset.Iio i, 1 / ‖x i - x j‖) - (nuclei.map fun n => n.1 / ‖x i - n.2‖).sum)

/-- The Coulomb repulsion of the nuclei, with each pair counted once. -/
noncomputable def nuclearRepulsion : List (ℝ × Space) → ℝ
  | [] => 0
  | n :: rest => (rest.map fun m => n.1 * m.1 / ‖n.2 - m.2‖).sum + nuclearRepulsion rest

/-- `N` electrons, `up` of them with spin up, among fixed nuclei. -/
noncomputable def molecule (N up : ℕ) (nuclei : List (ℝ × Space)) : Particles N where
  mass _ := 1
  potential x := coulomb nuclei x + nuclearRepulsion nuclei
  Allowed := Pauli up

/-- The same particles, with a further condition on their wave function. -/
def Particles.restrict {N : ℕ} (S : Particles N) (P : ((Fin N → Space) → ℝ) → Prop) : Particles N :=
  { S with Allowed := fun ψ => S.Allowed ψ ∧ P ψ }

/-- The same particles, with `V` added to their potential energy. -/
def Particles.perturb {N : ℕ} (S : Particles N) (V : (Fin N → Space) → ℝ) : Particles N :=
  { S with potential := fun x => S.potential x + V x }

/-- The energy levels, by the min-max principle. They are counted from 0, with multiplicity. -/
noncomputable def Particles.level {N : ℕ} (S : Particles N) (k : ℕ) : ℝ :=
  sInf {E | ∃ ψ : Fin (k + 1) → (Fin N → Space) → ℝ, ∀ c : Fin (k + 1) → ℝ, ∑ a, c a ^ 2 = 1 →
    S.IsState (∑ a, c a • ψ a) ∧ S.energy (∑ a, c a • ψ a) ≤ E}

noncomputable def mean {N : ℕ} (f ψ : (Fin N → Space) → ℝ) : ℝ :=
  ∫ x, f x * ψ x ^ 2

/-- The value of `A` in the ground state, or its least value if there are several: the lower limit of
`A ψ` as the energy of `ψ` tends to the lowest. -/
noncomputable def Particles.groundValue {N : ℕ} (S : Particles N) (A : ((Fin N → Space) → ℝ) → ℝ) : ℝ :=
  sSup {a | ∃ ε > 0, ∀ ψ, S.IsState ψ → S.energy ψ ≤ S.groundEnergy + ε → a ≤ A ψ}

/-- The repulsion of the nuclei, if two unit charges a distance `r` apart have the energy `v r`. -/
noncomputable def screenedRepulsion (v : ℝ → ℝ) : List (ℝ × Space) → ℝ
  | [] => 0
  | n :: rest => (rest.map fun m => n.1 * m.1 * v ‖n.2 - m.2‖).sum + screenedRepulsion v rest

/-- `molecule`, with `v r` in place of every `1 / r`. -/
noncomputable def screened (v : ℝ → ℝ) (N up : ℕ) (nuclei : List (ℝ × Space)) : Particles N where
  mass _ := 1
  potential x := screenedRepulsion v nuclei +
    ∑ i, ((∑ j ∈ Finset.Iio i, v ‖x i - x j‖) - (nuclei.map fun n => n.1 * v ‖x i - n.2‖).sum)
  Allowed := Pauli up

noncomputable def nuclei : List (ℝ × Space) :=
  [(7, !₂[-0.022, 0.253, 0]), (4, !₂[0.011, -2.519, 0]), (3, !₂[0.019, 1.384, -3.121]),
   (3, !₂[0.019, 1.384, 3.121])]

noncomputable def quantity : ℝ :=
  (screened (fun r => Real.exp (-0.13 * r) / r) 17 9 nuclei).groundEnergy

def Claim (bound : ℝ) : Prop :=
  bound ≤ quantity
```

## Numerical facts

These assertions were checked in ball arithmetic. The proof assumes them, as the proposition `Facts` about exact real numbers, with their definitions in the namespace `Numerics`. A body of `...` stands for an array in the certificate.

```python
# Left out here: 90 repetitive lines, which define qm_gauss_derivative, qm_gauss_coefficient, qm_boys_down, qm_hermite_coulomb, qm_expansion, qm_product, qm_overlap, qm_slopes, qm_triple, qm_cell, qm_below_gaussian, qm_below_shell and more.

def tr(a: Nat, b: Nat) -> Nat:
    return tri(a) + b if b <= a else tri(b) + a

@table(1200000)
def tA(q: Nat) -> Nat:
    return 0 if q == 0 else tA(q - 1) + 1 if q == tri(tA(q - 1) + 1) else tA(q - 1)

@table(1200000)
def tB(q: Nat) -> Nat:
    return q - tri(tA(q))

@table(40)
def tet(a: Nat) -> Nat:
    return 0 if a == 0 else tet(a - 1) + tri(a)

@table(3000)
def hS(q: Nat) -> Nat:
    return 0 if q == 0 else hS(q - 1) + 1 if q == tet(hS(q - 1) + 1) else hS(q - 1)

def hpos(t: Nat, u: Nat, v: Nat) -> Nat:
    return tet(t + u + v) + (tri(u + v) + v)

def hT(q: Nat) -> Nat:
    return hS(q) - tA(q - tet(hS(q)))

def hU(q: Nat) -> Nat:
    return tA(q - tet(hS(q))) - tB(q - tet(hS(q)))

def hV(q: Nat) -> Nat:
    return tB(q - tet(hS(q)))

def tW(q: Nat) -> Real:
    return 0.5 if tA(q) == tB(q) else 1

@table(6)
def cZ(c: Nat) -> Real:
    return real(7) if c == 0 else real(4) if c == 1 else real(3)

@table(6, 3)
def cX(c: Nat, k: Nat) -> Real:
    return ((0.011 if k == 0 else -2.519 if k == 1 else 0) if c == 1 else
        (0.019 if k == 0 else 1.384 if k == 1 else -3.121) if c == 2 else
        (0.019 if k == 0 else 1.384 if k == 1 else 3.121) if c == 3 else
        (-0.022 if k == 0 else 0.253 if k == 1 else 0))

@table(6, 6, 3)
def dX(c: Nat, d: Nat, k: Nat) -> Real:
    return 0 if c == d or (k < 2 and (c == 2 and d == 3 or c == 3 and d == 2)) else cX(d, k) - cX(c, k)

@table(6, 6)
def dSq(c: Nat, d: Nat) -> Real:
    return dX(c, d, 0) ** 2 + dX(c, d, 1) ** 2 + dX(c, d, 2) ** 2

@table(20, 10)
def hK(t: Nat, m: Nat) -> Real:
    return qm_gauss_coefficient(t, t - m, 1)

eNN = sum(cZ(c) * cZ(d) * (exp(-0.13 * sqrt(dSq(c, d))) / sqrt(dSq(c, d))) for d in range(4) for c in range(d))

def deg(k: Nat) -> Nat:
    return k // 64 % 8 + k // 8 % 8 + k % 8

# Sums of Gaussians. 0: potential below the screened nucleus, 1: long-range kernel, 2: above 1 / (short range),
# 3: below the Yukawa potential, 4: Onsager's potential, 5 and 6: Barta's terms.
def r_n(w: Nat) -> Nat: ...
def r_c(w: Nat, j: Nat) -> Real: ...
def r_a(w: Nat, j: Nat) -> Real: ...
def r_par(i: Nat) -> Real: ...
def r_node(w: Nat, i: Nat) -> Real: ...

def posi(x: Real) -> Real:
    return x if 0 < x else 1

r_ba = posi(r_par(0))
r_bw = posi(r_par(1))
r_bk = posi(r_par(2))
r_cV = r_par(3)
r_c0 = r_par(4)
r_c3 = r_par(5)
r_e = r_par(6)
r_de = posi(r_par(7))
r_be = 1 - 34 * r_bw

def convC(p: Real, q: Real) -> Real:
    return sqrt(pi / (p + q)) ** 3

def convA(p: Real, q: Real) -> Real:
    return p * q / (p + q)

def gN(w: Nat) -> Nat:
    return 2 if w == 1 or w == 4 or w == 5 else 1 if w == 6 else r_n(w)

@table(8, 40)
def gA(w: Nat, j: Nat) -> Real:
    return (convA(posi(r_a(4, j)), abs(r_a(1, j))) if w == 4 else
        (r_ba if j == 0 else r_ba / 2) if w == 5 else 2 * r_ba if w == 6 else abs(r_a(w, j)))

@table(8, 40)
def gC(w: Nat, j: Nat) -> Real:
    return (r_c(1, j) * r_c(4, j) * convC(posi(r_a(4, j)), abs(r_a(1, j))) if w == 4 else
        (3 * r_bk if j == 0 else -2 * r_bk) if w == 5 else r_bk ** 2 / (4 * r_bw) if w == 6 else r_c(w, j))

def gLo(w: Nat, sg: Real, x: Real, y: Real) -> Real:
    s = x ** 2
    @table(gN(w))
    def e(j: Nat) -> Real:
        return gC(w, j) * exp(-gA(w, j) * s)
    return (sg * sum(e(j) for j in range(gN(w))) - max(0, sg * sum(e(j) * gA(w, j) for j in range(gN(w)))) * (y ** 2 - s)
        - sum(abs(e(j)) * gA(w, j) ** 2 for j in range(gN(w))) * (y ** 2 - s) ** 2)

def gTail(w: Nat, sg: Real, x: Real) -> Real:
    return sum(sg * gC(w, j) if gA(w, j) == 0 else -abs(gC(w, j)) * exp(-gA(w, j) * x ** 2) for j in range(gN(w)))

@table(3, 600001)
def r_m(w: Nat, i: Nat) -> Real:
    return abs(r_node(w, i // 1000) + (r_node(w, i // 1000 + 1) - r_node(w, i // 1000)) * (i % 1000) / 1000)

def mulLo(x: Real, y: Real, b: Real) -> Real:
    return min(x * b, y * b)

assert 0 < r_be and all(r_m(w, 0) == 0 and r_m(w, 600000) == 300 for w in range(3))
assert all(exp(-0.13 * r_m(0, i)) <= gLo(5, 1, r_m(0, i), r_m(0, i + 1)) + mulLo(r_m(0, i), r_m(0, i + 1),
    gLo(4, 1, r_m(0, i), r_m(0, i + 1)) + gLo(0, -1, r_m(0, i), r_m(0, i + 1)) + gLo(6, -1, r_m(0, i), r_m(0, i + 1)) + r_cV)
    for i in range(600000))
r_tb = gTail(4, 1, 300) + gTail(0, -1, 300) + gTail(6, -1, 300) + r_cV
assert 0 <= r_tb and exp(-0.13 * 300) <= gTail(5, 1, 300) + 300 * r_tb
assert all(1 <= max(0, gLo(2, 1, r_m(1, i), r_m(1, i + 1)))
    * (exp(-0.13 * r_m(1, i + 1)) / r_m(1, i + 1) + gLo(1, -1, r_m(1, i), r_m(1, i + 1)) + r_c0) for i in range(600000))
assert 1 <= max(0, gTail(2, 1, 300)) * (gTail(1, -1, 300) + r_c0)
assert all(0 <= exp(-0.13 * r_m(2, i + 1)) / r_m(2, i + 1) + gLo(3, -1, r_m(2, i), r_m(2, i + 1)) + r_c3 for i in range(600000))
assert 0 <= gTail(3, -1, 300) + r_c3

# Sturm's count, by piecewise linear solutions of Riccati's inequality.
def s_L() -> Nat: ...
def s_r(i: Nat) -> Real: ...
def s_y(l: Nat, i: Nat, k: Nat) -> Real: ...

@table(6000)
def s_v(i: Nat) -> Real:
    return mulLo(s_r(i) ** 2, s_r(i + 1) ** 2, (17 * gLo(0, 1, s_r(i), s_r(i + 1)) + r_e) / r_be)

def s_d(l: Nat, i: Nat) -> Real:
    return (s_y(l, i, 1) - s_y(l, i, 0)) / (s_r(i + 1) - s_r(i))

def s_cuts(l: Nat) -> Nat:
    return sum(1 if s_y(l, i, 1) < s_y(l, i + 1, 0) else 0 for i in range(6000))

s_count = sum((2 * l + 1) * s_cuts(l) for l in range(s_L()))
assert s_r(0) == 0 and all(s_r(i) < s_r(i + 1) for i in range(6000)) and s_cuts(s_L()) == 0 and 0 <= 17 * gTail(0, 1, s_r(6000)) + r_e
assert all(0 <= s_y(l, 6000, 0) and all(max(s_y(l, i, 0) + s_y(l, i, 0) ** 2, s_y(l, i, 1) + s_y(l, i, 1) ** 2)
    <= mulLo(s_r(i), s_r(i + 1), -s_d(l, i)) + real(l) * (real(l) + 1) + 2 * s_v(i) for i in range(6000)) for l in range(s_L() + 1))

def u_ns() -> Nat: ...
def u_SL() -> Nat: ...
def u_sc(a: Nat) -> Nat: ...
def u_sd(a: Nat) -> Real: ...

@table(u_ns())
def u_sa(a: Nat) -> Real:
    return posi(u_sd(a))

u_np = tri(u_ns())

@table(u_np)
def u_pp(g: Nat) -> Real:
    return u_sa(tA(g)) + u_sa(tB(g))

@table(u_np)
def u_ph(g: Nat) -> Real:
    return 1 / (2 * u_pp(g))

@table(u_np, 3)
def u_pu(g: Nat, k: Nat) -> Real:
    return u_sa(tB(g)) * dX(u_sc(tA(g)), u_sc(tB(g)), k) / u_pp(g)

@table(u_np, 3)
def u_pv(g: Nat, k: Nat) -> Real:
    return u_sa(tA(g)) * dX(u_sc(tB(g)), u_sc(tA(g)), k) / u_pp(g)

@table(u_np, 3, u_SL(), u_SL(), 2 * u_SL())
def u_E(g: Nat, k: Nat, i: Nat, j: Nat, t: Nat) -> Real:
    return 0 if i + j < t else (
        (0 if t == 0 else u_ph(g) * u_E(g, k, i - 1, j, t - 1))
        + u_pu(g, k) * u_E(g, k, i - 1, j, t) + (t + 1) * u_E(g, k, i - 1, j, t + 1)
    ) if i > 0 else (
        (0 if t == 0 else u_ph(g) * u_E(g, k, i, j - 1, t - 1))
        + u_pv(g, k) * u_E(g, k, i, j - 1, t) + (t + 1) * u_E(g, k, i, j - 1, t + 1)
    ) if j > 0 else exp(-(u_sa(tA(g)) * u_sa(tB(g)) / u_pp(g)) * dX(u_sc(tB(g)), u_sc(tA(g)), k) ** 2)

def u_n() -> Nat: ...
def u_nS() -> Nat: ...
def u_key(k: Nat) -> Nat: ...
def u_need(q: Nat) -> Nat: ...
def u_en(e: Nat) -> Nat: ...
def u_ec(e: Nat, s: Nat) -> Nat: ...
def u_em() -> Nat: ...

def u_eK(e: Nat) -> Nat:
    return max(u_key(tA(e)), u_key(tB(e)))

def u_eL(e: Nat) -> Nat:
    return min(u_key(tA(e)), u_key(tB(e)))

@table(tri(u_n()))
def u_eG(e: Nat) -> Nat:
    return tri(u_eK(e) // 512) + u_eL(e) // 512

@table(tri(u_n()))
def u_eD(e: Nat) -> Nat:
    return deg(u_eK(e)) + deg(u_eL(e))

def u_E3(e: Nat, t: Nat, u: Nat, v: Nat) -> Real:
    return (u_E(u_eG(e), 0, u_eK(e) // 64 % 8, u_eL(e) // 64 % 8, t) * (u_E(u_eG(e), 1, u_eK(e) // 8 % 8, u_eL(e) // 8 % 8, u)
        * u_E(u_eG(e), 2, u_eK(e) % 8, u_eL(e) % 8, v)))

assert all(all(u_ec(e, s) // 256 < u_eK(e) // 64 % 8 + u_eL(e) // 64 % 8 + 1 and u_ec(e, s) // 16 % 16 < u_eK(e) // 8 % 8 + u_eL(e) // 8 % 8 + 1
    and u_ec(e, s) % 16 < u_eK(e) % 8 + u_eL(e) % 8 + 1 for s in range(u_en(e)))
    and all(sum(1 if u_ec(e, s) // 256 == t and u_ec(e, s) // 16 % 16 == u and u_ec(e, s) % 16 == v else 0 for s in range(u_en(e))) == 1 or u_E3(e, t, u, v) == 0
    for t in range(u_eK(e) // 64 % 8 + u_eL(e) // 64 % 8 + 1) for u in range(u_eK(e) // 8 % 8 + u_eL(e) // 8 % 8 + 1) for v in range(u_eK(e) % 8 + u_eL(e) % 8 + 1))
    for e in range(tri(u_n())))

u_RG = tri(u_np)

@table(u_RG)
def u_RC(q: Nat) -> Nat:
    return tet(u_need(q))

u_m = tri(u_nS())

def u_EE(e: Nat, s: Nat) -> Real:
    return u_E3(e, u_ec(e, s) // 256, u_ec(e, s) // 16 % 16, u_ec(e, s) % 16)

def u_ES(e: Nat, s: Nat) -> Real:
    return (-1) ** (u_ec(e, s) // 256 + u_ec(e, s) // 16 % 16 + u_ec(e, s) % 16) * u_EE(e, s)

def u_qX(q: Nat, k: Nat) -> Real:
    return dX(u_sc(tA(tB(q))), u_sc(tA(tA(q))), k) + u_pu(tA(q), k) - u_pu(tB(q), k)

def u_qr(q: Nat, j: Nat) -> Real:
    return convA(convA(u_pp(tA(q)), u_pp(tB(q))), gA(7, j))

def u_qc(q: Nat, j: Nat) -> Real:
    return (gC(7, j) * convC(u_pp(tA(q)), u_pp(tB(q))) * convC(convA(u_pp(tA(q)), u_pp(tB(q))), gA(7, j))
        * exp(-u_qr(q, j) * (u_qX(q, 0) ** 2 + u_qX(q, 1) ** 2 + u_qX(q, 2) ** 2)))

def u_qF(q: Nat, n: Nat) -> Real:
    return sum(u_qc(q, j) * (-2 * u_qr(q, j)) ** n for j in range(gN(7))) if n < u_need(q) else 0

def u_RR(q: Nat, h: Nat) -> Real:
    t = hT(h)
    u = hU(h)
    v = hV(h)
    return sum(hK(t, a) * u_qX(q, 0) ** (t - 2 * a) * sum(hK(u, b) * u_qX(q, 1) ** (u - 2 * b) * sum(
        hK(v, c) * u_qX(q, 2) ** (v - 2 * c) * u_qF(q, t - a + (u - b) + (v - c))
        for c in range(v // 2 + 1)) for b in range(u // 2 + 1)) for a in range(t // 2 + 1))

@table(u_RG + 1)
def u_RO(q: Nat) -> Nat:
    return 0 if q == 0 else u_RO(q - 1) + u_RC(q - 1)

def u_RS(k: Nat, lo: Nat, hi: Nat, i: Nat) -> Nat:
    return lo if k == 0 else u_RS(k - 1, (lo + hi) // 2, hi, i) if u_RO((lo + hi) // 2) <= i else u_RS(k - 1, lo, (lo + hi) // 2, i)

assert u_RG <= 1048576

def u_RT(i: Nat) -> Real:
    q = u_RS(20, 0, u_RG, i)
    return u_RR(q, i - u_RO(q))

def u_R(q: Nat, h: Nat) -> Real:
    return u_RT(u_RO(q) + h) if q < u_RG and h < u_RC(q) else u_RR(q, h)



def u_in(o: Nat, c: Nat, f: Nat) -> Real:
    return sum(u_ES(f, s) * u_RT(o + hpos(c // 256 + u_ec(f, s) // 256, c // 16 % 16 + u_ec(f, s) // 16 % 16, c % 16 + u_ec(f, s) % 16)) for s in range(u_en(f)))

def u_slow(q: Nat, c: Nat, f: Nat) -> Real:
    return sum(u_ES(f, s) * sum(u_qc(q, j) * (qm_gauss_derivative(c // 256 + u_ec(f, s) // 256, u_qr(q, j), u_qX(q, 0))
        * qm_gauss_derivative(c // 16 % 16 + u_ec(f, s) // 16 % 16, u_qr(q, j), u_qX(q, 1))
        * qm_gauss_derivative(c % 16 + u_ec(f, s) % 16, u_qr(q, j), u_qX(q, 2))) for j in range(gN(7))) for s in range(u_en(f)))

def u_ord(e: Nat, f: Nat) -> Real:
    q = tri(u_eG(e)) + u_eG(f)
    return (sum(u_EE(e, s) * u_in(u_RO(q), u_ec(e, s), f) for s in range(u_en(e))) if q < u_RG and u_eD(e) + u_eD(f) < u_need(q)
        else sum(u_EE(e, s) * u_slow(q, u_ec(e, s), f) for s in range(u_en(e))))

def u_dir(e: Nat, f: Nat) -> Real:
    return u_ord(e, f) if u_eG(f) <= u_eG(e) else u_ord(f, e)

def u_fold(e: Nat, d: Nat) -> Real:
    return u_dir(e, e + d if e + d < u_m else e + d - u_m)

def u_eri(e: Nat, f: Nat) -> Real:
    a = min(e, f)
    b = max(e, f)
    return (u_fold(a, b - a) if b - a <= u_m // 2 else u_fold(b, a + u_m - b)) if b < u_m else u_dir(e, f)


def u_size(i: Nat) -> Nat: ...
def v_n(p: Nat) -> Nat: ...
def v_i(p: Nat, s: Nat) -> Nat: ...
def v_c(p: Nat, s: Nat) -> Real: ...
def u_L(a: Nat) -> Nat: ...
def u_t(i: Nat, j: Nat, a: Nat, b: Nat) -> Real: ...
def u_ln(i: Nat, j: Nat) -> Nat: ...
def u_li(i: Nat, j: Nat, s: Nat) -> Nat: ...
def u_rn(k: Nat, c: Nat) -> Nat: ...
def u_ri(k: Nat, c: Nat, s: Nat) -> Nat: ...
v_r = u_size(0)
v_N = u_n()
u_nv = u_size(1)
u_la = 1 + 32 * r_bw
# Four-index transformation of u_eri with the sparse coefficients v_n, v_i, v_c.
@table(v_r, v_N)
def v_h(p: Nat, s: Nat) -> Real:
    return v_c(p, s) / 2

@table(v_r, v_N)
def v_U(p: Nat, K: Nat) -> Nat:
    return sum(1 if v_i(p, s) <= K else 0 for s in range(v_n(p)))

assert all(v_U(p, K) <= v_n(p) and all(s < v_U(p, K) and v_i(p, s) <= K or v_U(p, K) <= s and K < v_i(p, s) for s in range(v_n(p))) for p in range(v_r) for K in range(v_N)) and all(v_i(p, s) < v_N for p in range(v_r) for s in range(v_n(p)))
v_aG = tri(v_N)

@table(v_aG)
def v_aC(e: Nat) -> Nat:
    return (tA(e) + 1) * v_r

def v_aR(e: Nat, h: Nat) -> Real:
    p = h % v_r
    m = h // v_r
    K = tA(e)
    return sum((v_c(p, s) if max(m, v_i(p, s)) < K else v_h(p, s)) * u_eri(e, tr(m, v_i(p, s))) for s in range(v_U(p, K)))

@table(v_aG + 1)
def v_aO(q: Nat) -> Nat:
    return 0 if q == 0 else v_aO(q - 1) + v_aC(q - 1)

def v_aS(k: Nat, lo: Nat, hi: Nat, i: Nat) -> Nat:
    return lo if k == 0 else v_aS(k - 1, (lo + hi) // 2, hi, i) if v_aO((lo + hi) // 2) <= i else v_aS(k - 1, lo, (lo + hi) // 2, i)

assert v_aG <= 1048576

def v_aT(i: Nat) -> Real:
    q = v_aS(20, 0, v_aG, i)
    return v_aR(q, i - v_aO(q))

def v_a(q: Nat, h: Nat) -> Real:
    return v_aT(v_aO(q) + h) if q < v_aG and h < v_aC(q) else v_aR(q, h)



def v_B(e: Nat, I: Nat) -> Real:
    return sum(v_c(tA(I), s) * v_a(e, v_i(tA(I), s) * v_r + tB(I)) for s in range(v_U(tA(I), tA(e))))

def v_D(I: Nat, k: Nat, p: Nat) -> Real:
    return sum(v_c(p, s) * v_B(tr(k, v_i(p, s)), I) for s in range(v_n(p)))

def v_F(I: Nat, J: Nat) -> Real:
    return sum(v_c(tA(J), s) * v_D(I, v_i(tA(J), s), tB(J)) for s in range(v_n(tA(J))))

def v_M(I: Nat, J: Nat) -> Real:
    return v_F(I, J) + v_F(J, I)



def dig(k: Nat, x: Nat) -> Nat:
    return u_key(k) // 64 % 8 if x == 0 else u_key(k) // 8 % 8 if x == 1 else u_key(k) % 8

def u_ov(k: Nat, l: Nat, x: Nat) -> Real:
    return qm_overlap(u_sa(u_key(k) // 512), cX(u_sc(u_key(k) // 512), x), dig(k, x), u_sa(u_key(l) // 512), cX(u_sc(u_key(l) // 512), x), dig(l, x))

def u_sl(k: Nat, l: Nat, x: Nat) -> Real:
    return qm_slopes(u_sa(u_key(k) // 512), cX(u_sc(u_key(k) // 512), x), dig(k, x), u_sa(u_key(l) // 512), cX(u_sc(u_key(l) // 512), x), dig(l, x))

def u_tr(a: Nat, i: Nat, b: Nat, j: Nat, x: Nat, c: Nat, m: Nat) -> Real:
    return qm_triple(u_sa(a), cX(u_sc(a), x), i, u_sa(b), cX(u_sc(b), x), j, gA(3, m), cX(c, x), 0)

@table(v_N, v_N)
def u_S0(k: Nat, l: Nat) -> Real:
    return prod(u_ov(k, l, x) for x in range(3))

@table(v_r, v_r)
def u_S1(p: Nat, q: Nat) -> Real:
    return sum(v_c(p, s) * u_S0(v_i(p, s), v_i(q, t)) * v_c(q, t) for s in range(v_n(p)) for t in range(v_n(q)))

# Gram and Schmidt.
@table(v_r, v_r)
def u_W(i: Nat, j: Nat) -> Real:
    return u_S1(j, i) - sum(u_W(k, j) * u_W(k, i) / u_W(k, k) for k in range(i))

@table(v_r, v_r)
def w_c(i: Nat, p: Nat) -> Real:
    return ((real(1) if i == p else 0) - sum(u_W(k, i) / sqrt(u_W(k, k)) * w_c(k, p) for k in range(i))) / sqrt(u_W(i, i))

def w_n(p: Nat) -> Nat:
    return p + 1

def w_i(p: Nat, s: Nat) -> Nat:
    return s

w_r = v_r
w_N = v_r
assert all(0 < u_W(i, i) and all(p <= i or w_c(i, p) == 0 for p in range(v_r)) for i in range(v_r)) and 17 + u_nv == 2 * v_r
# Four-index transformation of v_M with the sparse coefficients w_n, w_i, w_c.
@table(w_r, w_N)
def w_h(p: Nat, s: Nat) -> Real:
    return w_c(p, s) / 2

@table(w_r, w_N)
def w_U(p: Nat, K: Nat) -> Nat:
    return sum(1 if w_i(p, s) <= K else 0 for s in range(w_n(p)))

assert all(w_U(p, K) <= w_n(p) and all(s < w_U(p, K) and w_i(p, s) <= K or w_U(p, K) <= s and K < w_i(p, s) for s in range(w_n(p))) for p in range(w_r) for K in range(w_N)) and all(w_i(p, s) < w_N for p in range(w_r) for s in range(w_n(p)))
w_aG = tri(w_N)

@table(w_aG)
def w_aC(e: Nat) -> Nat:
    return (tA(e) + 1) * w_r

def w_aR(e: Nat, h: Nat) -> Real:
    p = h % w_r
    m = h // w_r
    K = tA(e)
    return sum((w_c(p, s) if max(m, w_i(p, s)) < K else w_h(p, s)) * v_M(e, tr(m, w_i(p, s))) for s in range(w_U(p, K)))

@table(w_aG + 1)
def w_aO(q: Nat) -> Nat:
    return 0 if q == 0 else w_aO(q - 1) + w_aC(q - 1)

def w_aS(k: Nat, lo: Nat, hi: Nat, i: Nat) -> Nat:
    return lo if k == 0 else w_aS(k - 1, (lo + hi) // 2, hi, i) if w_aO((lo + hi) // 2) <= i else w_aS(k - 1, lo, (lo + hi) // 2, i)

assert w_aG <= 1048576

def w_aT(i: Nat) -> Real:
    q = w_aS(20, 0, w_aG, i)
    return w_aR(q, i - w_aO(q))

def w_a(q: Nat, h: Nat) -> Real:
    return w_aT(w_aO(q) + h) if q < w_aG and h < w_aC(q) else w_aR(q, h)



def w_B(e: Nat, I: Nat) -> Real:
    return sum(w_c(tA(I), s) * w_a(e, w_i(tA(I), s) * w_r + tB(I)) for s in range(w_U(tA(I), tA(e))))

def w_D(I: Nat, k: Nat, p: Nat) -> Real:
    return sum(w_c(p, s) * w_B(tr(k, w_i(p, s)), I) for s in range(w_n(p)))

def w_F(I: Nat, J: Nat) -> Real:
    return sum(w_c(tA(J), s) * w_D(I, w_i(tA(J), s), tB(J)) for s in range(w_n(tA(J))))

def w_M(I: Nat, J: Nat) -> Real:
    return w_F(I, J) + w_F(J, I)


assert all(u_t(j, i, a, b) == -u_t(i, j, a, b) and u_t(i, j, b, a) == -u_t(i, j, a, b) and (u_t(i, j, a, b) == 0
    or (17 + a) % 2 == i % 2 and (17 + b) % 2 == j % 2 or (17 + a) % 2 == j % 2 and (17 + b) % 2 == i % 2)
    for i in range(17) for j in range(17) for a in range(u_nv) for b in range(u_nv))
assert all(all(u_li(i, j, s) < u_nv * u_nv for s in range(u_ln(i, j))) and all(u_t(i, j, e // u_nv, e % u_nv) == 0
    or sum(1 if u_li(i, j, s) == e else 0 for s in range(u_ln(i, j))) == 1 for e in range(u_nv * u_nv)) for i in range(17) for j in range(17))
assert all(all(u_ri(k, c, s) < 17 * u_nv for s in range(u_rn(k, c))) and all(u_t(k, e // u_nv, e % u_nv, c) == 0
    or sum(1 if u_ri(k, c, s) == e else 0 for s in range(u_rn(k, c))) == 1 for e in range(17 * u_nv)) for k in range(17) for c in range(u_nv))
u_two = 2
assert (gN(7) == gN(0) + u_two and all(gC(7, j) == -gC(0, j) and gA(7, j) == gA(0, j) for j in range(gN(0)))
    and all(0 <= gC(4, j) and gC(4, j) <= gC(7, gN(0) + j) and gA(7, gN(0) + j) <= gA(4, j) for j in range(2)))

def u_kd(i: Nat, j: Nat) -> Real:
    return real(1) if i == j else 0

def u_trT(a: Nat, i: Nat, b: Nat, j: Nat, x: Nat, c: Nat, m: Nat) -> Real:
    return u_tr(a, i, b, j, x, c, m) if i <= u_L(a) and j <= u_L(b) else 0

def u_trG(a: Nat, i: Nat, b: Nat, j: Nat, x: Nat, c: Nat, m: Nat) -> Real:
    return u_trT(a, i, b, j, x, c, m) if i <= u_L(a) and j <= u_L(b) else u_tr(a, i, b, j, x, c, m)

def u_h0(k: Nat, l: Nat) -> Real:
    return (u_la / 2 * sum(prod(u_sl(k, l, x) if x == y else u_ov(k, l, x) for x in range(3)) for y in range(3))
        - sum(cZ(c) * (gC(3, m) * prod(u_trG(u_key(k) // 512, dig(k, x), u_key(l) // 512, dig(l, x), x, c, m) for x in range(3))) for c in range(4) for m in range(gN(3))))

def u_h1(p: Nat, q: Nat) -> Real:
    return sum(v_c(p, s) * u_h0(v_i(p, s), v_i(q, t)) * v_c(q, t) for s in range(v_n(p)) for t in range(v_n(q)))

def u_h2(p: Nat, q: Nat) -> Real:
    return sum(w_c(p, s) * u_h1(w_i(p, s), w_i(q, t)) * w_c(q, t) for s in range(w_n(p)) for t in range(w_n(q)))

def u_h(p: Nat, q: Nat) -> Real:
    return u_h2(p // 2, q // 2) if p % 2 == q % 2 else 0

def u_g(p: Nat, q: Nat, s: Nat, t: Nat) -> Real:
    return w_M(tr(p // 2, q // 2), tr(s // 2, t // 2)) if p % 2 == q % 2 and s % 2 == t % 2 else 0

def u_Rg(i: Nat, a: Nat, j: Nat, b: Nat) -> Real:
    return sum(u_t(k, i, a, c) * u_t(k, j, b, c) for k in range(17) for c in range(u_nv))

def u_gv(a: Nat, b: Nat) -> Real:
    return sum(u_Rg(i, a, i, b) for i in range(17)) / 2

def u_gh(i: Nat, j: Nat) -> Real:
    return sum(u_Rg(i, a, j, a) for a in range(u_nv)) / 2

def u_nrm(i: Nat) -> Real:
    return 1 + sum(u_gv(a, a) for a in range(u_nv)) / 2

def u_go(i: Nat, j: Nat) -> Real:
    return u_kd(i, j) * u_nrm(0) - u_gh(j, i)

def u_Hh(i: Nat, j: Nat, k: Nat, l: Nat) -> Real:
    return sum(u_t(i, j, u_li(i, j, s) // u_nv, u_li(i, j, s) % u_nv) * u_t(k, l, u_li(i, j, s) // u_nv, u_li(i, j, s) % u_nv) for s in range(u_ln(i, j))) / 2

def u_G4(i: Nat, j: Nat, k: Nat, l: Nat) -> Real:
    return u_kd(j, l) * u_go(i, k) - (u_kd(i, l) * u_kd(k, j) * u_nrm(0) - u_kd(i, l) * u_gh(k, j) - u_kd(k, j) * u_gh(l, i) + (u_kd(i, k) * u_gh(l, j) - u_Hh(k, l, i, j)))

def u_K(i: Nat, a: Nat, j: Nat, b: Nat) -> Real:
    return u_g(17 + a, 17 + b, i, j) + u_g(i, j, 17 + a, 17 + b) - u_g(i, 17 + b, 17 + a, j) - u_g(17 + a, j, i, 17 + b)

def u_ring(k: Nat, c: Nat, j: Nat, a: Nat) -> Real:
    return sum(u_t(k, u_ri(k, c, s) // u_nv, u_ri(k, c, s) % u_nv, c) * u_K(u_ri(k, c, s) // u_nv, a, j, u_ri(k, c, s) % u_nv) for s in range(u_rn(k, c)))

def u_lad(i: Nat, j: Nat, a: Nat, b: Nat) -> Real:
    return sum(u_t(i, j, u_li(i, j, s) // u_nv, u_li(i, j, s) % u_nv) * u_g(17 + a, 17 + u_li(i, j, s) // u_nv, 17 + b, 17 + u_li(i, j, s) % u_nv) for s in range(u_ln(i, j)))

def u_total(E: Real) -> Real:
    return (E * u_nrm(0) + (sum(u_h(i, j) * u_go(i, j) for i in range(17) for j in range(17)) + sum(u_h(17 + a, 17 + b) * u_gv(a, b) for a in range(u_nv) for b in range(u_nv)))
        + (sum(u_g(i, k, j, l) * u_G4(i, j, k, l) for i in range(17) for k in range(17) for j in range(17) for l in range(17))
        + (sum((u_g(i, 17 + a, j, 17 + b) + u_g(17 + a, i, 17 + b, j)) * u_t(i, j, a, b) + u_K(i, a, j, b) * (u_kd(i, j) * u_gv(a, b))
            for i in range(17) for a in range(u_nv) for j in range(17) for b in range(u_nv))
        - sum(u_t(k, u_ri(k, c, s) // u_nv, u_ri(k, c, s) % u_nv, c) * u_ring(k, c, u_ri(k, c, s) // u_nv, u_ri(k, c, s) % u_nv)
            for k in range(17) for c in range(u_nv) for s in range(u_rn(k, c))))
        + sum(u_t(i, j, u_li(i, j, s) // u_nv, u_li(i, j, s) % u_nv) * u_lad(i, j, u_li(i, j, s) // u_nv, u_li(i, j, s) % u_nv)
            for i in range(17) for j in range(17) for s in range(u_ln(i, j))) / 2) / 2) / u_nrm(0)

# The same functions again, with their tables local so that the memory is released.
def u_all(E0: Real) -> Real:
    @table(tri(u_n()), u_em())
    def zu_EE(e: Nat, s: Nat) -> Real:
        return u_E3(e, u_ec(e, s) // 256, u_ec(e, s) // 16 % 16, u_ec(e, s) % 16)

    @table(tri(u_n()), u_em())
    def zu_ES(e: Nat, s: Nat) -> Real:
        return (-1) ** (u_ec(e, s) // 256 + u_ec(e, s) // 16 % 16 + u_ec(e, s) % 16) * zu_EE(e, s)

    @table(u_RG, 3)
    def zu_qX(q: Nat, k: Nat) -> Real:
        return dX(u_sc(tA(tB(q))), u_sc(tA(tA(q))), k) + u_pu(tA(q), k) - u_pu(tB(q), k)

    @table(u_RG, gN(7))
    def zu_qr(q: Nat, j: Nat) -> Real:
        return convA(convA(u_pp(tA(q)), u_pp(tB(q))), gA(7, j))

    @table(u_RG, gN(7))
    def zu_qc(q: Nat, j: Nat) -> Real:
        return (gC(7, j) * convC(u_pp(tA(q)), u_pp(tB(q))) * convC(convA(u_pp(tA(q)), u_pp(tB(q))), gA(7, j))
            * exp(-zu_qr(q, j) * (zu_qX(q, 0) ** 2 + zu_qX(q, 1) ** 2 + zu_qX(q, 2) ** 2)))

    @table(u_RG, 4 * u_SL() - 3)
    def zu_qF(q: Nat, n: Nat) -> Real:
        return sum(zu_qc(q, j) * (-2 * zu_qr(q, j)) ** n for j in range(gN(7))) if n < u_need(q) else 0

    def zu_RR(q: Nat, h: Nat) -> Real:
        t = hT(h)
        u = hU(h)
        v = hV(h)
        return sum(hK(t, a) * zu_qX(q, 0) ** (t - 2 * a) * sum(hK(u, b) * zu_qX(q, 1) ** (u - 2 * b) * sum(
            hK(v, c) * zu_qX(q, 2) ** (v - 2 * c) * zu_qF(q, t - a + (u - b) + (v - c))
            for c in range(v // 2 + 1)) for b in range(u // 2 + 1)) for a in range(t // 2 + 1))
    @table(u_RO(u_RG))
    def zu_RT(i: Nat) -> Real:
        q = u_RS(20, 0, u_RG, i)
        return zu_RR(q, i - u_RO(q))

    def zu_R(q: Nat, h: Nat) -> Real:
        return zu_RT(u_RO(q) + h) if q < u_RG and h < u_RC(q) else zu_RR(q, h)
    def zu_in(o: Nat, c: Nat, f: Nat) -> Real:
        return sum(zu_ES(f, s) * zu_RT(o + hpos(c // 256 + u_ec(f, s) // 256, c // 16 % 16 + u_ec(f, s) // 16 % 16, c % 16 + u_ec(f, s) % 16)) for s in range(u_en(f)))

    def zu_slow(q: Nat, c: Nat, f: Nat) -> Real:
        return sum(zu_ES(f, s) * sum(zu_qc(q, j) * (qm_gauss_derivative(c // 256 + u_ec(f, s) // 256, zu_qr(q, j), zu_qX(q, 0))
            * qm_gauss_derivative(c // 16 % 16 + u_ec(f, s) // 16 % 16, zu_qr(q, j), zu_qX(q, 1))
            * qm_gauss_derivative(c % 16 + u_ec(f, s) % 16, zu_qr(q, j), zu_qX(q, 2))) for j in range(gN(7))) for s in range(u_en(f)))

    def zu_ord(e: Nat, f: Nat) -> Real:
        q = tri(u_eG(e)) + u_eG(f)
        return (sum(zu_EE(e, s) * zu_in(u_RO(q), u_ec(e, s), f) for s in range(u_en(e))) if q < u_RG and u_eD(e) + u_eD(f) < u_need(q)
            else sum(zu_EE(e, s) * zu_slow(q, u_ec(e, s), f) for s in range(u_en(e))))

    def zu_dir(e: Nat, f: Nat) -> Real:
        return zu_ord(e, f) if u_eG(f) <= u_eG(e) else zu_ord(f, e)

    @table(u_m, u_m // 2 + 1)
    def zu_fold(e: Nat, d: Nat) -> Real:
        return zu_dir(e, e + d if e + d < u_m else e + d - u_m)

    def zu_eri(e: Nat, f: Nat) -> Real:
        a = min(e, f)
        b = max(e, f)
        return (zu_fold(a, b - a) if b - a <= u_m // 2 else zu_fold(b, a + u_m - b)) if b < u_m else zu_dir(e, f)
    def zv_aR(e: Nat, h: Nat) -> Real:
        p = h % v_r
        m = h // v_r
        K = tA(e)
        return sum((v_c(p, s) if max(m, v_i(p, s)) < K else v_h(p, s)) * zu_eri(e, tr(m, v_i(p, s))) for s in range(v_U(p, K)))
    @table(v_aO(v_aG))
    def zv_aT(i: Nat) -> Real:
        q = v_aS(20, 0, v_aG, i)
        return zv_aR(q, i - v_aO(q))

    def zv_a(q: Nat, h: Nat) -> Real:
        return zv_aT(v_aO(q) + h) if q < v_aG and h < v_aC(q) else zv_aR(q, h)
    @table(tri(v_N), tri(v_r))
    def zv_B(e: Nat, I: Nat) -> Real:
        return sum(v_c(tA(I), s) * zv_a(e, v_i(tA(I), s) * v_r + tB(I)) for s in range(v_U(tA(I), tA(e))))

    @table(tri(v_r), v_N, v_r)
    def zv_D(I: Nat, k: Nat, p: Nat) -> Real:
        return sum(v_c(p, s) * zv_B(tr(k, v_i(p, s)), I) for s in range(v_n(p)))

    @table(tri(v_r), tri(v_r))
    def zv_F(I: Nat, J: Nat) -> Real:
        return sum(v_c(tA(J), s) * zv_D(I, v_i(tA(J), s), tB(J)) for s in range(v_n(tA(J))))

    def zv_M(I: Nat, J: Nat) -> Real:
        return zv_F(I, J) + zv_F(J, I)
    def zw_aR(e: Nat, h: Nat) -> Real:
        p = h % w_r
        m = h // w_r
        K = tA(e)
        return sum((w_c(p, s) if max(m, w_i(p, s)) < K else w_h(p, s)) * zv_M(e, tr(m, w_i(p, s))) for s in range(w_U(p, K)))
    @table(w_aO(w_aG))
    def zw_aT(i: Nat) -> Real:
        q = w_aS(20, 0, w_aG, i)
        return zw_aR(q, i - w_aO(q))

    def zw_a(q: Nat, h: Nat) -> Real:
        return zw_aT(w_aO(q) + h) if q < w_aG and h < w_aC(q) else zw_aR(q, h)
    @table(tri(w_N), tri(w_r))
    def zw_B(e: Nat, I: Nat) -> Real:
        return sum(w_c(tA(I), s) * zw_a(e, w_i(tA(I), s) * w_r + tB(I)) for s in range(w_U(tA(I), tA(e))))

    @table(tri(w_r), w_N, w_r)
    def zw_D(I: Nat, k: Nat, p: Nat) -> Real:
        return sum(w_c(p, s) * zw_B(tr(k, w_i(p, s)), I) for s in range(w_n(p)))

    @table(tri(w_r), tri(w_r))
    def zw_F(I: Nat, J: Nat) -> Real:
        return sum(w_c(tA(J), s) * zw_D(I, w_i(tA(J), s), tB(J)) for s in range(w_n(tA(J))))

    def zw_M(I: Nat, J: Nat) -> Real:
        return zw_F(I, J) + zw_F(J, I)
    @table(u_ns(), u_SL(), u_ns(), u_SL(), 3, 4, gN(3))
    def zu_trT(a: Nat, i: Nat, b: Nat, j: Nat, x: Nat, c: Nat, m: Nat) -> Real:
        return u_tr(a, i, b, j, x, c, m) if i <= u_L(a) and j <= u_L(b) else 0

    def zu_trG(a: Nat, i: Nat, b: Nat, j: Nat, x: Nat, c: Nat, m: Nat) -> Real:
        return zu_trT(a, i, b, j, x, c, m) if i <= u_L(a) and j <= u_L(b) else u_tr(a, i, b, j, x, c, m)

    @table(v_N, v_N)
    def zu_h0(k: Nat, l: Nat) -> Real:
        return (u_la / 2 * sum(prod(u_sl(k, l, x) if x == y else u_ov(k, l, x) for x in range(3)) for y in range(3))
            - sum(cZ(c) * (gC(3, m) * prod(zu_trG(u_key(k) // 512, dig(k, x), u_key(l) // 512, dig(l, x), x, c, m) for x in range(3))) for c in range(4) for m in range(gN(3))))

    @table(v_r, v_r)
    def zu_h1(p: Nat, q: Nat) -> Real:
        return sum(v_c(p, s) * zu_h0(v_i(p, s), v_i(q, t)) * v_c(q, t) for s in range(v_n(p)) for t in range(v_n(q)))

    @table(v_r, v_r)
    def zu_h2(p: Nat, q: Nat) -> Real:
        return sum(w_c(p, s) * zu_h1(w_i(p, s), w_i(q, t)) * w_c(q, t) for s in range(w_n(p)) for t in range(w_n(q)))

    def zu_h(p: Nat, q: Nat) -> Real:
        return zu_h2(p // 2, q // 2) if p % 2 == q % 2 else 0

    def zu_g(p: Nat, q: Nat, s: Nat, t: Nat) -> Real:
        return zw_M(tr(p // 2, q // 2), tr(s // 2, t // 2)) if p % 2 == q % 2 and s % 2 == t % 2 else 0

    def zu_Rg(i: Nat, a: Nat, j: Nat, b: Nat) -> Real:
        return sum(u_t(k, i, a, c) * u_t(k, j, b, c) for k in range(17) for c in range(u_nv))

    @table(u_nv, u_nv)
    def zu_gv(a: Nat, b: Nat) -> Real:
        return sum(zu_Rg(i, a, i, b) for i in range(17)) / 2

    @table(17, 17)
    def zu_gh(i: Nat, j: Nat) -> Real:
        return sum(zu_Rg(i, a, j, a) for a in range(u_nv)) / 2

    @table(1)
    def zu_nrm(i: Nat) -> Real:
        return 1 + sum(zu_gv(a, a) for a in range(u_nv)) / 2

    def zu_go(i: Nat, j: Nat) -> Real:
        return u_kd(i, j) * zu_nrm(0) - zu_gh(j, i)

    def zu_Hh(i: Nat, j: Nat, k: Nat, l: Nat) -> Real:
        return sum(u_t(i, j, u_li(i, j, s) // u_nv, u_li(i, j, s) % u_nv) * u_t(k, l, u_li(i, j, s) // u_nv, u_li(i, j, s) % u_nv) for s in range(u_ln(i, j))) / 2

    def zu_G4(i: Nat, j: Nat, k: Nat, l: Nat) -> Real:
        return u_kd(j, l) * zu_go(i, k) - (u_kd(i, l) * u_kd(k, j) * zu_nrm(0) - u_kd(i, l) * zu_gh(k, j) - u_kd(k, j) * zu_gh(l, i) + (u_kd(i, k) * zu_gh(l, j) - zu_Hh(k, l, i, j)))

    def zu_K(i: Nat, a: Nat, j: Nat, b: Nat) -> Real:
        return zu_g(17 + a, 17 + b, i, j) + zu_g(i, j, 17 + a, 17 + b) - zu_g(i, 17 + b, 17 + a, j) - zu_g(17 + a, j, i, 17 + b)

    def zu_ring(k: Nat, c: Nat, j: Nat, a: Nat) -> Real:
        return sum(u_t(k, u_ri(k, c, s) // u_nv, u_ri(k, c, s) % u_nv, c) * zu_K(u_ri(k, c, s) // u_nv, a, j, u_ri(k, c, s) % u_nv) for s in range(u_rn(k, c)))

    def zu_lad(i: Nat, j: Nat, a: Nat, b: Nat) -> Real:
        return sum(u_t(i, j, u_li(i, j, s) // u_nv, u_li(i, j, s) % u_nv) * zu_g(17 + a, 17 + u_li(i, j, s) // u_nv, 17 + b, 17 + u_li(i, j, s) % u_nv) for s in range(u_ln(i, j)))

    def zu_total(E: Real) -> Real:
        return (E * zu_nrm(0) + (sum(zu_h(i, j) * zu_go(i, j) for i in range(17) for j in range(17)) + sum(zu_h(17 + a, 17 + b) * zu_gv(a, b) for a in range(u_nv) for b in range(u_nv)))
            + (sum(zu_g(i, k, j, l) * zu_G4(i, j, k, l) for i in range(17) for k in range(17) for j in range(17) for l in range(17))
            + (sum((zu_g(i, 17 + a, j, 17 + b) + zu_g(17 + a, i, 17 + b, j)) * u_t(i, j, a, b) + zu_K(i, a, j, b) * (u_kd(i, j) * zu_gv(a, b))
                for i in range(17) for a in range(u_nv) for j in range(17) for b in range(u_nv))
            - sum(u_t(k, u_ri(k, c, s) // u_nv, u_ri(k, c, s) % u_nv, c) * zu_ring(k, c, u_ri(k, c, s) // u_nv, u_ri(k, c, s) % u_nv)
                for k in range(17) for c in range(u_nv) for s in range(u_rn(k, c))))
            + sum(u_t(i, j, u_li(i, j, s) // u_nv, u_li(i, j, s) % u_nv) * zu_lad(i, j, u_li(i, j, s) // u_nv, u_li(i, j, s) % u_nv)
                for i in range(17) for j in range(17) for s in range(u_ln(i, j))) / 2) / 2) / zu_nrm(0)
    return zu_total(E0)

u_En = show(u_all(eNN + 136 * r_cV + 289 * r_c3))

def a_ns() -> Nat: ...
def a_SL() -> Nat: ...
def a_sc(a: Nat) -> Nat: ...
def a_sd(a: Nat) -> Real: ...

@table(a_ns())
def a_sa(a: Nat) -> Real:
    return posi(a_sd(a))

a_np = tri(a_ns())

@table(a_np)
def a_pp(g: Nat) -> Real:
    return a_sa(tA(g)) + a_sa(tB(g))

@table(a_np)
def a_ph(g: Nat) -> Real:
    return 1 / (2 * a_pp(g))

@table(a_np, 3)
def a_pu(g: Nat, k: Nat) -> Real:
    return a_sa(tB(g)) * dX(a_sc(tA(g)), a_sc(tB(g)), k) / a_pp(g)

@table(a_np, 3)
def a_pv(g: Nat, k: Nat) -> Real:
    return a_sa(tA(g)) * dX(a_sc(tB(g)), a_sc(tA(g)), k) / a_pp(g)

@table(a_np, 3, a_SL(), a_SL(), 2 * a_SL())
def a_E(g: Nat, k: Nat, i: Nat, j: Nat, t: Nat) -> Real:
    return 0 if i + j < t else (
        (0 if t == 0 else a_ph(g) * a_E(g, k, i - 1, j, t - 1))
        + a_pu(g, k) * a_E(g, k, i - 1, j, t) + (t + 1) * a_E(g, k, i - 1, j, t + 1)
    ) if i > 0 else (
        (0 if t == 0 else a_ph(g) * a_E(g, k, i, j - 1, t - 1))
        + a_pv(g, k) * a_E(g, k, i, j - 1, t) + (t + 1) * a_E(g, k, i, j - 1, t + 1)
    ) if j > 0 else exp(-(a_sa(tA(g)) * a_sa(tB(g)) / a_pp(g)) * dX(a_sc(tB(g)), a_sc(tA(g)), k) ** 2)

def a_need(q: Nat) -> Nat: ...
def a_needW(q: Nat) -> Nat: ...
def a_nA() -> Nat: ...
def a_key(i: Nat) -> Nat: ...
def a_idx(k: Nat) -> Nat: ...

# Potentials: the four nuclei, the constant 1, and a wide Gaussian.
def vN(c: Nat) -> Nat:
    return gN(0) if c < 4 else 1

def vC(c: Nat, j: Nat) -> Real:
    return gC(0, j) if c < 4 else 1

def vA(c: Nat, j: Nat) -> Real:
    return gA(0, j) if c < 4 else 0 if c == 4 else gA(1, 0)

# Their products are sums of Gaussians whose centres lie on a line.
def fN(m: Nat) -> Nat:
    return vN(tA(m)) * vN(tB(m))

def fF(m: Nat) -> Nat:
    return 0 if tA(m) == tB(m) or tA(m) == 4 else 1

@table(21, fN(0))
def fQ(m: Nat, i: Nat) -> Real:
    return vA(tA(m), i // vN(tB(m))) + vA(tB(m), i % vN(tB(m)))

@table(21, fN(0))
def fL(m: Nat, i: Nat) -> Real:
    return 0 if fF(m) == 0 else vA(tA(m), i // vN(tB(m))) / fQ(m, i)

@table(21, 18, fN(0))
def fLp(m: Nat, k: Nat, i: Nat) -> Real:
    return fL(m, i) ** k

@table(21, fN(0))
def fC(m: Nat, i: Nat) -> Real:
    return vC(tA(m), i // vN(tB(m))) * vC(tB(m), i % vN(tB(m))) * exp(-vA(tB(m), i % vN(tB(m))) * fL(m, i) * dSq(tB(m), tA(m)))

@table(a_np, 21, 3)
def fX(g: Nat, m: Nat, k: Nat) -> Real:
    return dX(tB(m), a_sc(tA(g)), k) + a_pu(g, k)


def fR0(g: Nat, i: Nat) -> Real:
    return -2 * convA(a_pp(g), fQ(0, i))



def fR(g: Nat, m: Nat, i: Nat) -> Real:
    return fR0(g, i) if m < 10 else -2 * convA(a_pp(g), fQ(m, i))


a_PG = a_np * 21
a_FG = a_np * 21
a_JG = a_np * 21
a_WG = a_np * 36

@table(a_PG)
def a_PC(q: Nat) -> Nat:
    return 0 if a_need(q) == 0 else fN(q % 21)


def a_PR(q: Nat, i: Nat) -> Real:
    g = q // 21
    m = q % 21
    return fC(m, i) * convC(a_pp(g), fQ(m, i)) * exp(fR(g, m, i) / 2 * ((fX(g, m, 0) - fL(m, i) * dX(tB(m), tA(m), 0)) ** 2
        + (fX(g, m, 1) - fL(m, i) * dX(tB(m), tA(m), 1)) ** 2 + (fX(g, m, 2) - fL(m, i) * dX(tB(m), tA(m), 2)) ** 2))


@table(a_PG + 1)
def a_PO(q: Nat) -> Nat:
    return 0 if q == 0 else a_PO(q - 1) + a_PC(q - 1)

def a_PS(k: Nat, lo: Nat, hi: Nat, i: Nat) -> Nat:
    return lo if k == 0 else a_PS(k - 1, (lo + hi) // 2, hi, i) if a_PO((lo + hi) // 2) <= i else a_PS(k - 1, lo, (lo + hi) // 2, i)

assert a_PG <= 1048576

def a_PT(i: Nat) -> Real:
    q = a_PS(20, 0, a_PG, i)
    return a_PR(q, i - a_PO(q))

def a_P(q: Nat, h: Nat) -> Real:
    return a_PT(a_PO(q) + h) if q < a_PG and h < a_PC(q) else a_PR(q, h)



a_NG = a_np

@table(a_NG)
def a_NC(g: Nat) -> Nat:
    return a_need(g * 21) * fN(0)


def a_NR(g: Nat, h: Nat) -> Real:
    return fR0(g, h % fN(0)) ** (h // fN(0))


@table(a_NG + 1)
def a_NO(q: Nat) -> Nat:
    return 0 if q == 0 else a_NO(q - 1) + a_NC(q - 1)

def a_NS(k: Nat, lo: Nat, hi: Nat, i: Nat) -> Nat:
    return lo if k == 0 else a_NS(k - 1, (lo + hi) // 2, hi, i) if a_NO((lo + hi) // 2) <= i else a_NS(k - 1, lo, (lo + hi) // 2, i)

assert a_NG <= 1048576

def a_NT(i: Nat) -> Real:
    q = a_NS(20, 0, a_NG, i)
    return a_NR(q, i - a_NO(q))

def a_N(q: Nat, h: Nat) -> Real:
    return a_NT(a_NO(q) + h) if q < a_NG and h < a_NC(q) else a_NR(q, h)




def a_fast(q: Nat, n: Nat, k: Nat) -> Real:
    x = a_PO(q)
    y = a_NO(q // 21) + n * fN(0)
    m = q % 21
    return sum(a_PT(x + i) * (fLp(m, k, i) * a_NT(y + i)) for i in range(fN(m)))


@table(a_FG)
def a_FC(q: Nat) -> Nat:
    return tri(a_need(q))


def a_FR(q: Nat, h: Nat) -> Real:
    g = q // 21
    m = q % 21
    return 0 if fF(m) == 0 and tB(h) != 0 else a_fast(q, tA(h), tB(h)) if m < 10 and q < a_PG and g < a_NG and fN(m) <= a_PC(q) and fN(m) <= fN(0) and tA(h) * fN(0) + fN(0) <= a_NC(g) else sum(a_P(q, i) * (fLp(m, tB(h), i) * fR(g, m, i) ** tA(h)) for i in range(fN(m)))


@table(a_FG + 1)
def a_FO(q: Nat) -> Nat:
    return 0 if q == 0 else a_FO(q - 1) + a_FC(q - 1)

def a_FS(k: Nat, lo: Nat, hi: Nat, i: Nat) -> Nat:
    return lo if k == 0 else a_FS(k - 1, (lo + hi) // 2, hi, i) if a_FO((lo + hi) // 2) <= i else a_FS(k - 1, lo, (lo + hi) // 2, i)

assert a_FG <= 1048576

def a_FT(i: Nat) -> Real:
    q = a_FS(20, 0, a_FG, i)
    return a_FR(q, i - a_FO(q))

def a_F(q: Nat, h: Nat) -> Real:
    return a_FT(a_FO(q) + h) if q < a_FG and h < a_FC(q) else a_FR(q, h)



@table(20, 10, 20)
def hK2(t: Nat, a: Nat, k: Nat) -> Real:
    return hK(t, a) * choose(t - 2 * a, k)

def lineC(t: Nat, a: Nat, k: Nat, x: Real, d: Real) -> Real:
    return hK2(t, a, k) * x ** (t - 2 * a - k) * (-d) ** k

@table(a_FG)
def a_JC(q: Nat) -> Nat:
    return tet(a_need(q))


def a_JR(q: Nat, h: Nat) -> Real:
    g = q // 21
    m = q % 21
    t = hT(h)
    u = hU(h)
    v = hV(h)
    @table(u // 2 + 1, u * fF(m) + 1)
    def cy(b: Nat, j: Nat) -> Real:
        return lineC(u, b, j, fX(g, m, 1), dX(tB(m), tA(m), 1))
    @table(v // 2 + 1, v * fF(m) + 1)
    def cz(c: Nat, k: Nat) -> Real:
        return lineC(v, c, k, fX(g, m, 2), dX(tB(m), tA(m), 2))
    return sum(lineC(t, a, i, fX(g, m, 0), dX(tB(m), tA(m), 0)) * sum(cy(b, j) * sum(cz(c, k) * a_F(q, tri(t - a + (u - b) + (v - c)) + (i + j + k))
        for c in range(v // 2 + 1) for k in range((v - 2 * c) * fF(m) + 1))
        for b in range(u // 2 + 1) for j in range((u - 2 * b) * fF(m) + 1))
        for a in range(t // 2 + 1) for i in range((t - 2 * a) * fF(m) + 1))


@table(a_JG + 1)
def a_JO(q: Nat) -> Nat:
    return 0 if q == 0 else a_JO(q - 1) + a_JC(q - 1)

def a_JS(k: Nat, lo: Nat, hi: Nat, i: Nat) -> Nat:
    return lo if k == 0 else a_JS(k - 1, (lo + hi) // 2, hi, i) if a_JO((lo + hi) // 2) <= i else a_JS(k - 1, lo, (lo + hi) // 2, i)

assert a_JG <= 1048576

def a_JT(i: Nat) -> Real:
    q = a_JS(20, 0, a_JG, i)
    return a_JR(q, i - a_JO(q))

def a_J(q: Nat, h: Nat) -> Real:
    return a_JT(a_JO(q) + h) if q < a_JG and h < a_JC(q) else a_JR(q, h)



# Operators: 0 is the identity, 1 to 4 belong to the nuclei, 5 is their sum, and 6 is the wide Gaussian.
@table(8, 6)
def oG(o: Nat, c: Nat) -> Real:
    return ((1 if c == 4 else 0) if o == 0 else (cZ(c) if c + 1 == o else cZ(o - 1) / 17 * r_e if c == 4 else 0) if o < 5
        else (cZ(c) if c < 4 else r_e if c == 4 else 0) if o == 5 else (1 if c == 5 else 0))

@table(8)
def oB(o: Nat) -> Real:
    return 0 if o == 0 else -cZ(o - 1) / 34 * r_be if o < 5 else -r_be / 2

@table(a_WG)
def a_WC(q: Nat) -> Nat:
    return tet(a_needW(q))


def a_WR(q: Nat, h: Nat) -> Real:
    return sum(0 if oG(tA(q % 36), c) == 0 else oG(tA(q % 36), c) * sum(
        0 if oG(tB(q % 36), d) == 0 else oG(tB(q % 36), d) * a_J(q // 36 * 21 + tr(c, d), h) for d in range(6)) for c in range(6))


@table(a_WG + 1)
def a_WO(q: Nat) -> Nat:
    return 0 if q == 0 else a_WO(q - 1) + a_WC(q - 1)

def a_WS(k: Nat, lo: Nat, hi: Nat, i: Nat) -> Nat:
    return lo if k == 0 else a_WS(k - 1, (lo + hi) // 2, hi, i) if a_WO((lo + hi) // 2) <= i else a_WS(k - 1, lo, (lo + hi) // 2, i)

assert a_WG <= 1048576

def a_WT(i: Nat) -> Real:
    q = a_WS(20, 0, a_WG, i)
    return a_WR(q, i - a_WO(q))

def a_W(q: Nat, h: Nat) -> Real:
    return a_WT(a_WO(q) + h) if q < a_WG and h < a_WC(q) else a_WR(q, h)




def a_ord(k: Nat, l: Nat, o: Nat) -> Real:
    g = tri(k // 512) + l // 512
    return sum(a_E(g, 0, k // 64 % 8, l // 64 % 8, t) * sum(a_E(g, 1, k // 8 % 8, l // 8 % 8, u) * sum(
        a_E(g, 2, k % 8, l % 8, v) * a_W(g * 36 + o, hpos(t, u, v)) for v in range(k % 8 + l % 8 + 1))
        for u in range(k // 8 % 8 + l // 8 % 8 + 1)) for t in range(k // 64 % 8 + l // 64 % 8 + 1))



def a_dir(i: Nat, j: Nat) -> Real:
    return a_ord(max(a_key(i) // 8, a_key(j) // 8), min(a_key(i) // 8, a_key(j) // 8), tr(a_key(i) % 8, a_key(j) % 8))



def a_fold(e: Nat, d: Nat) -> Real:
    return a_dir(e, e + d if e + d < a_nA() else e + d - a_nA())



def a_gram(e: Nat, f: Nat) -> Real:
    a = min(e, f)
    b = max(e, f)
    return (a_fold(a, b - a) if b - a <= a_nA() // 2 else a_fold(b, a + a_nA() - b)) if b < a_nA() else a_dir(e, f)


def b_ns() -> Nat: ...
def b_SL() -> Nat: ...
def b_sc(a: Nat) -> Nat: ...
def b_sd(a: Nat) -> Real: ...

@table(b_ns())
def b_sa(a: Nat) -> Real:
    return posi(b_sd(a))

b_np = tri(b_ns())

@table(b_np)
def b_pp(g: Nat) -> Real:
    return b_sa(tA(g)) + b_sa(tB(g))

@table(b_np)
def b_ph(g: Nat) -> Real:
    return 1 / (2 * b_pp(g))

@table(b_np, 3)
def b_pu(g: Nat, k: Nat) -> Real:
    return b_sa(tB(g)) * dX(b_sc(tA(g)), b_sc(tB(g)), k) / b_pp(g)

@table(b_np, 3)
def b_pv(g: Nat, k: Nat) -> Real:
    return b_sa(tA(g)) * dX(b_sc(tB(g)), b_sc(tA(g)), k) / b_pp(g)

@table(b_np, 3, b_SL(), b_SL(), 2 * b_SL())
def b_E(g: Nat, k: Nat, i: Nat, j: Nat, t: Nat) -> Real:
    return 0 if i + j < t else (
        (0 if t == 0 else b_ph(g) * b_E(g, k, i - 1, j, t - 1))
        + b_pu(g, k) * b_E(g, k, i - 1, j, t) + (t + 1) * b_E(g, k, i - 1, j, t + 1)
    ) if i > 0 else (
        (0 if t == 0 else b_ph(g) * b_E(g, k, i, j - 1, t - 1))
        + b_pv(g, k) * b_E(g, k, i, j - 1, t) + (t + 1) * b_E(g, k, i, j - 1, t + 1)
    ) if j > 0 else exp(-(b_sa(tA(g)) * b_sa(tB(g)) / b_pp(g)) * dX(b_sc(tB(g)), b_sc(tA(g)), k) ** 2)

def b_n() -> Nat: ...
def b_nS() -> Nat: ...
def b_key(k: Nat) -> Nat: ...
def b_need(q: Nat) -> Nat: ...
def b_en(e: Nat) -> Nat: ...
def b_ec(e: Nat, s: Nat) -> Nat: ...
def b_em() -> Nat: ...

def b_eK(e: Nat) -> Nat:
    return max(b_key(tA(e)), b_key(tB(e)))

def b_eL(e: Nat) -> Nat:
    return min(b_key(tA(e)), b_key(tB(e)))

@table(tri(b_n()))
def b_eG(e: Nat) -> Nat:
    return tri(b_eK(e) // 512) + b_eL(e) // 512

@table(tri(b_n()))
def b_eD(e: Nat) -> Nat:
    return deg(b_eK(e)) + deg(b_eL(e))

def b_E3(e: Nat, t: Nat, u: Nat, v: Nat) -> Real:
    return (b_E(b_eG(e), 0, b_eK(e) // 64 % 8, b_eL(e) // 64 % 8, t) * (b_E(b_eG(e), 1, b_eK(e) // 8 % 8, b_eL(e) // 8 % 8, u)
        * b_E(b_eG(e), 2, b_eK(e) % 8, b_eL(e) % 8, v)))

assert all(all(b_ec(e, s) // 256 < b_eK(e) // 64 % 8 + b_eL(e) // 64 % 8 + 1 and b_ec(e, s) // 16 % 16 < b_eK(e) // 8 % 8 + b_eL(e) // 8 % 8 + 1
    and b_ec(e, s) % 16 < b_eK(e) % 8 + b_eL(e) % 8 + 1 for s in range(b_en(e)))
    and all(sum(1 if b_ec(e, s) // 256 == t and b_ec(e, s) // 16 % 16 == u and b_ec(e, s) % 16 == v else 0 for s in range(b_en(e))) == 1 or b_E3(e, t, u, v) == 0
    for t in range(b_eK(e) // 64 % 8 + b_eL(e) // 64 % 8 + 1) for u in range(b_eK(e) // 8 % 8 + b_eL(e) // 8 % 8 + 1) for v in range(b_eK(e) % 8 + b_eL(e) % 8 + 1))
    for e in range(tri(b_n())))

b_RG = tri(b_np)

@table(b_RG)
def b_RC(q: Nat) -> Nat:
    return tet(b_need(q))

b_m = tri(b_nS())








@table(b_RG + 1)
def b_RO(q: Nat) -> Nat:
    return 0 if q == 0 else b_RO(q - 1) + b_RC(q - 1)

def b_RS(k: Nat, lo: Nat, hi: Nat, i: Nat) -> Nat:
    return lo if k == 0 else b_RS(k - 1, (lo + hi) // 2, hi, i) if b_RO((lo + hi) // 2) <= i else b_RS(k - 1, lo, (lo + hi) // 2, i)

assert b_RG <= 1048576












def p_size(i: Nat) -> Nat: ...
def q_n(p: Nat) -> Nat: ...
def q_i(p: Nat, s: Nat) -> Nat: ...
def q_c(p: Nat, s: Nat) -> Real: ...
def y_n(p: Nat) -> Nat: ...
def y_i(p: Nat, s: Nat) -> Nat: ...
def y_c(p: Nat, s: Nat) -> Real: ...
p_r = p_size(0)
p_N = p_size(1)
q_r = p_r
q_N = p_N
y_r = p_r
y_N = p_r
# Four-index transformation of b_eri with the sparse coefficients q_n, q_i, q_c.
@table(q_r, q_N)
def q_h(p: Nat, s: Nat) -> Real:
    return q_c(p, s) / 2

@table(q_r, q_N)
def q_U(p: Nat, K: Nat) -> Nat:
    return sum(1 if q_i(p, s) <= K else 0 for s in range(q_n(p)))

assert all(q_U(p, K) <= q_n(p) and all(s < q_U(p, K) and q_i(p, s) <= K or q_U(p, K) <= s and K < q_i(p, s) for s in range(q_n(p))) for p in range(q_r) for K in range(q_N)) and all(q_i(p, s) < q_N for p in range(q_r) for s in range(q_n(p)))
q_aG = tri(q_N)

@table(q_aG)
def q_aC(e: Nat) -> Nat:
    return (tA(e) + 1) * q_r


@table(q_aG + 1)
def q_aO(q: Nat) -> Nat:
    return 0 if q == 0 else q_aO(q - 1) + q_aC(q - 1)

def q_aS(k: Nat, lo: Nat, hi: Nat, i: Nat) -> Nat:
    return lo if k == 0 else q_aS(k - 1, (lo + hi) // 2, hi, i) if q_aO((lo + hi) // 2) <= i else q_aS(k - 1, lo, (lo + hi) // 2, i)

assert q_aG <= 1048576










# Four-index transformation of q_M with the sparse coefficients y_n, y_i, y_c.
@table(y_r, y_N)
def y_h(p: Nat, s: Nat) -> Real:
    return y_c(p, s) / 2

@table(y_r, y_N)
def y_U(p: Nat, K: Nat) -> Nat:
    return sum(1 if y_i(p, s) <= K else 0 for s in range(y_n(p)))

assert all(y_U(p, K) <= y_n(p) and all(s < y_U(p, K) and y_i(p, s) <= K or y_U(p, K) <= s and K < y_i(p, s) for s in range(y_n(p))) for p in range(y_r) for K in range(y_N)) and all(y_i(p, s) < y_N for p in range(y_r) for s in range(y_n(p)))
y_aG = tri(y_N)

@table(y_aG)
def y_aC(e: Nat) -> Nat:
    return (tA(e) + 1) * y_r


@table(y_aG + 1)
def y_aO(q: Nat) -> Nat:
    return 0 if q == 0 else y_aO(q - 1) + y_aC(q - 1)

def y_aS(k: Nat, lo: Nat, hi: Nat, i: Nat) -> Nat:
    return lo if k == 0 else y_aS(k - 1, (lo + hi) // 2, hi, i) if y_aO((lo + hi) // 2) <= i else y_aS(k - 1, lo, (lo + hi) // 2, i)

assert y_aG <= 1048576











def p_n(p: Nat) -> Nat:
    return p_N

def p_i(p: Nat, s: Nat) -> Nat:
    return s

@table(p_r, p_N)
def p_c(p: Nat, k: Nat) -> Real:
    return sum(y_c(p, t) * sum(q_c(y_i(p, t), s) if q_i(y_i(p, t), s) == k else 0 for s in range(q_n(y_i(p, t)))) for t in range(y_n(p)))

assert p_N <= b_n() and 8 <= p_r

def d_size(i: Nat) -> Nat: ...
def d_op(p: Nat) -> Nat: ...
def d_base(p: Nat) -> Nat: ...
def d_vn(p: Nat) -> Nat: ...
def d_vk(p: Nat, s: Nat) -> Nat: ...
def d_vc(p: Nat, s: Nat) -> Real: ...
def d_Ad(i: Nat, j: Nat, p: Nat, q: Nat) -> Real: ...
def d_Xd(j: Nat, p: Nat) -> Real: ...
def d_rep(p: Nat) -> Nat: ...
def d_par(j: Nat) -> Nat: ...
def d_sg(z: Nat, p: Nat) -> Real: ...
d_K = d_size(0)
d_nE = d_size(1)
d_m0 = b_n() + p_r
d_m = d_m0 + 4 * s_count
d_sh = 4 * s_count + d_K

@table(p_r, d_m)
def p_C(p: Nat, k: Nat) -> Real:
    return sum(p_c(p, s) if p_i(p, s) == k else 0 for s in range(p_n(p)))

def stride(i: Nat) -> Nat:
    return 0 if i == 0 else 64 if i == 1 else 8 if i == 2 else 1

@table(4, 4, p_r, p_r)
def d_A(i: Nat, j: Nat, p: Nat, q: Nat) -> Real:
    return d_Ad(i, j, p, q) - d_Ad(i, j, q, p)

d_s = sqrt(2 * gA(1, 0))

@table(4, 4)
def d_wt(i: Nat, j: Nat) -> Real:
    return sqrt(gC(1, 0) if i + j == 0 else gC(1, 0) / 2)

@table(4, 4, 4)
def d_L(c: Nat, i: Nat, k: Nat) -> Real:
    return (1 if k == 0 else 0) if i == 0 else d_s * dX(5, c, i - 1) if k == 0 else d_s if k == i else 0

@table(p_r, p_N, 4, 4)
def d_AC(q: Nat, k: Nat, i: Nat, j: Nat) -> Real:
    return sum(d_A(i, j, p, q) * p_C(p, k) for p in range(p_r))

def d_xk(k: Nat, a: Nat, b: Nat) -> Nat:
    return (d_vk(k, 0) + stride(a) + stride(b)) * 8 + 6

def d_xc(q: Nat, k: Nat, a: Nat, b: Nat) -> Real:
    return sum(d_AC(q, k, i, j) * (d_wt(i, j) * d_L(a_sc(d_vk(k, 0) // 512), i, a) * d_L(a_sc(d_vk(k, 0) // 512), j, b)) for i in range(4) for j in range(4))

# The eight atoms of an operator applied to a Gaussian orbital.
def opKey(k: Nat, o: Nat, t: Nat) -> Nat:
    return (k * 8 + o if t == 0 else 8 * (k if t == 1 else k + 128 if t == 2 else k + 16 if t == 3 else k + 2 if t == 4 else
        k - 64 * min(2, k // 64 % 8) if t == 5 else k - 8 * min(2, k // 8 % 8) if t == 6 else k - min(2, k % 8)))

def fall(l: Nat) -> Real:
    return real(l) * (real(l) - 1)

def opC(k: Nat, o: Nat, t: Nat) -> Real:
    return (1 if t == 0 else oB(o) * (-2 * a_sa(k // 512) * (2 * real(deg(k)) + 3) if t == 1 else 4 * a_sa(k // 512) ** 2 if t < 5 else
        fall(k // 64 % 8) if t == 5 else fall(k // 8 % 8) if t == 6 else fall(k % 8)))

def d_w(p: Nat) -> Nat:
    return 1 if d_op(p) == 0 else 8

d_N = d_m + d_K + d_sh

def d_n(p: Nat) -> Nat:
    return d_nE if d_op(p) == 6 else d_vn(d_base(p)) * d_w(p)

def d_k(p: Nat, s: Nat) -> Nat:
    return opKey(d_vk(d_base(p), s // d_w(p)), d_op(p), s % d_w(p))

@table(d_N, d_size(2))
def d_i(p: Nat, s: Nat) -> Nat:
    return (s if d_op(p) == 6 else a_idx(d_k(p, s))) if s < d_n(p) else 0

@table(d_N, d_size(2))
def d_c(p: Nat, s: Nat) -> Real:
    return ((sum(d_xc(d_base(p), k, a, b) if a_idx(d_xk(k, a, b)) == s else 0 for k in range(p_N) for a in range(4) for b in range(4))
        if d_op(p) == 6 else d_vc(d_base(p), s // d_w(p)) * opC(d_vk(d_base(p), s // d_w(p)), d_op(p), s % d_w(p))) if s < d_n(p) else 0)

@table(d_N, d_size(2))
def d_on(p: Nat, s: Nat) -> Nat:
    return 1 if d_op(p) == 6 or d_n(p) <= s or s % d_w(p) < 5 or d_c(p, s) != 0 else 0

assert all(d_op(p) == 6 or all(d_on(p, s) == 0 or a_key(a_idx(d_k(p, s))) == d_k(p, s) for s in range(d_n(p))) for p in range(d_N))
assert all(a_idx(d_xk(k, a, b)) < d_nE and a_key(a_idx(d_xk(k, a, b))) == d_xk(k, a, b) for k in range(p_N) for a in range(4) for b in range(4))
assert all(deg(d_vk(d_base(p), s)) < 6 for p in range(d_N) for s in range(d_vn(d_base(p))))
assert all(d_op(k) == 0 and d_base(k) == k and d_vn(k) == 1 and d_vc(k, 0) == 1 and d_vk(k, 0) % 512 == b_key(k) % 512
    and a_sa(d_vk(k, 0) // 512) == b_sa(b_key(k) // 512) and a_sc(d_vk(k, 0) // 512) == b_sc(b_key(k) // 512) for k in range(b_n()))
assert (all(d_op(b_n() + q) == 6 and d_base(b_n() + q) == q for q in range(p_r))
    and all(d_op(d_m0 + (c * s_count + i)) == c + 1 for c in range(4) for i in range(s_count)) and all(d_op(d_m + k) == 5 for k in range(d_K))
    and all(p < d_m0 or d_op(p + d_sh) == 0 and d_base(p + d_sh) == d_base(p) for p in range(d_m + d_K)))


def d_St(a: Nat, p: Nat) -> Real:
    return sum(0 if d_on(p, s) == 0 else d_c(p, s) * a_gram(a, d_i(p, s)) for s in range(d_n(p)))



def d_G1(p: Nat, q: Nat) -> Real:
    return sum(0 if d_on(p, s) == 0 else d_c(p, s) * d_St(d_i(p, s), q) for s in range(d_n(p)))



def d_G(p: Nat, q: Nat) -> Real:
    return d_G1(p, q) if d_n(p) <= d_n(q) else d_G1(q, p)



def d_neg(c: Nat, i: Nat, j: Nat) -> Real:
    return -d_G(d_m0 + (c * s_count + i), d_m0 + (c * s_count + j) + d_sh) - (real(1) if i == j else 0)



@table(d_m, d_m + d_K)
def d_X(j: Nat, p: Nat) -> Real:
    return d_sg(d_par(j), p) * d_Xd(j, d_rep(p))


def d_N0(p: Nat, q: Nat) -> Real:
    return d_G(p, q) / r_de + (d_G(p, q + d_sh) if d_m <= p and d_m <= q else 0)



def d_NL(p: Nat, q: Nat) -> Real:
    return 2 * d_G(p, q) / r_de + (d_G(p, q + d_sh) + d_G(q, p + d_sh) if d_m <= p and d_m <= q else 0) if q < p else d_N0(p, p) if q == p else 0



def d_NX(j: Nat, p: Nat) -> Real:
    return sum(d_NL(p, q) * d_X(j, q) for q in range(p + 1))



def d_GU(i: Nat, k: Nat) -> Real:
    return d_G(i, d_m + k + d_sh)



def d_CU(j: Nat, i: Nat) -> Real:
    return 0 if i < d_m0 else sum(d_GU(i, k) * d_X(j, d_m + k) for k in range(d_K))


def d_CUd(j: Nat, k: Nat) -> Real: ...
def d_fw(j: Nat) -> Real: ...


def d_De(j: Nat, k: Nat) -> Real:
    return 1000 * (d_CU(j, d_m0 + k) - d_CUd(j, k))



def d_B(i: Nat, j: Nat) -> Real:
    return (real(1) if i == j else 0) - (sum(d_X(i, p) * d_NX(j, p) for p in range(d_m + d_K))
        + sum(d_CU(i, d_m0 + k) * d_CU(j, d_m0 + k) for k in range(4 * s_count)) + sum(d_De(i, k) * d_De(j, k) for k in range(4 * s_count)))


# How far the matrices that must be positive are from diagonal ones.

def d_total(E: Real) -> Real:
    return E + (sum(((d_B(i, j) + d_B(j, i)) / 2 * posi(d_fw(i)) * posi(d_fw(j)) - (real(1) if i == j else 0)) ** 2 for i in range(d_m) for j in range(d_m))
        + sum(((d_neg(c, i, j) + d_neg(c, j, i)) / 2 * 10 * 10 - (real(1) if i == j else 0)) ** 2 for c in range(4) for i in range(s_count) for j in range(s_count)))


# The same functions again, with their tables local so that the memory is released.
def d_all(E0: Real) -> Real:
    @table(a_np, fN(0))
    def zfR0(g: Nat, i: Nat) -> Real:
        return -2 * convA(a_pp(g), fQ(0, i))
    def zfR(g: Nat, m: Nat, i: Nat) -> Real:
        return zfR0(g, i) if m < 10 else -2 * convA(a_pp(g), fQ(m, i))
    def za_PR(q: Nat, i: Nat) -> Real:
        g = q // 21
        m = q % 21
        return fC(m, i) * convC(a_pp(g), fQ(m, i)) * exp(zfR(g, m, i) / 2 * ((fX(g, m, 0) - fL(m, i) * dX(tB(m), tA(m), 0)) ** 2
            + (fX(g, m, 1) - fL(m, i) * dX(tB(m), tA(m), 1)) ** 2 + (fX(g, m, 2) - fL(m, i) * dX(tB(m), tA(m), 2)) ** 2))
    @table(a_PO(a_PG))
    def za_PT(i: Nat) -> Real:
        q = a_PS(20, 0, a_PG, i)
        return za_PR(q, i - a_PO(q))

    def za_P(q: Nat, h: Nat) -> Real:
        return za_PT(a_PO(q) + h) if q < a_PG and h < a_PC(q) else za_PR(q, h)
    def za_NR(g: Nat, h: Nat) -> Real:
        return zfR0(g, h % fN(0)) ** (h // fN(0))
    @table(a_NO(a_NG))
    def za_NT(i: Nat) -> Real:
        q = a_NS(20, 0, a_NG, i)
        return za_NR(q, i - a_NO(q))

    def za_N(q: Nat, h: Nat) -> Real:
        return za_NT(a_NO(q) + h) if q < a_NG and h < a_NC(q) else za_NR(q, h)
    def za_fast(q: Nat, n: Nat, k: Nat) -> Real:
        x = a_PO(q)
        y = a_NO(q // 21) + n * fN(0)
        m = q % 21
        return sum(za_PT(x + i) * (fLp(m, k, i) * za_NT(y + i)) for i in range(fN(m)))
    def za_FR(q: Nat, h: Nat) -> Real:
        g = q // 21
        m = q % 21
        return 0 if fF(m) == 0 and tB(h) != 0 else za_fast(q, tA(h), tB(h)) if m < 10 and q < a_PG and g < a_NG and fN(m) <= a_PC(q) and fN(m) <= fN(0) and tA(h) * fN(0) + fN(0) <= a_NC(g) else sum(za_P(q, i) * (fLp(m, tB(h), i) * zfR(g, m, i) ** tA(h)) for i in range(fN(m)))
    @table(a_FO(a_FG))
    def za_FT(i: Nat) -> Real:
        q = a_FS(20, 0, a_FG, i)
        return za_FR(q, i - a_FO(q))

    def za_F(q: Nat, h: Nat) -> Real:
        return za_FT(a_FO(q) + h) if q < a_FG and h < a_FC(q) else za_FR(q, h)
    def za_JR(q: Nat, h: Nat) -> Real:
        g = q // 21
        m = q % 21
        t = hT(h)
        u = hU(h)
        v = hV(h)
        @table(u // 2 + 1, u * fF(m) + 1)
        def cy(b: Nat, j: Nat) -> Real:
            return lineC(u, b, j, fX(g, m, 1), dX(tB(m), tA(m), 1))
        @table(v // 2 + 1, v * fF(m) + 1)
        def cz(c: Nat, k: Nat) -> Real:
            return lineC(v, c, k, fX(g, m, 2), dX(tB(m), tA(m), 2))
        return sum(lineC(t, a, i, fX(g, m, 0), dX(tB(m), tA(m), 0)) * sum(cy(b, j) * sum(cz(c, k) * za_F(q, tri(t - a + (u - b) + (v - c)) + (i + j + k))
            for c in range(v // 2 + 1) for k in range((v - 2 * c) * fF(m) + 1))
            for b in range(u // 2 + 1) for j in range((u - 2 * b) * fF(m) + 1))
            for a in range(t // 2 + 1) for i in range((t - 2 * a) * fF(m) + 1))
    @table(a_JO(a_JG))
    def za_JT(i: Nat) -> Real:
        q = a_JS(20, 0, a_JG, i)
        return za_JR(q, i - a_JO(q))

    def za_J(q: Nat, h: Nat) -> Real:
        return za_JT(a_JO(q) + h) if q < a_JG and h < a_JC(q) else za_JR(q, h)
    def za_WR(q: Nat, h: Nat) -> Real:
        return sum(0 if oG(tA(q % 36), c) == 0 else oG(tA(q % 36), c) * sum(
            0 if oG(tB(q % 36), d) == 0 else oG(tB(q % 36), d) * za_J(q // 36 * 21 + tr(c, d), h) for d in range(6)) for c in range(6))
    @table(a_WO(a_WG))
    def za_WT(i: Nat) -> Real:
        q = a_WS(20, 0, a_WG, i)
        return za_WR(q, i - a_WO(q))

    def za_W(q: Nat, h: Nat) -> Real:
        return za_WT(a_WO(q) + h) if q < a_WG and h < a_WC(q) else za_WR(q, h)
    def za_ord(k: Nat, l: Nat, o: Nat) -> Real:
        g = tri(k // 512) + l // 512
        return sum(a_E(g, 0, k // 64 % 8, l // 64 % 8, t) * sum(a_E(g, 1, k // 8 % 8, l // 8 % 8, u) * sum(
            a_E(g, 2, k % 8, l % 8, v) * za_W(g * 36 + o, hpos(t, u, v)) for v in range(k % 8 + l % 8 + 1))
            for u in range(k // 8 % 8 + l // 8 % 8 + 1)) for t in range(k // 64 % 8 + l // 64 % 8 + 1))
    def za_dir(i: Nat, j: Nat) -> Real:
        return za_ord(max(a_key(i) // 8, a_key(j) // 8), min(a_key(i) // 8, a_key(j) // 8), tr(a_key(i) % 8, a_key(j) % 8))
    @table(a_nA(), a_nA() // 2 + 1)
    def za_fold(e: Nat, d: Nat) -> Real:
        return za_dir(e, e + d if e + d < a_nA() else e + d - a_nA())
    def za_gram(e: Nat, f: Nat) -> Real:
        a = min(e, f)
        b = max(e, f)
        return (za_fold(a, b - a) if b - a <= a_nA() // 2 else za_fold(b, a + a_nA() - b)) if b < a_nA() else za_dir(e, f)
    @table(a_nA(), d_N)
    def zd_St(a: Nat, p: Nat) -> Real:
        return sum(0 if d_on(p, s) == 0 else d_c(p, s) * za_gram(a, d_i(p, s)) for s in range(d_n(p)))
    def zd_G1(p: Nat, q: Nat) -> Real:
        return sum(0 if d_on(p, s) == 0 else d_c(p, s) * zd_St(d_i(p, s), q) for s in range(d_n(p)))
    def zd_G(p: Nat, q: Nat) -> Real:
        return zd_G1(p, q) if d_n(p) <= d_n(q) else zd_G1(q, p)
    def zd_neg(c: Nat, i: Nat, j: Nat) -> Real:
        return -zd_G(d_m0 + (c * s_count + i), d_m0 + (c * s_count + j) + d_sh) - (real(1) if i == j else 0)
    def zd_N0(p: Nat, q: Nat) -> Real:
        return zd_G(p, q) / r_de + (zd_G(p, q + d_sh) if d_m <= p and d_m <= q else 0)
    @table(d_m + d_K, d_m + d_K)
    def zd_NL(p: Nat, q: Nat) -> Real:
        return 2 * zd_G(p, q) / r_de + (zd_G(p, q + d_sh) + zd_G(q, p + d_sh) if d_m <= p and d_m <= q else 0) if q < p else zd_N0(p, p) if q == p else 0
    @table(d_m, d_m + d_K)
    def zd_NX(j: Nat, p: Nat) -> Real:
        return sum(zd_NL(p, q) * d_X(j, q) for q in range(p + 1))
    @table(d_m, d_K)
    def zd_GU(i: Nat, k: Nat) -> Real:
        return zd_G(i, d_m + k + d_sh)
    @table(d_m, d_m)
    def zd_CU(j: Nat, i: Nat) -> Real:
        return 0 if i < d_m0 else sum(zd_GU(i, k) * d_X(j, d_m + k) for k in range(d_K))
    @table(d_m, 4 * s_count)
    def zd_De(j: Nat, k: Nat) -> Real:
        return 1000 * (zd_CU(j, d_m0 + k) - d_CUd(j, k))
    @table(d_m, d_m)
    def zd_B(i: Nat, j: Nat) -> Real:
        return (real(1) if i == j else 0) - (sum(d_X(i, p) * zd_NX(j, p) for p in range(d_m + d_K))
            + sum(zd_CU(i, d_m0 + k) * zd_CU(j, d_m0 + k) for k in range(4 * s_count)) + sum(zd_De(i, k) * zd_De(j, k) for k in range(4 * s_count)))
    def zd_total(E: Real) -> Real:
        return E + (sum(((zd_B(i, j) + zd_B(j, i)) / 2 * posi(d_fw(i)) * posi(d_fw(j)) - (real(1) if i == j else 0)) ** 2 for i in range(d_m) for j in range(d_m))
            + sum(((zd_neg(c, i, j) + zd_neg(c, j, i)) / 2 * 10 * 10 - (real(1) if i == j else 0)) ** 2 for c in range(4) for i in range(s_count) for j in range(s_count)))
    return zd_total(E0)

assert show(d_all(0)) <= 1

@table(d_m, d_m)
def d_J(i: Nat, j: Nat) -> Real:
    return (0 if i < d_m0 else d_CUd(j, i - d_m0)) - d_X(j, i)

@table(d_m, d_m)
def d_H(i: Nat, k: Nat) -> Real:
    return sum(d_J(i, j) * d_J(k, j) for j in range(d_m)) - ((real(0) if i < d_m0 else 1.000001) if i == k else 0)

def b_dig(k: Nat, x: Nat) -> Nat:
    return b_key(k) // 64 % 8 if x == 0 else b_key(k) // 8 % 8 if x == 1 else b_key(k) % 8

@table(b_n(), b_n())
def b_S(k: Nat, l: Nat) -> Real:
    return prod(qm_overlap(b_sa(b_key(k) // 512), cX(b_sc(b_key(k) // 512), x), b_dig(k, x), b_sa(b_key(l) // 512), cX(b_sc(b_key(l) // 512), x), b_dig(l, x)) for x in range(3))

def t_T(i: Nat, j: Nat, k: Nat, l: Nat) -> Real: ...
def t_pi(k: Nat, p: Nat) -> Real: ...
def t_Rd(e: Nat) -> Real: ...
def t_l(i: Nat, k: Nat) -> Real: ...
def t_om(i: Nat, j: Nat) -> Real: ...
def t_par(i: Nat) -> Real: ...
def t_n(i: Nat, j: Nat, k: Nat) -> Nat: ...
def t_i(i: Nat, j: Nat, k: Nat, s: Nat) -> Nat: ...
def t_rn(i: Nat, j: Nat) -> Nat: ...
def t_ri(i: Nat, j: Nat, s: Nat) -> Nat: ...
def h_n() -> Nat: ...
def h_u(v: Nat, m: Nat, k: Nat) -> Real: ...
def h_g(v: Nat, m: Nat) -> Real: ...
def h_la(v: Nat, e: Nat) -> Real: ...

@table(b_n(), b_n())
def t_R(k: Nat, l: Nat) -> Real:
    return t_Rd(tr(k, l))

@table(b_n(), p_r)
def t_SC(k: Nat, p: Nat) -> Real:
    return sum(p_C(p, l) * b_S(k, l) for l in range(p_N))

@table(p_r, p_r)
def t_S(p: Nat, q: Nat) -> Real:
    return sum(p_C(p, k) * t_SC(k, q) for k in range(p_N))

@table(b_n(), p_r)
def t_Sbp(k: Nat, p: Nat) -> Real:
    return t_SC(k, p) - sum(t_pi(k, q) * t_S(q, p) for q in range(p_r))

@table(b_n(), b_n())
def t_Sb(k: Nat, l: Nat) -> Real:
    return b_S(k, l) - sum(t_pi(k, p) * t_SC(l, p) for p in range(p_r)) - sum(t_pi(l, p) * t_Sbp(k, p) for p in range(p_r))

@table(4, b_n(), b_n())
def h_G(v: Nat, k: Nat, l: Nat) -> Real:
    return sum(h_g(v, m) * (h_u(v, m, k) * h_u(v, m, l)) for m in range(h_n()))

def t_g(i: Nat, j: Nat, k: Nat, l: Nat) -> Real:
    return t_T(i, j, k, l) + t_T(j, i, l, k) + sum(h_la(v, tr(i, j)) * h_G(v, k, l) for v in range(4))

assert all(all(t_i(i, j, k, s) < b_n() for s in range(t_n(i, j, k))) and all((t_T(i, j, k, l) == 0 and t_T(j, i, l, k) == 0 and t_g(i, j, k, l) == 0)
    or sum(1 if t_i(i, j, k, s) == l else 0 for s in range(t_n(i, j, k))) == 1 for l in range(b_n())) for i in range(8) for j in range(8) for k in range(b_n()))
assert all(all(t_ri(i, j, s) < b_n() for s in range(t_rn(i, j))) and all((t_n(i, j, k) == 0 and t_n(j, i, k) == 0)
    or sum(1 if t_ri(i, j, s) == k else 0 for s in range(t_rn(i, j))) == 1 for k in range(b_n())) for i in range(8) for j in range(8))
assert psd(b_n(), lambda k, l: t_R(k, l))
assert psd(8, lambda i, j: (posi(t_par(4)) if i == j else 0) - t_S(i, j))
assert all(sum(1 / posi(t_om(i, j)) for i in range(8)) <= 1 for j in range(8))

@table(8, 8, p_r, b_n())
def t_U(i: Nat, j: Nat, p: Nat, k: Nat) -> Real:
    return sum(t_g(i, j, k, t_i(i, j, k, s)) * t_pi(t_i(i, j, k, s), p) for s in range(t_n(i, j, k)))

@table(8, 8, b_n(), b_n())
def t_TS(i: Nat, j: Nat, l: Nat, k: Nat) -> Real:
    return sum(t_T(i, j, k, t_i(i, j, k, s)) * t_Sb(t_i(i, j, k, s), l) for s in range(t_n(i, j, k)))

@table(8, 8, p_r, b_n())
def t_TP(i: Nat, j: Nat, p: Nat, k: Nat) -> Real:
    return 2 * sum(t_T(i, j, k, t_i(i, j, k, s)) * t_Sbp(t_i(i, j, k, s), p) for s in range(t_n(i, j, k))) + sum(t_U(i, j, q, k) * t_S(q, p) for q in range(p_r))

@table(8, 8, b_n(), b_n())
def t_RT(i: Nat, j: Nat, l: Nat, k: Nat) -> Real:
    return sum(t_T(i, j, t_i(j, i, l, s), l) * t_R(k, t_i(j, i, l, s)) for s in range(t_n(j, i, l)))

@table(8, 8, p_r, b_n())
def t_RU(i: Nat, j: Nat, p: Nat, k: Nat) -> Real:
    return sum(t_U(i, j, p, t_ri(i, j, s)) * t_R(k, t_ri(i, j, s)) for s in range(t_rn(i, j)))

@table(8, 8, 8, 8)
def t_E2(i: Nat, j: Nat, a: Nat, b: Nat) -> Real:
    return (sum(t_TS(i, j, l, t_ri(i, j, s)) * t_RT(a, b, l, t_ri(i, j, s)) for l in range(b_n()) for s in range(t_rn(i, j)))
        + sum(t_TP(i, j, p, t_ri(i, j, s)) * t_RU(a, b, p, t_ri(i, j, s)) for p in range(p_r) for s in range(t_rn(i, j))))

@table(8, 8, p_r, b_n())
def t_RW(i: Nat, j: Nat, p: Nat, k: Nat) -> Real:
    return sum(t_S(i, a) * sum(t_S(j, b) * (2 * t_RU(a, b, p, k) - t_RU(b, a, p, k)) for b in range(8)) for a in range(8))

@table(p_r, p_r)
def t_hP(p: Nat, q: Nat) -> Real:
    return sum(t_U(i, j, p, t_ri(i, j, s)) * t_RW(i, j, q, t_ri(i, j, s)) for i in range(8) for j in range(8) for s in range(t_rn(i, j)))

@table(b_n(), p_r)
def t_cp(l: Nat, q: Nat) -> Real:
    return sum(t_T(i, j, t_i(j, i, l, s), l) * t_RW(i, j, q, t_i(j, i, l, s)) for i in range(8) for j in range(8) for s in range(t_n(j, i, l)))

@table(8, 8)
def t_w(i: Nat, j: Nat) -> Real:
    return posi(t_om(i, j)) * t_S(i, i)

def t_TRT(i: Nat, j: Nat, a: Nat, b: Nat, l: Nat, m: Nat) -> Real:
    return sum(t_T(i, j, t_i(j, i, l, s), l) * t_RT(a, b, m, t_i(j, i, l, s)) for s in range(t_n(j, i, l)))

@table(b_n(), b_n())
def t_Co(l: Nat, m: Nat) -> Real:
    return sum(t_w(i, j) * (3 * t_TRT(i, j, i, j, l, m) - 4 * t_TRT(i, j, j, i, l, m) + 4 * t_TRT(j, i, j, i, l, m)) for j in range(8) for i in range(8))

@table(8, 8, p_r, b_n())
def t_Y(i: Nat, j: Nat, p: Nat, k: Nat) -> Real:
    return t_U(i, j, p, k) / 2 - t_U(j, i, p, k)

@table(8, 8, p_r, b_n())
def t_RY(i: Nat, j: Nat, p: Nat, k: Nat) -> Real:
    return t_RU(i, j, p, k) / 2 - t_RU(j, i, p, k)

@table(8, p_r, 8, p_r)
def t_Ct(i: Nat, p: Nat, a: Nat, q: Nat) -> Real:
    return sum(t_U(i, j, p, t_ri(i, j, s)) * t_RU(a, j, q, t_ri(i, j, s)) for j in range(8) for s in range(t_rn(i, j)))

@table(8, p_r, 8, p_r)
def t_Cs(i: Nat, p: Nat, a: Nat, q: Nat) -> Real:
    return sum(t_Y(i, j, p, t_ri(i, j, s)) * t_RY(a, j, q, t_ri(i, j, s)) for j in range(8) for s in range(t_rn(i, j)))

def t_Cv(i: Nat, p: Nat) -> Real:
    return sum(8 * t_l(j, k) * t_RY(i, j, p, k) for j in range(8) for k in range(b_n()))

t_Cc = sum(8 * t_l(j, k) * sum(8 * t_l(j, m) * t_R(k, m) for m in range(b_n())) for j in range(8) for k in range(b_n()))
t_k1 = posi(t_par(4)) * (1 + posi(t_par(5)))
t_k2 = posi(t_par(4)) * (1 + 1 / posi(t_par(5)))

@table(4, h_n(), 8)
def h_So(v: Nat, m: Nat, i: Nat) -> Real:
    return sum(h_u(v, m, k) * t_Sbp(k, i) for k in range(b_n()))

@table(4, h_n(), b_n())
def h_Sb(v: Nat, m: Nat, l: Nat) -> Real:
    return sum(h_u(v, m, k) * t_Sb(k, l) for k in range(b_n()))

@table(4, h_n(), h_n())
def h_S(v: Nat, m: Nat, k: Nat) -> Real:
    return sum(h_u(v, k, l) * h_Sb(v, m, l) for l in range(b_n()))

@table(4, h_n(), 8)
def h_q(v: Nat, m: Nat, i: Nat) -> Real:
    return h_g(v, m) * sum(h_la(v, tr(i, j)) * h_So(v, m, j) for j in range(8))

@table(4, h_n(), h_n())
def h_M(v: Nat, m: Nat, k: Nat) -> Real:
    return ((sum(h_g(v, a) ** 2 for a in range(h_n())) if m == k else 0) - 2 * h_g(v, m) * h_g(v, k)) * h_S(v, m, k) / (2 * posi(t_par(v)))

@table(4, h_n(), b_n())
def h_Mu(v: Nat, m: Nat, l: Nat) -> Real:
    return sum(h_M(v, m, k) * h_u(v, k, l) for k in range(h_n()))

def h_Co(k: Nat, l: Nat) -> Real:
    return sum(h_u(v, m, k) * h_Mu(v, m, l) for v in range(4) for m in range(h_n()))

def h_cp(k: Nat, i: Nat) -> Real:
    return sum(h_u(v, m, k) * h_q(v, m, i) for v in range(4) for m in range(h_n()))

h_c = sum(2 * sum(h_q(v, m, i) * h_So(v, m, i) for m in range(h_n()) for i in range(8))
    + sum(h_g(v, m) * h_g(v, k) * h_S(v, m, k) ** 2 for m in range(h_n()) for k in range(h_n())) / posi(t_par(v)) for v in range(4))

def h_Q(i: Nat, j: Nat, k: Nat, l: Nat) -> Real:
    return sum(posi(t_par(v)) / 2 * (h_la(v, tr(i, j)) * h_la(v, tr(k, l))) for v in range(4))

def t_La(i: Nat, j: Nat, p: Nat, q: Nat) -> Real: ...

def t_Lam(i: Nat, j: Nat, p: Nat, q: Nat) -> Real:
    return t_La(i, j, p, q) + t_La(j, i, q, p)

@table(8, 8, p_r, p_r)
def t_Om(i: Nat, j: Nat, p: Nat, q: Nat) -> Real:
    return sum(t_U(i, j, q, t_ri(i, j, s)) * t_pi(t_ri(i, j, s), p) for s in range(t_rn(i, j))) + t_Lam(i, j, p, q)

# The sums of squares. Family 0 is singlet particle-hole, 1 triplet, 2 and 3 two holes.
def c_lo(f: Nat, b: Nat, i: Nat, v: Nat) -> Nat: ...
def c_hi(f: Nat, b: Nat, i: Nat, v: Nat) -> Nat: ...
def c_rank(f: Nat) -> Nat: ...
def c_sz() -> Nat: ...
def c_blk(f: Nat, a: Nat) -> Nat: ...
def c_pl(f: Nat, a: Nat) -> Nat: ...
def c_sc(f: Nat, a: Nat) -> Real: ...

@table(8, c_sz(), c_rank(4))
def c_L(g: Nat, i: Nat, v: Nat) -> Nat:
    return c_lo(g // 2, g % 2, i, v) + 256 * c_hi(g // 2, g % 2, i, v)

@table(4, 2, c_sz())
def c_row(f: Nat, b: Nat, i: Nat) -> Real:
    return 32896 * real(sum(c_L(2 * f + b, i, v) for v in range(c_rank(f)))) - 541073408 * real(c_rank(f))

@table(4, 2, c_sz(), c_sz())
def c_G(f: Nat, b: Nat, i: Nat, j: Nat) -> Nat:
    g = 2 * f + b
    return sum(c_L(g, i, v) * c_L(g, j, v) for v in range(c_rank(f))) if j <= i else 0

def cert(f: Nat, a: Nat, c: Nat) -> Real:
    b = c_blk(f, a) % 2
    return (c_sc(f, a) * c_sc(f, c) * (real(c_G(f, b, max(c_pl(f, a), c_pl(f, c)), min(c_pl(f, a), c_pl(f, c))))
        - c_row(f, b, c_pl(f, a)) - c_row(f, b, c_pl(f, c))) if c_blk(f, c) % 2 == b else 0)

@table(p_r, p_r, 16)
def x_A(p: Nat, q: Nat, m: Nat) -> Real:
    return d_A(m // 4, m % 4, p, q)

def x_AA(p: Nat, q: Nat, s: Nat, t: Nat) -> Real:
    return sum(x_A(p, q, m) * x_A(s, t, m) for m in range(16))

def x_S(p: Nat, q: Nat, s: Nat, t: Nat) -> Real:
    return cert(0, p * p_r + q, s * p_r + t) + (2 * t_k1 * t_Cs(p, q, s, t) if p < 8 and s < 8 else 0) + 0.5 * x_AA(p, q, s, t)

def x_T(p: Nat, q: Nat, s: Nat, t: Nat) -> Real:
    return cert(1, p * p_r + q, s * p_r + t) + (0.5 * t_k1 * t_Ct(p, q, s, t) if p < 8 and s < 8 else 0)

def x_Q(p: Nat, q: Nat, s: Nat, t: Nat) -> Real:
    return cert(2, p * p_r + q, s * p_r + t) + cert(3, p * p_r + q, s * p_r + t) + (h_Q(p, q, s, t) if p < 8 and q < 8 and s < 8 and t < 8 else 0)

def x_X(a: Nat, b: Nat, c: Nat, d: Nat) -> Real:
    return 2 * (x_S(c, a, b, d) - (2 * x_T(d, a, b, c) + x_T(c, a, b, d)) + x_Q(a, b, c, d)
        + (t_E2(a, b, c, d) if a < 8 and b < 8 and c < 8 and d < 8 else 0) - (t_Om(a, b, c, d) if a < 8 and b < 8 else 0))

# Bazley's projection, for symmetric (s = 0) and antisymmetric (s = 1) pair functions.
def z_n(s: Nat, a: Nat) -> Nat: ...
def z_e(s: Nat, a: Nat, t: Nat) -> Nat: ...
def z_max(i: Nat) -> Nat: ...
def z_par(i: Nat) -> Real: ...
def z_blk(I: Nat) -> Nat: ...
def z_pl(I: Nat) -> Nat: ...
def z_sz(b: Nat) -> Nat: ...
def z_ix(b: Nat, i: Nat) -> Nat: ...
def z_dd(s: Nat, I: Nat) -> Real: ...

@table(2)
def z_sg(s: Nat) -> Real:
    return 1 if s == 0 else -1

def z_Ga(s: Nat, a: Nat, e: Nat) -> Real:
    return tW(e) * (t_g(tA(a), tB(a), tA(e), tB(e)) + z_sg(s) * t_g(tA(a), tB(a), tB(e), tA(e)))

assert all(all(z_e(s, a, t) < tri(b_n()) for t in range(z_n(s, a))) and all(z_Ga(s, a, e) == 0
    or sum(1 if z_e(s, a, t) == e else 0 for t in range(z_n(s, a))) == 1 for e in range(tri(b_n()))) for s in range(2) for a in range(36))

@table(2, 36, z_max(0))
def z_v(s: Nat, a: Nat, t: Nat) -> Real:
    return z_Ga(s, a, z_e(s, a, t)) / 2

@table(tri(b_n()), b_em())
def b_EE(e: Nat, s: Nat) -> Real:
    return b_E3(e, b_ec(e, s) // 256, b_ec(e, s) // 16 % 16, b_ec(e, s) % 16)

@table(tri(b_n()), b_em())
def b_ES(e: Nat, s: Nat) -> Real:
    return (-1) ** (b_ec(e, s) // 256 + b_ec(e, s) // 16 % 16 + b_ec(e, s) % 16) * b_EE(e, s)

@table(b_RG, 3)
def b_qX(q: Nat, k: Nat) -> Real:
    return dX(b_sc(tA(tB(q))), b_sc(tA(tA(q))), k) + b_pu(tA(q), k) - b_pu(tB(q), k)

@table(b_RG, gN(2))
def b_qr(q: Nat, j: Nat) -> Real:
    return convA(convA(b_pp(tA(q)), b_pp(tB(q))), gA(2, j))

@table(b_RG, gN(2))
def b_qc(q: Nat, j: Nat) -> Real:
    return (gC(2, j) * convC(b_pp(tA(q)), b_pp(tB(q))) * convC(convA(b_pp(tA(q)), b_pp(tB(q))), gA(2, j))
        * exp(-b_qr(q, j) * (b_qX(q, 0) ** 2 + b_qX(q, 1) ** 2 + b_qX(q, 2) ** 2)))

@table(b_RG, 4 * b_SL() - 3)
def b_qF(q: Nat, n: Nat) -> Real:
    return sum(b_qc(q, j) * (-2 * b_qr(q, j)) ** n for j in range(gN(2))) if n < b_need(q) else 0

def b_RR(q: Nat, h: Nat) -> Real:
    t = hT(h)
    u = hU(h)
    v = hV(h)
    return sum(hK(t, a) * b_qX(q, 0) ** (t - 2 * a) * sum(hK(u, b) * b_qX(q, 1) ** (u - 2 * b) * sum(
        hK(v, c) * b_qX(q, 2) ** (v - 2 * c) * b_qF(q, t - a + (u - b) + (v - c))
        for c in range(v // 2 + 1)) for b in range(u // 2 + 1)) for a in range(t // 2 + 1))

@table(b_RO(b_RG))
def b_RT(i: Nat) -> Real:
    q = b_RS(20, 0, b_RG, i)
    return b_RR(q, i - b_RO(q))

def b_R(q: Nat, h: Nat) -> Real:
    return b_RT(b_RO(q) + h) if q < b_RG and h < b_RC(q) else b_RR(q, h)

def b_in(o: Nat, c: Nat, f: Nat) -> Real:
    return sum(b_ES(f, s) * b_RT(o + hpos(c // 256 + b_ec(f, s) // 256, c // 16 % 16 + b_ec(f, s) // 16 % 16, c % 16 + b_ec(f, s) % 16)) for s in range(b_en(f)))

def b_slow(q: Nat, c: Nat, f: Nat) -> Real:
    return sum(b_ES(f, s) * sum(b_qc(q, j) * (qm_gauss_derivative(c // 256 + b_ec(f, s) // 256, b_qr(q, j), b_qX(q, 0))
        * qm_gauss_derivative(c // 16 % 16 + b_ec(f, s) // 16 % 16, b_qr(q, j), b_qX(q, 1))
        * qm_gauss_derivative(c % 16 + b_ec(f, s) % 16, b_qr(q, j), b_qX(q, 2))) for j in range(gN(2))) for s in range(b_en(f)))

def b_ord(e: Nat, f: Nat) -> Real:
    q = tri(b_eG(e)) + b_eG(f)
    return (sum(b_EE(e, s) * b_in(b_RO(q), b_ec(e, s), f) for s in range(b_en(e))) if q < b_RG and b_eD(e) + b_eD(f) < b_need(q)
        else sum(b_EE(e, s) * b_slow(q, b_ec(e, s), f) for s in range(b_en(e))))

def b_dir(e: Nat, f: Nat) -> Real:
    return b_ord(e, f) if b_eG(f) <= b_eG(e) else b_ord(f, e)

@table(b_m, b_m // 2 + 1)
def b_fold(e: Nat, d: Nat) -> Real:
    return b_dir(e, e + d if e + d < b_m else e + d - b_m)

def b_eri(e: Nat, f: Nat) -> Real:
    a = min(e, f)
    b = max(e, f)
    return (b_fold(a, b - a) if b - a <= b_m // 2 else b_fold(b, a + b_m - b)) if b < b_m else b_dir(e, f)

def q_aR(e: Nat, h: Nat) -> Real:
    p = h % q_r
    m = h // q_r
    K = tA(e)
    return sum((q_c(p, s) if max(m, q_i(p, s)) < K else q_h(p, s)) * b_eri(e, tr(m, q_i(p, s))) for s in range(q_U(p, K)))

@table(q_aO(q_aG))
def q_aT(i: Nat) -> Real:
    q = q_aS(20, 0, q_aG, i)
    return q_aR(q, i - q_aO(q))

def q_a(q: Nat, h: Nat) -> Real:
    return q_aT(q_aO(q) + h) if q < q_aG and h < q_aC(q) else q_aR(q, h)

@table(tri(q_N), tri(q_r))
def q_B(e: Nat, I: Nat) -> Real:
    return sum(q_c(tA(I), s) * q_a(e, q_i(tA(I), s) * q_r + tB(I)) for s in range(q_U(tA(I), tA(e))))

@table(tri(q_r), q_N, q_r)
def q_D(I: Nat, k: Nat, p: Nat) -> Real:
    return sum(q_c(p, s) * q_B(tr(k, q_i(p, s)), I) for s in range(q_n(p)))

@table(tri(q_r), tri(q_r))
def q_F(I: Nat, J: Nat) -> Real:
    return sum(q_c(tA(J), s) * q_D(I, q_i(tA(J), s), tB(J)) for s in range(q_n(tA(J))))

def q_M(I: Nat, J: Nat) -> Real:
    return q_F(I, J) + q_F(J, I)

def y_aR(e: Nat, h: Nat) -> Real:
    p = h % y_r
    m = h // y_r
    K = tA(e)
    return sum((y_c(p, s) if max(m, y_i(p, s)) < K else y_h(p, s)) * q_M(e, tr(m, y_i(p, s))) for s in range(y_U(p, K)))

@table(y_aO(y_aG))
def y_aT(i: Nat) -> Real:
    q = y_aS(20, 0, y_aG, i)
    return y_aR(q, i - y_aO(q))

def y_a(q: Nat, h: Nat) -> Real:
    return y_aT(y_aO(q) + h) if q < y_aG and h < y_aC(q) else y_aR(q, h)

@table(tri(y_N), tri(y_r))
def y_B(e: Nat, I: Nat) -> Real:
    return sum(y_c(tA(I), s) * y_a(e, y_i(tA(I), s) * y_r + tB(I)) for s in range(y_U(tA(I), tA(e))))

@table(tri(y_r), y_N, y_r)
def y_D(I: Nat, k: Nat, p: Nat) -> Real:
    return sum(y_c(p, s) * y_B(tr(k, y_i(p, s)), I) for s in range(y_n(p)))

@table(tri(y_r), tri(y_r))
def y_F(I: Nat, J: Nat) -> Real:
    return sum(y_c(tA(J), s) * y_D(I, y_i(tA(J), s), tB(J)) for s in range(y_n(tA(J))))

def y_M(I: Nat, J: Nat) -> Real:
    return y_F(I, J) + y_F(J, I)

def z_raw(s: Nat, a: Nat, k: Nat, l: Nat) -> Real:
    return sum(z_v(s, a, t) * (b_eri(tr(tA(z_e(s, a, t)), k), tr(tB(z_e(s, a, t)), l))
        + z_sg(s) * b_eri(tr(tA(z_e(s, a, t)), l), tr(tB(z_e(s, a, t)), k))) for t in range(z_n(s, a)))

@table(2, 36, tri(p_N))
def z_tab(s: Nat, a: Nat, e: Nat) -> Real:
    return z_raw(s, a, tA(e), tB(e))

def z_MG(s: Nat, a: Nat, k: Nat, l: Nat) -> Real:
    return (z_tab(s, a, tri(k) + l) if l <= k else z_sg(s) * z_tab(s, a, tri(l) + k)) if max(k, l) < p_N else z_raw(s, a, k, l)

@table(2, 36, p_N, p_r)
def z_B(s: Nat, a: Nat, k: Nat, p: Nat) -> Real:
    return sum(p_c(p, t) * z_MG(s, a, k, p_i(p, t)) for t in range(p_n(p)))

@table(2, 36, tri(p_r))
def z_N(s: Nat, a: Nat, I: Nat) -> Real:
    return sum(p_c(tA(I), t) * z_B(s, a, p_i(tA(I), t), tB(I)) for t in range(p_n(tA(I))))

@table(2, tri(p_r), tri(p_r))
def z_MP(s: Nat, I: Nat, J: Nat) -> Real:
    return (y_M(tr(tA(I), tA(J)), tr(tB(I), tB(J))) + z_sg(s) * y_M(tr(tA(I), tB(J)), tr(tB(I), tA(J)))) / 2

@table(2, 36, tri(p_r))
def z_La(s: Nat, a: Nat, I: Nat) -> Real:
    return tW(I) * (t_Lam(tA(a), tB(a), tA(I), tB(I)) + z_sg(s) * t_Lam(tA(a), tB(a), tB(I), tA(I)))

@table(2, tri(p_r), 36)
def z_NN(s: Nat, I: Nat, a: Nat) -> Real:
    return z_N(s, a, I) + sum(z_La(s, a, J) * z_MP(s, I, J) for J in range(tri(p_r)))

@table(2, 36, 36)
def z_K1(s: Nat, a: Nat, b: Nat) -> Real:
    return (sum(2 * z_v(s, b, t) * z_MG(s, a, tA(z_e(s, b, t)), tB(z_e(s, b, t))) for t in range(z_n(s, b)))
        + sum(z_La(s, b, I) * z_NN(s, I, a) for I in range(tri(p_r))) + sum(z_La(s, a, I) * z_N(s, b, I) for I in range(tri(p_r))) if b <= a else 0)

def z_K(s: Nat, a: Nat, b: Nat) -> Real:
    return 2 * tW(a) * (2 * tW(b)) * z_K1(s, max(a, b), min(a, b)) + (z_par(0) if a == b else 0)

def z_Xs(s: Nat, I: Nat, J: Nat) -> Real:
    return tW(I) * (tW(J) * (x_X(tA(I), tB(I), tA(J), tB(J)) + z_sg(s) * x_X(tA(I), tB(I), tB(J), tA(J)))
        + z_sg(s) * (tW(J) * (x_X(tB(I), tA(I), tA(J), tB(J)) + z_sg(s) * x_X(tB(I), tA(I), tB(J), tA(J)))))

@table(2, tri(p_r), tri(p_r))
def z_XK(s: Nat, I: Nat, J: Nat) -> Real:
    return z_Xs(s, I, J) + (z_K(s, I, J) if I < 36 and J < 36 else 0)

# Integer matrices above these, whose products are exact and fast.
def bisect(k: Nat, a: Nat, h: Nat, x: Real) -> Nat:
    return a if k == 0 else bisect(k - 1, a if x < a + h else a + h, h // 2, x)

z_o = z_max(2)

@table(2, tri(p_r))
def z_d(s: Nat, I: Nat) -> Real:
    return posi(z_dd(s, I))

@table(4, z_max(1), z_max(1))
def z_M0(g: Nat, i: Nat, j: Nat) -> Nat:
    I = z_ix(g % 2, i)
    J = z_ix(g % 2, j)
    return bisect(25, 0, 16777216, z_MP(g // 2, I, J) / (z_d(g // 2, I) * z_d(g // 2, J)) + z_o + 0.5 + (z_par(1) if i == j else 0)) if j <= i else 0

@table(4, z_max(1), z_max(1))
def z_Mi(g: Nat, i: Nat, j: Nat) -> Nat:
    return z_M0(g, max(i, j), min(i, j))

@table(4, z_max(1), z_max(1))
def z_Xi(g: Nat, j: Nat, i: Nat) -> Nat:
    I = z_ix(g % 2, i)
    J = z_ix(g % 2, j)
    return bisect(25, 0, 16777216, (z_XK(g // 2, I, J) + z_XK(g // 2, J, I)) / 2 * z_d(g // 2, I) * z_d(g // 2, J) / z_par(3) + z_o + 0.5 + (z_par(2) if i == j else 0))

@table(4, z_max(1), z_max(1))
def z_P(g: Nat, i: Nat, k: Nat) -> Nat:
    return sum(z_Mi(g, i, j) * z_Xi(g, k, j) for j in range(z_sz(g % 2)))

@table(4, z_max(1))
def z_rM(g: Nat, i: Nat) -> Real:
    return sum(real(z_Mi(g, i, j)) - z_o for j in range(z_sz(g % 2)))

@table(4, z_max(1))
def z_rX(g: Nat, k: Nat) -> Real:
    return sum(real(z_Xi(g, k, j)) for j in range(z_sz(g % 2)))

@table(4, z_max(1))
def z_rP(g: Nat, i: Nat) -> Real:
    return sum(real(z_P(g, i, k)) for k in range(z_sz(g % 2)))

@table(4, z_max(1))
def z_rXM(g: Nat, j: Nat) -> Real:
    return sum(z_rX(g, k) * (real(z_Mi(g, j, k)) - z_o) for k in range(z_sz(g % 2)))

def z_MXM(g: Nat, i: Nat, j: Nat) -> Real:
    return (536870912 * real(sum(z_P(g, i, k) // 536870912 * z_Mi(g, j, k) for k in range(z_sz(g % 2))))
        + real(sum(z_P(g, i, k) % 536870912 * z_Mi(g, j, k) for k in range(z_sz(g % 2))))
        - z_o * z_rP(g, i) - z_o * z_rXM(g, j) - z_o * z_rM(g, i) * z_rM(g, j))

def z_Mr(g: Nat, i: Nat, j: Nat) -> Real:
    return real(z_Mi(g, i, j)) - z_o

def z_Xr(g: Nat, i: Nat, j: Nat) -> Real:
    return z_par(3) * (real(z_Xi(g, j, i)) - z_o)

def z_Mt(s: Nat, I: Nat, J: Nat) -> Real:
    return z_d(s, I) * z_Mr(2 * s + z_blk(I), z_pl(I), z_pl(J)) * z_d(s, J) if z_blk(I) == z_blk(J) else 0

def z_Xt(s: Nat, I: Nat, J: Nat) -> Real:
    return 1 / z_d(s, I) * z_Xr(2 * s + z_blk(I), z_pl(I), z_pl(J)) * (1 / z_d(s, J)) if z_blk(I) == z_blk(J) else 0

assert (all(z_blk(I) < 2 and z_pl(I) < z_sz(z_blk(I)) and z_ix(z_blk(I), z_pl(I)) == I for I in range(tri(p_r)))
    and all(z_ix(b, i) < tri(p_r) and z_blk(z_ix(b, i)) == b and z_pl(z_ix(b, i)) == i for b in range(2) for i in range(z_sz(b))))
assert all(psd(tri(p_r) + 36, lambda i, j: (z_Mt(s, i, j) - z_MP(s, i, j) if j < tri(p_r) else 2 * tW(j - tri(p_r)) * z_NN(s, i, j - tri(p_r))) if i < tri(p_r)
    else (2 * tW(i - tri(p_r)) * z_NN(s, j, i - tri(p_r)) if j < tri(p_r) else (z_par(0) if i - tri(p_r) == j - tri(p_r) else 0))) for s in range(2))
assert all(psd(tri(p_r), lambda i, j: z_Xt(s, i, j) - z_XK(s, i, j)) for s in range(2))
assert all(psd(z_sz(g % 2), lambda i, j: z_Mr(g, i, j) - z_par(3) * z_MXM(g, i, j))
    and psd(z_sz(g % 2), lambda i, j: z_Mr(g, i, j) - (real(1) if i == j else 0)) for g in range(4))

o_c = sum(17 * gC(1, j) / 2 + sum(cZ(c) * r_c(4, j) * (cZ(d) * gC(4, j) * (convC(posi(r_a(4, j)), gA(4, j)) * exp(-convA(posi(r_a(4, j)), gA(4, j)) * dSq(c, d))))
    for c in range(4) for d in range(4)) / 2 for j in range(2))
assert all(0 <= gC(1, j) for j in range(2))

def l_B(v: Nat, p: Nat) -> Real: ...

@table(p_r, p_r)
def l_hS(q: Nat, t: Nat) -> Real:
    return sum(x_S(p, q, s, t) * t_S(p, s) for p in range(p_r) for s in range(p_r))

@table(p_r, p_r)
def l_hT(q: Nat, t: Nat) -> Real:
    return sum(x_T(p, q, s, t) * t_S(p, s) for p in range(p_r) for s in range(p_r))

@table(p_r, p_r)
def l_hQ(q: Nat, t: Nat) -> Real:
    return sum((2 * x_Q(p, q, s, t) + 2 * x_Q(q, p, t, s) - x_Q(p, q, t, s) - x_Q(q, p, s, t)) * t_S(p, s) for p in range(p_r) for s in range(p_r))

def l_BB(p: Nat, q: Nat) -> Real:
    return sum(l_B(v, p) * l_B(v, q) for v in range(p_r))

@table(p_r, p_r)
def l_h(p: Nat, q: Nat) -> Real:
    return (t_hP(p, q) - 4 * t_k1 * (t_Cv(p, q) if p < 8 else 0) - l_hS(p, q) - 3 * l_hT(p, q) + l_hQ(p, q)
        - 2 * cert(0, p_r * p_r, p * p_r + q) + l_BB(p, q))

@table(b_n(), p_r)
def l_cp(k: Nat, p: Nat) -> Real:
    return 2 * t_cp(k, p) + (16 * t_l(p, k) + 2 * h_cp(k, p) if p < 8 else 0)

@table(b_n(), b_n())
def l_Co(k: Nat, l: Nat) -> Real:
    return t_k2 * t_Co(k, l) + h_Co(k, l)

@table(b_n(), d_m)
def l_Bp(k: Nat, i: Nat) -> Real:
    return (real(1) if k == i else 0) - sum(t_pi(k, p) * p_C(p, i) for p in range(p_r))

@table(d_m, p_r)
def l_Z1(i: Nat, q: Nat) -> Real:
    return (real(1) if b_n() + q == i else 0) + sum(l_h(p, q) * p_C(p, i) for p in range(p_r)) + sum(l_cp(k, q) * l_Bp(k, i) for k in range(b_n()))

@table(d_m, b_n())
def l_Z2(i: Nat, l: Nat) -> Real:
    return sum(l_Co(k, l) * l_Bp(k, i) for k in range(b_n()))

def l_Om(i: Nat, j: Nat) -> Real:
    return d_H(i, j) + sum(l_Z1(i, q) * p_C(q, j) for q in range(p_r)) - sum(l_Z2(i, l) * l_Bp(l, j) for l in range(b_n()))

l_E = show(eNN - o_c - 136 * r_c0 - 17 * (17 * r_cV + r_e + r_de) - h_c - 2 * t_k1 * t_Cc - cert(0, p_r * p_r, p_r * p_r)
    - sum(l_hQ(p, q) * t_S(p, q) for p in range(p_r) for q in range(p_r)) - 2 * sum(l_BB(p, q) * t_S(p, q) for p in range(p_r) for q in range(p_r)))
assert psd(d_m + b_n(), lambda i, j: (l_Om(i, j) if j < d_m else 0) if i < d_m else (2 * l_Bp(i - d_m, j) if j < d_m else t_R(i - d_m, j - d_m)))

assert -79.4032 <= l_E and u_En < -78.1261
```

## Proof

Comments that start with `-->` or `/->` are Lean's own output: what is new in the first goal and its hypotheses before the next tactic, apart from very long entries. In them, … is a subterm that hasn't changed since that goal or hypothesis was last shown.

```lean
-- Left out here: 1306 repetitive declarations (Config, unit, unitOf, …, add_spins).
section
noncomputable section
namespace S
open QM Finset Numerics
section perm
variable {M : Type*} [AddCommMonoid M] {a b c d e f : Finset ℕ}
theorem pull1 {F G : ℕ → M} (h : ∀ i ∈ a, F i = G i) : ∑ i ∈ a, F i = ∑ i ∈ a, G i := sum_congr rfl h
theorem pull2 {F : ℕ → M} {G : ℕ → ℕ → M} (h : ∀ i ∈ a, F i = ∑ j ∈ b, G j i) :
    ∑ i ∈ a, F i = ∑ j ∈ b, ∑ i ∈ a, G j i := (pull1 h).trans sum_comm
theorem pull3 {F : ℕ → M} {G : ℕ → ℕ → ℕ → M} (h : ∀ i ∈ a, F i = ∑ j ∈ b, ∑ k ∈ c, G j k i) :
    ∑ i ∈ a, F i = ∑ j ∈ b, ∑ k ∈ c, ∑ i ∈ a, G j k i := (pull2 h).trans (pull1 fun _ _ => sum_comm)
theorem pull4 {F : ℕ → M} {G : ℕ → ℕ → ℕ → ℕ → M} (h : ∀ i ∈ a, F i = ∑ j ∈ b, ∑ k ∈ c, ∑ l ∈ d, G j k l i) :
    ∑ i ∈ a, F i = ∑ j ∈ b, ∑ k ∈ c, ∑ l ∈ d, ∑ i ∈ a, G j k l i :=
  (pull2 h).trans (pull1 fun _ _ => pull3 fun _ _ => rfl)
theorem pull5 {F : ℕ → M} {G : ℕ → ℕ → ℕ → ℕ → ℕ → M}
    (h : ∀ i ∈ a, F i = ∑ j ∈ b, ∑ k ∈ c, ∑ l ∈ d, ∑ m ∈ e, G j k l m i) :
    ∑ i ∈ a, F i = ∑ j ∈ b, ∑ k ∈ c, ∑ l ∈ d, ∑ m ∈ e, ∑ i ∈ a, G j k l m i :=
  (pull2 h).trans (pull1 fun _ _ => pull4 fun _ _ => rfl)
theorem pull6 {F : ℕ → M} {G : ℕ → ℕ → ℕ → ℕ → ℕ → ℕ → M}
    (h : ∀ i ∈ a, F i = ∑ j ∈ b, ∑ k ∈ c, ∑ l ∈ d, ∑ m ∈ e, ∑ n ∈ f, G j k l m n i) :
    ∑ i ∈ a, F i = ∑ j ∈ b, ∑ k ∈ c, ∑ l ∈ d, ∑ m ∈ e, ∑ n ∈ f, ∑ i ∈ a, G j k l m n i :=
  (pull2 h).trans (pull1 fun _ _ => pull5 fun _ _ => rfl)
end perm

theorem smul_cg {M : Type*} [SMul ℝ M] {a b : ℝ} {v : M} (h : a = b) : a • v = b • v := h ▸ rfl
syntax "sum_perm" : tactic
macro_rules | `(tactic| sum_perm) => `(tactic| first
  | ((with_reducible_and_instances apply pull1); intro _ _; sum_perm)
  | ((with_reducible_and_instances apply pull2); intro _ _; sum_perm)
  | ((with_reducible_and_instances apply pull3); intro _ _; sum_perm)
  | ((with_reducible_and_instances apply pull4); intro _ _; sum_perm)
  | ((with_reducible_and_instances apply pull5); intro _ _; sum_perm)
  | ((with_reducible_and_instances apply pull6); intro _ _; sum_perm)
  | with_reducible rfl
  | ring1
  | ((with_reducible_and_instances apply smul_cg); ring1)
  | fail "sum_perm failed")
macro "sum_ring" : tactic => `(tactic|
  ((try simp only [Finset.mul_sum, Finset.sum_mul, Finset.sum_div, Finset.smul_sum, Finset.sum_smul, smul_smul]) <;> sum_perm))

theorem tri_succ (a : ℕ) : tri (a + 1) = tri a + (a + 1) := by
  unfold tri
  rw [show (a + 1) * (a + 1 + 1) = a * (a + 1) + 2 * (a + 1) by ring]; omega
theorem tri_mono : StrictMono tri := strictMono_nat_of_lt_succ fun a => by rw [tri_succ]; omega
theorem tet_succ (a : ℕ) : tet (a + 1) = tet a + tri (a + 1) := by rw [tet]; /-> ⊢ (if a + 1 = 0 then 0 else tet (a + 1 - 1) + tri (a + 1)) = tet a + tri (a + 1) -/ simp
theorem tet_mono : StrictMono tet := strictMono_nat_of_lt_succ fun a => by rw [tet_succ, tri_succ]; /-> ⊢ tet a < tet a + (tri a + (a + 1)) -/ omega

theorem inv_rec {f g : ℕ → ℕ} (hf : StrictMono f) (h0 : f 0 = 0)
    (hg : ∀ q, g q = if q = 0 then 0 else if q = f (g (q - 1) + 1) then g (q - 1) + 1 else g (q - 1))
    {a q : ℕ} (h1 : f a ≤ q) (h2 : q < f (a + 1)) : g q = a := by
  have : ∀ q, f (g q) ≤ q ∧ q < f (g q + 1) := by
    intro q
    --> h1 : f a ≤ q✝;  h2 : q✝ < f (a + 1)
    induction q with
    --> h1 : f a ≤ q;  h2 : q < f (a + 1)  ⊢ f (g 0) ≤ 0 ∧ 0 < f (g 0 + 1)
    | zero => rw [hg]; have := hf Nat.zero_lt_one; simp; /-> this : f 0 < f 1  ⊢ f 0 = 0 ∧ 0 < f 1 -/ omega
    | succ q ih =>
      --> ih : f (g q) ≤ q ∧ q < f (g q + 1)  ⊢ f (g (q + 1)) ≤ q + 1 ∧ q + 1 < f (g (q + 1) + 1)
      rw [hg]; have := hf (Nat.lt_add_one (g q + 1))
      --> this : f (g q + 1) < f (g q + 1 + 1)
      --> ⊢ f (if q + 1 = 0 then 0 else if q + 1 = f (g (q + 1 - 1) + 1) then g (q + 1 - 1) + 1 else g (q + 1 - 1)) ≤ q + 1 ∧ q + 1 < f ((if q + 1 = 0 then 0 else if q + 1 = f (g (q + 1 - 1) + 1) then g (q + 1 - 1) + 1 else g (q + 1 - 1)) + 1)
      simp only [Nat.add_sub_cancel, Nat.add_one_ne_zero, if_false]; /-> ⊢ f (if q + 1 = f (g q + 1) then g q + 1 else g q) ≤ q + 1 ∧ q + 1 < f ((if q + 1 = f (g q + 1) then g q + 1 else g q) + 1) -/ split_ifs <;> omega
  have x := hf.lt_iff_lt.1 ((this q).1.trans_lt h2)
  --> x : g q < a + 1
  have y := hf.lt_iff_lt.1 (h1.trans_lt (this q).2)
  --> y : a < g q + 1
  omega

theorem tA_tri {a b : ℕ} (h : b ≤ a) : tA (tri a + b) = a :=
  inv_rec tri_mono rfl (fun q => by rw [tA]) (by omega) (by rw [tri_succ]; /-> ⊢ tri a + b < tri a + (a + 1) -/ omega)
theorem tB_tri {a b : ℕ} (h : b ≤ a) : tB (tri a + b) = b := by rw [tB, tA_tri h]; /-> ⊢ tri a + b - tri a = b -/ omega
theorem tr_comm (a b : ℕ) : tr a b = tr b a := by unfold tr; grind
theorem tr_cases (a b : ℕ) : tA (tr a b) = a ∧ tB (tr a b) = b ∨ tA (tr a b) = b ∧ tB (tr a b) = a := by
  unfold tr; split_ifs with h
  --> h : b ≤ a  ⊢ tA (tri a + b) = a ∧ tB (tri a + b) = b ∨ tA (tri a + b) = b ∧ tB (tri a + b) = a
  · exact .inl ⟨tA_tri h, tB_tri h⟩
  --> h : ¬b ≤ a  ⊢ tA (tri b + a) = a ∧ tB (tri b + a) = b ∨ tA (tri b + a) = b ∧ tB (tri b + a) = a
  · exact .inr ⟨tA_tri (by omega), tB_tri (by omega)⟩
theorem tA_tr (a b : ℕ) : tA (tr a b) = max a b := by
  unfold tr; /-> ⊢ tA (if b ≤ a then tri a + b else tri b + a) = max a b -/ split_ifs with h <;> rw [tA_tri (by omega)] <;> omega
theorem tri_lt {a b n : ℕ} (h : b ≤ a) (ha : a < n) : tri a + b < tri n := by
  have := tri_mono.monotone (Nat.succ_le_of_lt ha); rw [tri_succ] at this; omega
theorem tri_surj {n q : ℕ} (h : q < tri n) : tA q < n ∧ tB q < n := by
  induction n with
  --> h : q < tri 0  ⊢ tA q < 0 ∧ tB q < 0
  | zero => simp [tri] at h
  | succ n ih =>
    --> ih : q < tri n → tA q < n ∧ tB q < n;  h : q < tri (n + 1)  ⊢ tA q < n + 1 ∧ tB q < n + 1
    by_cases h' : q < tri n
    --> h' : q < tri n
    · have := ih h'; /-> this : tA q < n ∧ tB q < n -/ omega
    --> h' : ¬q < tri n
    · obtain ⟨b, rfl⟩ := Nat.exists_eq_add_of_le (not_lt.1 h')
      --> b : ℕ;  ih : tri n + b < tri n → tA (tri n + b) < n ∧ tB (tri n + b) < n;  h : tri n + b < tri (n + 1)
      --> h' : ¬tri n + b < tri n  ⊢ tA (tri n + b) < n + 1 ∧ tB (tri n + b) < n + 1
      rw [tri_succ] at h; rw [tA_tri (by omega), tB_tri (by omega)]; /-> h : tri n + b < tri n + (n + 1)  ⊢ n < n + 1 ∧ b < n + 1 -/ omega
theorem hpos_lt {t u v n : ℕ} (h : t + u + v < n) : hpos t u v < tet n := by
  have := tet_mono.monotone (Nat.succ_le_of_lt h); rw [tet_succ] at this
  --> this : tet (t + u + v) + tri (t + u + v + 1) ≤ tet n
  have := tri_lt (a := u + v) (b := v) (n := t + u + v + 1) (by omega) (by omega)
  --> this : tri (u + v) + v < tri (t + u + v + 1)
  unfold hpos; /-> ⊢ tet (t + u + v) + (tri (u + v) + v) < tet n -/ omega
theorem hpos_inv (t u v : ℕ) : hT (hpos t u v) = t ∧ hU (hpos t u v) = u ∧ hV (hpos t u v) = v := by
  have : hS (hpos t u v) = t + u + v :=
    inv_rec tet_mono (by rw [tet]; simp) (fun q => by rw [hS]) (by unfold hpos; omega) (hpos_lt (by omega))
  simp only [hT, hU, hV, this]
  --> ⊢ t + u + v - tA (hpos t u v - tet (t + u + v)) = t ∧ tA (hpos t u v - tet (t + u + v)) - tB (hpos t u v - tet (t + u + v)) = u ∧ tB (hpos t u v - tet (t + u + v)) = v
  simp only [hpos, Nat.add_sub_cancel_left, tA_tri (Nat.le_add_left v u), tB_tri (Nat.le_add_left v u)]
  --> ⊢ t + u + v - (u + v) = t ∧ u + v - v = u ∧ True
  exact ⟨by omega, by omega, trivial⟩

section sums
variable {M : Type*} [AddCommGroup M] [Module ℝ M]
theorem sum_tri (n : ℕ) (f : ℕ → ℕ → M) : ∑ a ∈ range n, ∑ b ∈ range n, f a b =
    ∑ q ∈ range (tri n), tW q • (f (tA q) (tB q) + f (tB q) (tA q)) := by
  induction n with
  --> ⊢ ∑ a ∈ range 0, ∑ b ∈ range 0, f a b = ∑ q ∈ range (tri 0), tW q • (f (tA q) (tB q) + f (tB q) (tA q))
  | zero => simp [tri]
  | succ n ih =>
    --> ih : ∑ a ∈ range n, ∑ b ∈ range n, f a b = ∑ q ∈ range (tri n), tW q • (f (tA q) (tB q) + f (tB q) (tA q))
    --> ⊢ ∑ a ∈ range (n + 1), ∑ b ∈ range (n + 1), f a b = ∑ q ∈ range (tri (n + 1)), …
    rw [tri_succ, sum_range_add _ (tri n), ← ih]
    --> ⊢ … = ∑ a ∈ range n, ∑ b ∈ range n, f a b + ∑ x ∈ range (n + 1), tW (tri n + x) • (f (tA (tri n + x)) (tB (tri n + x)) + f (tB (tri n + x)) (tA (tri n + x)))
    have : ∑ x ∈ range n, tW (tri n + x) • (f (tA (tri n + x)) (tB (tri n + x)) + f (tB (tri n + x)) (tA (tri n + x)))
        = ∑ x ∈ range n, (f n x + f x n) := pull1 fun x hx => by
      --> x : ℕ;  hx : x ∈ range n
      --> ⊢ tW (tri n + x) • (f (tA (tri n + x)) (tB (tri n + x)) + f (tB (tri n + x)) (tA (tri n + x))) = f n x + f x n
      have hx := mem_range.1 hx
      --> hx : x < n
      simp [tW, tA_tri hx.le, tB_tri hx.le, hx.ne']
    simp only [sum_range_succ, this, sum_add_distrib]
    --> ⊢ ∑ x ∈ range n, ∑ b ∈ range n, f x b + ∑ b ∈ range n, f n b + (∑ x ∈ range n, f x n + f n n) = ∑ x ∈ range n, ∑ b ∈ range n, f x b + (∑ b ∈ range n, f n b + ∑ x ∈ range n, f x n + tW (tri n + n) • (f (tA (tri n + n)) (tB (tri n + n)) + f (tB (tri n + n)) (tA (tri n + n))))
    simp only [tW, tA_tri le_rfl, tB_tri le_rfl, if_true]
    --> ⊢ … = ∑ x ∈ range n, ∑ b ∈ range n, f x b + (… + 0.5 • (f n n + f n n))
    module

theorem sparse {n c : ℕ} {ix : ℕ → ℕ} {f : ℕ → M} (h1 : ∀ s < c, ix s < n)
    (h2 : ∀ k < n, f k = 0 ∨ (∑ s ∈ range c, if ix s = k then 1 else 0) = 1) :
    ∑ k ∈ range n, f k = ∑ s ∈ range c, f (ix s) := by
  trans ∑ k ∈ range n, (∑ s ∈ range c, if ix s = k then 1 else 0) • f k
  --> ⊢ ∑ k ∈ range n, f k = ∑ k ∈ range n, (∑ s ∈ range c, if ix s = k then 1 else 0) • f k
  · refine pull1 fun k hk => ?_
    --> k : ℕ;  hk : k ∈ range n  ⊢ f k = (∑ s ∈ range c, if ix s = k then 1 else 0) • f k
    rcases h2 k (mem_range.1 hk) with h | h <;> rw [h] <;> simp
  --> ⊢ ∑ k ∈ range n, (∑ s ∈ range c, if ix s = k then 1 else 0) • f k = ∑ s ∈ range c, f (ix s)
  · simp only [sum_smul]; rw [sum_comm]
    --> ⊢ ∑ y ∈ range c, ∑ x ∈ range n, (if ix y = x then 1 else 0) • f x = ∑ s ∈ range c, f (ix s)
    exact pull1 fun s hs => by simp [h1 s (mem_range.1 hs)]

theorem sparse_mul {n c : ℕ} {ix : ℕ → ℕ} {T : ℕ → ℝ} (h : (∀ s < c, ix s < n) ∧
    ∀ k < n, T k = 0 ∨ (∑ s ∈ range c, if ix s = k then 1 else 0) = 1) (f : ℕ → ℝ) :
    ∑ s ∈ range c, T (ix s) * f (ix s) = ∑ k ∈ range n, T k * f k :=
  (sparse (f := fun k => T k * f k) h.1 fun k hk => (h.2 k hk).imp (fun h => by simp [h]) id).symm

theorem sum_pad {M : Type*} [AddCommMonoid M] {o n : ℕ} (h : o ≤ n) (f : ℕ → M) :
    ∑ i ∈ range n, (if i < o then f i else 0) = ∑ i ∈ range o, f i := by
  rw [← sum_filter]; congr 1; ext i; simp; omega
end sums

def CV (c : ℕ) : Space := .toLp 2 fun k => cX c k
theorem CV_apply (c : ℕ) (k : Fin 3) : CV c k = cX c k := rfl
theorem dX_eq (c d k : ℕ) : dX c d k = cX d k - cX c k := by
  unfold dX; split_ifs with h
  --> h : c = d ∨ k < 2 ∧ (c = 2 ∧ d = 3 ∨ c = 3 ∧ d = 2)  ⊢ 0 = cX d k - cX c k
  · rcases h with rfl | ⟨hk, ⟨rfl, rfl⟩ | ⟨rfl, rfl⟩⟩
    --> ⊢ 0 = cX c k - cX c k
    · simp
    --> hk : k < 2  ⊢ 0 = cX 3 k - cX 2 k
    all_goals interval_cases k <;> simp [cX]
  --> h : ¬(c = d ∨ k < 2 ∧ (c = 2 ∧ d = 3 ∨ c = 3 ∧ d = 2))  ⊢ cX d k - cX c k = cX d k - cX c k
  · rfl
theorem nsq (x : Space) : ‖x‖ ^ 2 = x 0 ^ 2 + x 1 ^ 2 + x 2 ^ 2 := by
  simp [EuclideanSpace.norm_sq_eq, Fin.sum_univ_three]
theorem dSq_eq (c d : ℕ) : dSq c d = ‖CV c - CV d‖ ^ 2 := by
  rw [nsq]; simp [dSq, dX_eq, CV_apply]; /-> ⊢ (cX d 0 - cX c 0) ^ 2 + (cX d 1 - cX c 1) ^ 2 + (cX d 2 - cX c 2) ^ 2 = (cX c 0 - cX d 0) ^ 2 + (cX c 1 - cX d 1) ^ 2 + (cX c 2 - cX d 2) ^ 2 -/ ring

theorem coef_pow (n : ℕ) (x : ℝ) : ∀ t, qm_gauss_coefficient t n x = qm_gauss_coefficient t n 1 * x ^ (2 * n - t) := by
  induction n with
  --> ⊢ ∀ (t : ℕ), qm_gauss_coefficient t 0 x = qm_gauss_coefficient t 0 1 * x ^ (2 * 0 - t)
  | zero => intro t; rw [qm_gauss_coefficient]; conv_rhs => rw [qm_gauss_coefficient]
            --> t : ℕ
            --> ⊢ (if t < 0 ∨ 2 * 0 < t then 0 else if 0 = 0 then 1 else x * qm_gauss_coefficient (t - 1) (0 - 1) x + ↑(t - 1) * qm_gauss_coefficient (t - 2) (0 - 1) x) = (if t < 0 ∨ 2 * 0 < t then 0 else if 0 = 0 then 1 else 1 * qm_gauss_coefficient (t - 1) (0 - 1) 1 + ↑(t - 1) * qm_gauss_coefficient (t - 2) (0 - 1) 1) * x ^ (2 * 0 - t)
            simp
  | succ n ih =>
    --> ih : ∀ (t : ℕ), qm_gauss_coefficient t n x = qm_gauss_coefficient t n 1 * x ^ (2 * n - t)
    --> ⊢ ∀ (t : ℕ), qm_gauss_coefficient t (n + 1) x = qm_gauss_coefficient t (n + 1) 1 * x ^ (2 * (n + 1) - t)
    intro t
    --> t : ℕ
    by_cases h : t < n + 1 ∨ 2 * (n + 1) < t
    --> h : t < n + 1 ∨ 2 * (n + 1) < t
    · simp [HermiteGaussian.coefficient_eq_zero h]
    --> h : ¬(t < n + 1 ∨ 2 * (n + 1) < t)
    obtain ⟨t, rfl⟩ : ∃ s, t = s + 1 := ⟨t - 1, by omega⟩
    --> ⊢ qm_gauss_coefficient (t + 1) (n + 1) x = qm_gauss_coefficient (t + 1) (n + 1) 1 * x ^ (2 * (n + 1) - (t + 1))
    rw [HermiteGaussian.coefficient_succ, HermiteGaussian.coefficient_succ, ih t, ih (t - 1), add_mul]
    --> ⊢ x * (qm_gauss_coefficient t n 1 * x ^ (2 * n - t)) + ↑t * (qm_gauss_coefficient (t - 1) n 1 * x ^ (2 * n - (t - 1))) = 1 * qm_gauss_coefficient t n 1 * x ^ (2 * (n + 1) - (t + 1)) + ↑t * qm_gauss_coefficient (t - 1) n 1 * x ^ (2 * (n + 1) - (t + 1))
    congr 1
    --> ⊢ x * (qm_gauss_coefficient t n 1 * x ^ (2 * n - t)) = 1 * qm_gauss_coefficient t n 1 * x ^ (2 * (n + 1) - (t + 1))
    · by_cases h2 : 2 * n < t
      --> h2 : 2 * n < t
      · simp [HermiteGaussian.coefficient_eq_zero (.inr h2)]
      --> h2 : ¬2 * n < t
      · rw [show 2 * (n + 1) - (t + 1) = 2 * n - t + 1 by omega]; /-> ⊢ x * (qm_gauss_coefficient t n 1 * x ^ (2 * n - t)) = 1 * qm_gauss_coefficient t n 1 * x ^ (2 * n - t + 1) -/ ring
    --> ⊢ ↑t * (qm_gauss_coefficient (t - 1) n 1 * x ^ (2 * n - (t - 1))) = ↑t * qm_gauss_coefficient (t - 1) n 1 * x ^ (2 * (n + 1) - (t + 1))
    · by_cases h2 : t = 0
      --> h2 : t = 0
      · simp [h2]
      --> h2 : ¬t = 0
      · rw [show 2 * (n + 1) - (t + 1) = 2 * n - (t - 1) by omega]; /-> ⊢ … = … * x ^ (2 * n - (t - 1)) -/ ring

theorem deriv_closed (t : ℕ) (p x : ℝ) : qm_gauss_derivative t p x =
    ∑ m ∈ range (t / 2 + 1), hK t m * x ^ (t - 2 * m) * (-2 * p) ^ (t - m) := by
  have h := HermiteGaussian.D_eq_sum (Nat.lt_add_one t) p x
  --> h : HermiteGaussian.D t p x = ∑ n ∈ range (t + 1), qm_gauss_coefficient t n x * ((-2 * p) ^ n * Real.exp (-p * x ^ 2))
  have : qm_gauss_derivative t p x = ∑ n ∈ range (t + 1), qm_gauss_coefficient t n x * (-2 * p) ^ n := by
    apply mul_right_cancel₀ (Real.exp_pos (-p * x ^ 2)).ne'
    --> ⊢ qm_gauss_derivative t p x * Real.exp (-p * x ^ 2) = (∑ n ∈ range (t + 1), …) * Real.exp (-p * x ^ 2)
    refine h.trans ?_; /-> ⊢ ∑ n ∈ range (t + 1), qm_gauss_coefficient t n x * ((-2 * p) ^ n * Real.exp (-p * x ^ 2)) = … -/ sum_ring
  rw [this, ← sum_range_reflect, ← sum_subset (range_subset_range.2 (show t / 2 + 1 ≤ t + 1 by omega))]
  --> ⊢ ∑ x_1 ∈ range (t / 2 + 1), qm_gauss_coefficient t (t + 1 - 1 - x_1) x * (-2 * p) ^ (t + 1 - 1 - x_1) = …
  · refine pull1 fun m hm => ?_
    --> m : ℕ;  hm : m ∈ range (t / 2 + 1)
    --> ⊢ qm_gauss_coefficient t (t + 1 - 1 - m) x * (-2 * p) ^ (t + 1 - 1 - m) = …
    have := mem_range.1 hm
    --> this : m < t / 2 + 1
    rw [coef_pow, Nat.add_sub_cancel, show 2 * (t - m) - t = t - 2 * m by omega]; /-> ⊢ qm_gauss_coefficient t (t - m) 1 * x ^ (t - 2 * m) * (-2 * p) ^ (t - m) = … -/ rfl
  --> ⊢ ∀ x_1 ∈ range (t + 1), x_1 ∉ range (t / 2 + 1) → qm_gauss_coefficient t (t + 1 - 1 - x_1) x * (-2 * p) ^ (t + 1 - 1 - x_1) = 0
  · intro m h1 h2
    --> m : ℕ;  h1 : m ∈ range (t + 1);  h2 : m ∉ range (t / 2 + 1)
    --> ⊢ qm_gauss_coefficient t (t + 1 - 1 - m) x * (-2 * p) ^ (t + 1 - 1 - m) = 0
    simp only [mem_range] at h1 h2
    --> h1 : m < t + 1;  h2 : ¬m < t / 2 + 1
    rw [HermiteGaussian.coefficient_eq_zero (by omega), zero_mul]

theorem hg_eq (p : ℝ) (t u v : ℕ) (X : Space) : hermiteGauss p ![t, u, v] X =
    qm_gauss_derivative t p (X 0) * (qm_gauss_derivative u p (X 1) * (qm_gauss_derivative v p (X 2) *
      Real.exp (-p * (X 0 ^ 2 + X 1 ^ 2 + X 2 ^ 2)))) := by
  rw [hermiteGauss, nsq]; /-> ⊢ (∏ k, qm_gauss_derivative (![t, u, v] k) p (X.ofLp k)) * … = qm_gauss_derivative t p (X.ofLp 0) * (qm_gauss_derivative u p (X.ofLp 1) * (qm_gauss_derivative v p (X.ofLp 2) * Real.exp (-p * (X.ofLp 0 ^ 2 + X.ofLp 1 ^ 2 + X.ofLp 2 ^ 2)))) -/ simp [Fin.prod_univ_three, mul_assoc]

section rs
variable (E : Type) [NormedAddCommGroup E] [NormedSpace ℝ E] [FiniteDimensional ℝ E] [MeasureSpace E]
  [BorelSpace E] [(volume : Measure E).IsAddHaarMeasure]
def RS : Submodule ℝ (E → ℝ) where
  carrier := {f | Rapid f}
  add_mem' := fun h g => Rapid.add h g
  zero_mem' := Rapid.zero
  smul_mem' := fun c _ h => Rapid.const_mul h c
variable {E}
def ev (u : RS E) (x : E) : ℝ := u.1 x
@[fun_prop] theorem rapid_ev (u : RS E) : Rapid (ev u) := u.2
theorem ev_add (u v : RS E) (x : E) : ev (u + v) x = ev u x + ev v x := rfl
theorem ev_smul (c : ℝ) (u : RS E) (x : E) : ev (c • u) x = c * ev u x := rfl
theorem ev_sum (s : Finset ℕ) (u : ℕ → RS E) (x : E) : ev (∑ i ∈ s, u i) x = ∑ i ∈ s, ev (u i) x := by
  simp [ev]
theorem ev_ext {u v : RS E} (h : ∀ x, ev u x = ev v x) : u = v := Subtype.ext (funext h)
def mkR (f : E → ℝ) (h : Rapid f) : RS E := ⟨f, h⟩
theorem ev_mk (f : E → ℝ) (h : Rapid f) : ev (mkR f h) = f := rfl
def wip (w : E → ℝ) (hw : Weight w) : RS E →ₗ[ℝ] RS E →ₗ[ℝ] ℝ :=
  LinearMap.mk₂ ℝ (fun u v => ∫ x, w x * (ev u x * ev v x))
    (fun _ _ _ => by simp only [ev_add, add_mul, mul_add]; /-> ⊢ ∫ (x : E), w x * (ev x✝² x * ev x✝ x) + w x * (ev x✝¹ x * ev x✝ x) = (∫ (x : E), w x * (ev x✝² x * ev x✝ x)) + ∫ (x : E), w x * (ev x✝¹ x * ev x✝ x) -/ exact integral_add (by fun_prop) (by fun_prop))
    (fun _ _ _ => by simp only [ev_smul, smul_eq_mul, ← integral_const_mul]; congr 1; ext; /-> x✝ : E  ⊢ w x✝ * (x✝³ * ev x✝² x✝ * ev x✝¹ x✝) = x✝³ * (w x✝ * (ev x✝² x✝ * ev x✝¹ x✝)) -/ ring)
    (fun _ _ _ => by simp only [ev_add, add_mul, mul_add]; /-> ⊢ ∫ (x : E), w x * (ev x✝² x * ev x✝¹ x) + w x * (ev x✝² x * ev x✝ x) = (∫ (x : E), w x * (ev x✝² x * ev x✝¹ x)) + ∫ (x : E), w x * (ev x✝² x * ev x✝ x) -/ exact integral_add (by fun_prop) (by fun_prop))
    (fun _ _ _ => by simp only [ev_smul, smul_eq_mul, ← integral_const_mul]; congr 1; ext; /-> x✝ : E  ⊢ w x✝ * (ev x✝² x✝ * (x✝³ * ev x✝¹ x✝)) = x✝³ * (w x✝ * (ev x✝² x✝ * ev x✝¹ x✝)) -/ ring)
theorem wip_eq (w : E → ℝ) (hw : Weight w) (u v : RS E) : wip w hw u v = ∫ x, w x * (ev u x * ev v x) := rfl
theorem wip_comm (w : E → ℝ) (hw : Weight w) (u v : RS E) : wip w hw u v = wip w hw v u := by
  simp only [wip_eq, mul_comm]
end rs
abbrev V := RS Space
def ip : V →ₗ[ℝ] V →ₗ[ℝ] ℝ := wip (fun _ => 1) (by fun_prop)
theorem ip_eq (u v : V) : ip u v = ∫ x, ev u x * ev v x := by simp only [ip, wip_eq, one_mul]
theorem ip_comm (u v : V) : ip u v = ip v u := wip_comm ..

macro "lin" : tactic => `(tactic| simp only [map_sum, map_smul, LinearMap.sum_apply, LinearMap.smul_apply, smul_eq_mul])

def yuk (x : Space) : ℝ := Real.exp (-0.13 * ‖x‖) / ‖x‖
theorem yuk_le (x : Space) : |yuk x| ≤ 1 / ‖x‖ := by
  unfold yuk; rw [abs_of_nonneg (by positivity)]
  --> ⊢ Real.exp (-0.13 * ‖x‖) / ‖x‖ ≤ 1 / ‖x‖
  gcongr; rw [Real.exp_le_one_iff]; /-> ⊢ -0.13 * ‖x‖ ≤ 0 -/ nlinarith [norm_nonneg x]
@[fun_prop] theorem meas_yuk : Measurable yuk := by unfold yuk; /-> ⊢ Measurable fun x => Real.exp (-0.13 * ‖x‖) / ‖x‖ -/ fun_prop
end S
namespace S
open QM Finset Numerics
def mulV : V →ₗ[ℝ] V →ₗ[ℝ] V := LinearMap.mk₂ ℝ (fun u v => mkR (fun x => ev u x * ev v x) ((rapid_ev u).mul_slow (rapid_ev v).slow))
  (fun _ _ _ => ev_ext fun _ => add_mul ..) (fun _ _ _ => ev_ext fun _ => mul_assoc ..)
  (fun _ _ _ => ev_ext fun _ => mul_add ..) (fun _ _ _ => ev_ext fun _ => mul_left_comm ..)
theorem ev_mul (u v : V) (x : Space) : ev (mulV u v) x = ev u x * ev v x := rfl
theorem mulV_comm (u v : V) : mulV u v = mulV v u := ev_ext fun _ => mul_comm ..
end S
end
end

-- Module Rad
def Rad.Facts : Prop :=
  (((0 : ℝ) < Numerics.«r_be») ∧ (∀ «w» : ℕ, «w» < (3 : ℕ) → (((Numerics.«r_m» «w» (0 : ℕ)) = (0 : ℝ)) ∧ ((Numerics.«r_m» «w» (600000 : ℕ)) = (300 : ℝ))))) ∧
  (∀ «i» : ℕ, «i» < (600000 : ℕ) → ((Real.exp ((-(0.13 : ℝ)) * (Numerics.«r_m» (0 : ℕ) «i»))) ≤ ((Numerics.«gLo» (5 : … (the rest restates the numerics in Lean)
section
noncomputable section
namespace S
open QM Finset Numerics

theorem posi_pos (x : ℝ) : 0 < posi x := by unfold posi; split_ifs <;> simp [*]
theorem ba_pos : 0 < r_ba := posi_pos _
theorem bw_pos : 0 < r_bw := posi_pos _
theorem bk_pos : 0 < r_bk := posi_pos _
theorem gA_nonneg (w j : ℕ) : 0 ≤ gA w j := by
  have := ba_pos; have := posi_pos (r_a 4 j)
  --> this✝ : 0 < r_ba;  this : 0 < posi (r_a 4 j)
  unfold gA convA; /-> ⊢ 0 ≤ if w = 4 then posi (r_a 4 j) * |r_a 1 j| / (posi (r_a 4 j) + |r_a 1 j|) else if w = 5 then if j = 0 then r_ba else r_ba / 2 else if w = 6 then 2 * r_ba else |r_a w j| -/ split_ifs <;> positivity
def Gr (w : ℕ) (r : ℝ) : ℝ := ∑ j ∈ range (gN w), gC w j * Real.exp (-gA w j * r ^ 2)
@[fun_prop] theorem cont_Gr (w : ℕ) : Continuous (Gr w) := by unfold Gr; /-> ⊢ Continuous fun r => ∑ j ∈ range (gN w), gC w j * Real.exp (-gA w j * r ^ 2) -/ fun_prop
def Gs (w : ℕ) (x : Space) : ℝ := Gr w ‖x‖
section
variable {E : Type} [NormedAddCommGroup E] [NormedSpace ℝ E] [FiniteDimensional ℝ E] [MeasureSpace E]
  [BorelSpace E] [(volume : Measure E).IsAddHaarMeasure] {A : E → Space}
@[fun_prop] theorem temp_Gs (w : ℕ) (h : Tempered A) : Tempered fun x => Gs w (A x) :=
  Tempered.sum (range (gN w)) fun j _ => (Tempered.const (gC w j)).mul (h.gaussian (gA_nonneg w j))
@[fun_prop] theorem slow_Gs (w : ℕ) (h : Tempered A) : Slow fun x => Gs w (A x) := (temp_Gs w h).slow
@[fun_prop] theorem weight_Gs (w : ℕ) (h : Tempered A) : Weight fun x => Gs w (A x) := (temp_Gs w h).weight
@[fun_prop] theorem weight_yuk (h : Measurable A) (h' : Weight fun x => 1 / ‖A x‖) : Weight fun x => yuk (A x) :=
  h'.mono (meas_yuk.comp h).aestronglyMeasurable fun _ => yuk_le _
end

theorem exp_two {x : ℝ} (h : 0 ≤ x) : |Real.exp (-x) - 1 + x| ≤ x ^ 2 := by
  have h1 := Real.add_one_le_exp (-x)
  have h2 := Real.add_one_le_exp x
  have h3 : Real.exp (-x) * Real.exp x = 1 := by simp [← Real.exp_add]
  have h4 := Real.exp_pos (-x)
  rw [abs_of_nonneg (by linarith)]; nlinarith

theorem gLo_le (w : ℕ) {sg x y r : ℝ} (hs : |sg| = 1) (h0 : 0 ≤ x) (h : r ∈ Set.Icc x y) :
    gLo w sg x y ≤ sg * Gr w r := by
  have d0 : 0 ≤ r ^ 2 - x ^ 2 := by nlinarith [h.1]
  have d1 : r ^ 2 - x ^ 2 ≤ y ^ 2 - x ^ 2 := by nlinarith [h.1, h.2]
  unfold gLo; extract_lets s e
  --> s : ℝ;  e : ℕ → ℝ
  --> ⊢ sg * ∑ j ∈ range (gN w), e j - max 0 (sg * ∑ j ∈ range (gN w), e j * gA w j) * (y ^ 2 - s) - (∑ j ∈ range (gN w), |e j| * gA w j ^ 2) * (y ^ 2 - s) ^ 2 ≤ sg * Gr w r
  have : sg * ∑ j ∈ range (gN w), e j - sg * (∑ j ∈ range (gN w), e j * gA w j) * (r ^ 2 - s) -
      (∑ j ∈ range (gN w), |e j| * gA w j ^ 2) * (r ^ 2 - s) ^ 2 ≤ sg * Gr w r := by
    simp only [Gr, mul_sum, sum_mul, ← sum_sub_distrib]
    --> ⊢ ∑ x ∈ range (gN w), (sg * e x - sg * (e x * gA w x) * (r ^ 2 - s) - |e x| * gA w x ^ 2 * (r ^ 2 - s) ^ 2) ≤ ∑ i ∈ range (gN w), sg * (gC w i * Real.exp (-gA w i * r ^ 2))
    refine sum_le_sum fun j _ => ?_
    --> j : ℕ;  x✝ : j ∈ range (gN w)
    --> ⊢ sg * e j - sg * (e j * gA w j) * (r ^ 2 - s) - |e j| * gA w j ^ 2 * (r ^ 2 - s) ^ 2 ≤ sg * (gC w j * Real.exp (-gA w j * r ^ 2))
    have a : gC w j * Real.exp (-gA w j * r ^ 2) = e j * Real.exp (-(gA w j * (r ^ 2 - s))) := by
      simp only [e, mul_assoc, ← Real.exp_add]; congr 2; /-> ⊢ -gA w j * r ^ 2 = -gA w j * s + -(gA w j * (r ^ 2 - s)) -/ ring
    have b := mul_le_mul_of_nonneg_left (exp_two (mul_nonneg (gA_nonneg w j) d0)) (abs_nonneg (sg * e j))
    --> b : |sg * e j| * |Real.exp (-(gA w j * (r ^ 2 - x ^ 2))) - 1 + gA w j * (r ^ 2 - x ^ 2)| ≤ |sg * e j| * (gA w j * (r ^ 2 - x ^ 2)) ^ 2
    rw [← abs_mul, abs_mul sg, hs] at b
    --> b : |sg * e j * (… + gA w j * (r ^ 2 - x ^ 2))| ≤ 1 * |e j| * (gA w j * (r ^ 2 - x ^ 2)) ^ 2
    rw [a]; /-> ⊢ … ≤ sg * (e j * Real.exp (-(gA w j * (r ^ 2 - s)))) -/ linarith [(abs_le.1 b).1]
  refine le_trans ?_ this
  --> ⊢ … ≤ sg * ∑ j ∈ range (gN w), e j - (sg * ∑ j ∈ range (gN w), e j * gA w j) * (r ^ 2 - s) - (∑ j ∈ range (gN w), |e j| * gA w j ^ 2) * (r ^ 2 - s) ^ 2
  gcongr _ - ?_ * ?_ - _ * ?_ ^ 2
  --> ⊢ sg * ∑ j ∈ range (gN w), e j * gA w j ≤ max 0 (sg * ∑ j ∈ range (gN w), e j * gA w j)
  exact le_max_right ..

theorem gTail_le (w : ℕ) {sg x r : ℝ} (hs : |sg| = 1) (h0 : 0 ≤ x) (h : x ≤ r) : gTail w sg x ≤ sg * Gr w r := by
  rw [gTail, Gr, mul_sum]
  --> ⊢ (∑ j ∈ range (gN w), if gA w j = 0 then sg * gC w j else -|gC w j| * Real.exp (-gA w j * x ^ 2)) ≤ ∑ i ∈ range (gN w), sg * (gC w i * Real.exp (-gA w i * r ^ 2))
  refine sum_le_sum fun j _ => ?_
  --> j : ℕ;  x✝ : j ∈ range (gN w)
  --> ⊢ (if gA w j = 0 then sg * gC w j else …) ≤ sg * (gC w j * Real.exp (-gA w j * r ^ 2))
  split_ifs with ha
  --> ha : gA w j = 0  ⊢ sg * gC w j ≤ sg * (gC w j * Real.exp (-gA w j * r ^ 2))
  · simp [ha]
  --> ha : ¬gA w j = 0
  --> ⊢ -|gC w j| * Real.exp (-gA w j * x ^ 2) ≤ sg * (gC w j * Real.exp (-gA w j * r ^ 2))
  have a : Real.exp (-gA w j * r ^ 2) ≤ Real.exp (-gA w j * x ^ 2) := by
    have := gA_nonneg w j; simp only [neg_mul]; /-> this : 0 ≤ gA w j  ⊢ Real.exp (-(gA w j * r ^ 2)) ≤ Real.exp (-(gA w j * x ^ 2)) -/ gcongr
  have b := neg_abs_le (sg * gC w j); rw [abs_mul, hs] at b
  --> b : -(1 * |gC w j|) ≤ sg * gC w j
  nlinarith [abs_nonneg (gC w j), Real.exp_pos (-gA w j * r ^ 2)]

theorem mulLo_le {x y r b B : ℝ} (h0 : 0 ≤ r) (h : r ∈ Set.Icc x y) (hb : b ≤ B) : mulLo x y b ≤ r * B := by
  rcases le_total 0 b with c | c
  --> c : 0 ≤ b
  · exact (min_le_left _ _).trans (by nlinarith [h.1])
  --> c : b ≤ 0
  · exact (min_le_right _ _).trans (by nlinarith [h.2])

theorem cells (H : Rad.Facts) {w : ℕ} (hw : w < 3) {r : ℝ} (hr : 0 < r) :
    300 ≤ r ∨ ∃ i < 600000, 0 ≤ r_m w i ∧ r ∈ Set.Icc (r_m w i) (r_m w (i + 1)) := by
  refine (le_total 300 r).imp id fun h => ?_
  --> h : r ≤ 300  ⊢ ∃ i < 600000, 0 ≤ r_m w i ∧ r ∈ Set.Icc (r_m w i) (r_m w (i + 1))
  obtain ⟨i, a, b⟩ := exists_mesh_cell (r_m w) (m := 600000) (x := r) (by norm_num)
    (by rw [(H.1.2 w hw).1, (H.1.2 w hw).2]; /-> ⊢ r ∈ Set.Icc 0 300 -/ exact ⟨hr.le, h⟩)
  --> i : ℕ;  a : i < 600000;  b : r ∈ Set.Icc (r_m w i) (r_m w (i + 1))
  exact ⟨i, a, abs_nonneg _, b⟩
theorem abs_m1 : |(-1 : ℝ)| = 1 := by simp

theorem rad_V (H : Rad.Facts) {r : ℝ} (hr : 0 < r) :
    Real.exp (-0.13 * r) ≤ Gr 5 r + r * (Gr 4 r - Gr 0 r - Gr 6 r + r_cV) := by
  rcases cells H (w := 0) (by norm_num) hr with h | ⟨i, hi, h0, h⟩
  --> h : 300 ≤ r
  · obtain ⟨a, b⟩ := H.2.2.1
    --> a : 0 ≤ r_tb;  b : Real.exp (-0.13 * 300) ≤ gTail 5 1 300 + 300 * r_tb
    have z : (0 : ℝ) ≤ 300 := by norm_num
    have c : r_tb ≤ Gr 4 r - Gr 0 r - Gr 6 r + r_cV := by
      unfold r_tb; /-> ⊢ gTail 4 1 300 + gTail 0 (-1) 300 + gTail 6 (-1) 300 + r_cV ≤ Gr 4 r - Gr 0 r - Gr 6 r + r_cV -/ linarith [gTail_le 4 abs_one z h, gTail_le 0 abs_m1 z h, gTail_le 6 abs_m1 z h]
    have d : Real.exp (-0.13 * r) ≤ Real.exp (-0.13 * 300) := Real.exp_le_exp.2 (by linarith)
    nlinarith [gTail_le 5 abs_one z h]
  --> i : ℕ;  hi : i < 600000;  h0 : 0 ≤ r_m 0 i;  h : r ∈ Set.Icc (r_m 0 i) (r_m 0 (i + 1))
  · refine (Real.exp_le_exp.2 (by linarith [h.1])).trans ((H.2.1 i hi).trans (add_le_add ?_ (mulLo_le hr.le h ?_)))
    --> ⊢ gLo 5 1 (r_m 0 i) (r_m 0 (i + 1)) ≤ Gr 5 r
    · linarith [gLo_le 5 abs_one h0 h]
    --> ⊢ gLo 4 1 (r_m 0 i) (r_m 0 (i + 1)) + gLo 0 (-1) (r_m 0 i) (r_m 0 (i + 1)) + gLo 6 (-1) (r_m 0 i) (r_m 0 (i + 1)) + r_cV ≤ Gr 4 r - Gr 0 r - Gr 6 r + r_cV
    · linarith [gLo_le 4 abs_one h0 h, gLo_le 0 abs_m1 h0 h, gLo_le 6 abs_m1 h0 h]

theorem yuk_anti {x : Space} {y : ℝ} (hr : 0 < ‖x‖) (h : ‖x‖ ≤ y) : Real.exp (-0.13 * y) / y ≤ yuk x :=
  div_le_div₀ (Real.exp_pos _).le (Real.exp_le_exp.2 (by linarith)) hr h
theorem yuk_nonneg (x : Space) : 0 ≤ yuk x := by unfold yuk; /-> ⊢ 0 ≤ Real.exp (-0.13 * ‖x‖) / ‖x‖ -/ positivity

theorem rad_m (H : Rad.Facts) {x : Space} (hx : x ≠ 0) : 0 < Gs 2 x ∧ 1 ≤ Gs 2 x * (yuk x - Gs 1 x + r_c0) := by
  have hr := norm_pos_iff.2 hx
  --> hr : 0 < ‖x‖
  have key {a b A B : ℝ} (h : 1 ≤ max 0 a * b) (ha : a ≤ 1 * A) (hb : b ≤ B) : 0 < A ∧ 1 ≤ A * B := by
    rcases le_or_gt a 0 with c | c
    --> c : a ≤ 0
    · rw [max_eq_left c] at h; /-> h : 1 ≤ 0 * b -/ linarith
    --> c : 0 < a
    · rw [max_eq_right c.le] at h
      --> h : 1 ≤ a * b
      have : 0 < b := by nlinarith
      exact ⟨by linarith, by nlinarith⟩
  unfold Gs
  --> ⊢ 0 < Gr 2 ‖x‖ ∧ 1 ≤ Gr 2 ‖x‖ * (yuk x - Gr 1 ‖x‖ + r_c0)
  rcases cells H (w := 1) (by norm_num) hr with h | ⟨i, hi, h0, h⟩
  --> h : 300 ≤ ‖x‖
  · exact key H.2.2.2.2.1 (gTail_le 2 abs_one (by norm_num) h)
      (by linarith [gTail_le 1 abs_m1 (by norm_num) h, yuk_nonneg x])
  --> i : ℕ;  hi : i < 600000;  h0 : 0 ≤ r_m 1 i;  h : ‖x‖ ∈ Set.Icc (r_m 1 i) (r_m 1 (i + 1))
  · exact key (H.2.2.2.1 i hi) (gLo_le 2 abs_one h0 h) (by linarith [gLo_le 1 abs_m1 h0 h, yuk_anti hr h.2])

theorem rad_up (H : Rad.Facts) {x : Space} (hx : x ≠ 0) : Gs 3 x ≤ yuk x + r_c3 := by
  have hr := norm_pos_iff.2 hx
  --> hr : 0 < ‖x‖
  unfold Gs
  --> ⊢ Gr 3 ‖x‖ ≤ yuk x + r_c3
  rcases cells H (w := 2) (by norm_num) hr with h | ⟨i, hi, h0, h⟩
  --> h : 300 ≤ ‖x‖
  · linarith [H.2.2.2.2.2.2.1, gTail_le 3 abs_m1 (by norm_num) h, yuk_nonneg x]
  --> i : ℕ;  hi : i < 600000;  h0 : 0 ≤ r_m 2 i;  h : ‖x‖ ∈ Set.Icc (r_m 2 i) (r_m 2 (i + 1))
  · linarith [H.2.2.2.2.2.1 i hi, gLo_le 3 abs_m1 h0 h, yuk_anti hr h.2]

def sing (x : Space) : ℝ := yuk x - Gs 4 x + Gs 0 x - r_cV
theorem sing_le (H : Rad.Facts) {u : Space → ℝ} (hu : Test u) (R : Space) :
    ∫ x, sing (x - R) * u x ^ 2 ≤ r_bw * ∫ x, gradSq u x := by
  have ha := ba_pos; have hw := bw_pos; have hk := bk_pos
  --> ha : 0 < r_ba;  hw : 0 < r_bw;  hk : 0 < r_bk
  rw [← integral_const_mul]
  --> ⊢ ∫ (x : Space), sing (x - R) * u x ^ 2 ≤ ∫ (a : Space), r_bw * gradSq u a
  have T : Slow fun x : Space => Real.exp (-r_ba * ‖x - R‖ ^ 2) := ((Tempered.id.sub (.const R)).gaussian ha.le).slow
  refine barta_radial (g := fun r => r_bk / 2 * Real.exp (-r_ba * r ^ 2))
    (g' := fun r => -r_bk * r_ba * r * Real.exp (-r_ba * r ^ 2)) hu R Set.countable_empty (by fun_prop)
    (fun r _ _ => ?_) ?_ (Weight.mul_slow (by fun_prop) T) (by fun_prop) (by unfold sing; fun_prop) fun x r hr e => ⟨hw.le, fun h => absurd h hw.ne', ?_⟩
  --> r : ℝ;  x✝¹ : r > 0;  x✝ : r ∉ ∅
  --> ⊢ HasDerivAt (fun r => r_bk / 2 * Real.exp (-r_ba * r ^ 2)) (-r_bk * r_ba * r * Real.exp (-r_ba * r ^ 2)) r
  · exact (((((hasDerivAt_id' r).fun_pow 2).const_mul (-r_ba)).exp).const_mul (r_bk / 2)).congr_deriv (by simp; /-> ⊢ r_bk / 2 * (Real.exp (-(r_ba * r ^ 2)) * (r_ba * (2 * r))) = r_bk * r_ba * r * Real.exp (-(r_ba * r ^ 2)) -/ ring)
  --> ⊢ Weight fun x => r_bk / 2 * Real.exp (-r_ba * ‖x - R‖ ^ 2) / ‖x - R‖
  · convert Weight.mul_slow (f := fun x : Space => r_bk / 2 / ‖x - R‖) (by fun_prop) T using 2; /-> ⊢ r_bk / 2 * Real.exp (-r_ba * ‖x✝ - R‖ ^ 2) / ‖x✝ - R‖ = r_bk / 2 / ‖x✝ - R‖ * Real.exp (-r_ba * ‖x✝ - R‖ ^ 2) -/ ring
  --> x : Space;  r : ℝ;  hr : r > 0;  e : ‖x - R‖ = r
  --> ⊢ sing (x - R) ≤ -r_bk * r_ba * r * Real.exp (-r_ba * r ^ 2) + 2 * (r_bk / 2 * Real.exp (-r_ba * r ^ 2)) / r - (r_bk / 2 * Real.exp (-r_ba * r ^ 2)) ^ 2 / r_bw
  · have h := rad_V H hr
    --> h : Real.exp (-0.13 * r) ≤ Gr 5 r + r * (Gr 4 r - Gr 0 r - Gr 6 r + r_cV)
    have g5 : Gr 5 r = 3 * r_bk * Real.exp (-r_ba * r ^ 2) - 2 * r_bk * (Real.exp (-r_ba * r ^ 2) * Real.exp (r_ba * r ^ 2 / 2)) := by
      rw [← Real.exp_add]; simp [Gr, gN, gC, gA, sum_range_succ]; /-> ⊢ 3 * r_bk * Real.exp (-(r_ba * r ^ 2)) + -(2 * r_bk * Real.exp (-(r_ba / 2 * r ^ 2))) = 3 * r_bk * Real.exp (-(r_ba * r ^ 2)) - 2 * r_bk * Real.exp (-(r_ba * r ^ 2) + r_ba * r ^ 2 / 2) -/ ring_nf
    have g6 : Gr 6 r = (r_bk / 2 * Real.exp (-r_ba * r ^ 2)) ^ 2 / r_bw := by
      rw [mul_pow, ← Real.exp_nat_mul]; simp [Gr, gN, gC, gA]; /-> ⊢ r_bk ^ 2 / (4 * r_bw) * Real.exp (-(2 * r_ba * r ^ 2)) = (r_bk / 2) ^ 2 * Real.exp (-(2 * (r_ba * r ^ 2))) / r_bw -/ ring_nf
    simp only [sing, yuk, Gs, e, ← g6]
    --> ⊢ Real.exp (-0.13 * r) / r - Gr 4 r + Gr 0 r - r_cV ≤ … - Gr 6 r
    have b := mul_le_mul_of_nonneg_left (Real.add_one_le_exp (r_ba * r ^ 2 / 2))
      (mul_pos hk (Real.exp_pos (-r_ba * r ^ 2))).le
    --> b : r_bk * Real.exp (-r_ba * r ^ 2) * (r_ba * r ^ 2 / 2 + 1) ≤ r_bk * Real.exp (-r_ba * r ^ 2) * Real.exp (r_ba * r ^ 2 / 2)
    refine le_of_mul_le_mul_right ?_ hr
    --> ⊢ (… - r_cV) * r ≤ (… - Gr 6 r) * r
    simp only [sub_mul, add_mul, div_mul_cancel₀ _ hr.ne']
    --> ⊢ Real.exp (-0.13 * r) - Gr 4 r * r + Gr 0 r * r - r_cV * r ≤ … * r + … - Gr 6 r * r
    linarith

def vr (r : ℝ) : ℝ := (17 * Gr 0 r + r_e) / r_be
@[fun_prop] theorem cont_vr : Continuous vr := by unfold vr; /-> ⊢ Continuous fun r => (17 * Gr 0 r + r_e) / r_be -/ fun_prop

theorem sturm (H : Rad.Facts) {l : ℕ} (hl : l ≤ s_L) {R : ℝ → ℝ} (hR : Test R)
    (cut : ∀ i < 6000, s_y l i 1 < s_y l (i + 1) 0 → R (s_r (i + 1)) = 0) : 0 ≤ radialEnergy 1 vr l R := by
  obtain ⟨⟨hb, -⟩, -, -, -, -, -, -, ⟨r0, inc, -, tail⟩, hy, -⟩ := H
  --> hb : 0 < r_be;  r0 : s_r 0 = 0;  inc : ∀ i < 6000, s_r i < s_r (i + 1)
  --> tail : 0 ≤ 17 * gTail 0 1 (s_r 6000) + r_e
  --> hy : ∀ l < s_L + 1, 0 ≤ s_y l 6000 0 ∧ ∀ i < 6000, max (s_y l i 0 + s_y l i 0 ^ 2) (s_y l i 1 + s_y l i 1 ^ 2) ≤ mulLo (s_r i) (s_r (i + 1)) (-s_d l i) + ↑l * (↑l + 1) + 2 * s_v i
  obtain ⟨yl, hy⟩ := hy l (by omega)
  --> yl : 0 ≤ s_y l 6000 0
  --> hy : ∀ i < 6000, max (s_y l i 0 + s_y l i 0 ^ 2) (s_y l i 1 + s_y l i 1 ^ 2) ≤ mulLo (s_r i) (s_r (i + 1)) (-s_d l i) + ↑l * (↑l + 1) + 2 * s_v i
  generalize 6000 = N at *
  --> N : ℕ;  cut : ∀ i < N, s_y l i 1 < s_y l (i + 1) 0 → R (s_r (i + 1)) = 0
  --> inc : ∀ i < N, s_r i < s_r (i + 1);  tail : 0 ≤ 17 * gTail 0 1 (s_r N) + r_e
  --> hy✝ : ∀ l < s_L + 1, 0 ≤ s_y l N 0 ∧ ∀ i < N, max (s_y l i 0 + s_y l i 0 ^ 2) (s_y l i 1 + s_y l i 1 ^ 2) ≤ mulLo (s_r i) (s_r (i + 1)) (-s_d l i) + ↑l * (↑l + 1) + 2 * s_v i
  --> yl : 0 ≤ s_y l N 0
  --> hy : ∀ i < N, max (s_y l i 0 + s_y l i 0 ^ 2) (s_y l i 1 + s_y l i 1 ^ 2) ≤ mulLo (s_r i) (s_r (i + 1)) (-s_d l i) + ↑l * (↑l + 1) + 2 * s_v i
  have cR : Continuous R := hR.smooth.continuous
  have cD : Continuous (deriv R) := hR.smooth.continuous_deriv (by simp)
  have dR (r) : HasDerivAt R (deriv R r) r := (hR.smooth.differentiable (by simp) r).hasDerivAt
  let F : ℝ → ℝ := fun r => 1 * ((r ^ 2 * deriv R r ^ 2 + l * (l + 1) * R r ^ 2) / 2) + r ^ 2 * vr r * R r ^ 2
  have iF : Integrable F := by
    refine Continuous.integrable_of_hasCompactSupport (by fun_prop) ?_
    --> ⊢ HasCompactSupport F
    have a := hR.compact; have b := hR.compact.deriv
    --> a : HasCompactSupport R;  b : HasCompactSupport (deriv R)
    rw [hasCompactSupport_iff_eventuallyEq] at a b ⊢
    --> a : R =ᶠ[Filter.coclosedCompact ℝ] 0;  b : deriv R =ᶠ[Filter.coclosedCompact ℝ] 0
    --> ⊢ F =ᶠ[Filter.coclosedCompact ℝ] 0
    filter_upwards [a, b] with r a b; /-> r : ℝ;  a : R r = 0 r;  b : deriv R r = 0 r  ⊢ F r = 0 r -/ simp [F, a, b]
  have pos : ∀ i ≤ N, 0 ≤ s_r i := by
    intro i; induction i with
    --> ⊢ 0 ≤ N → 0 ≤ s_r 0
    | zero => simp [r0]
    --> i : ℕ;  ih : i ≤ N → 0 ≤ s_r i  ⊢ i + 1 ≤ N → 0 ≤ s_r (i + 1)
    | succ i ih => exact fun h => (ih (by omega)).trans (inc i h).le
  have main : ∀ i ≤ N, s_r i * s_y l i 0 * R (s_r i) ^ 2 / 2 ≤ ∫ r in (0 : ℝ)..s_r i, F r := by
    intro i; induction i with
    --> ⊢ 0 ≤ N → s_r 0 * s_y l 0 0 * R (s_r 0) ^ 2 / 2 ≤ ∫ (r : ℝ) in 0..s_r 0, F r
    | zero => simp [r0]
    | succ i ih =>
      --> i : ℕ;  ih : i ≤ N → s_r i * s_y l i 0 * R (s_r i) ^ 2 / 2 ≤ ∫ (r : ℝ) in 0..s_r i, F r
      --> ⊢ i + 1 ≤ N → s_r (i + 1) * s_y l (i + 1) 0 * R (s_r (i + 1)) ^ 2 / 2 ≤ ∫ (r : ℝ) in 0..s_r (i + 1), F r
      intro hi
      --> hi : i + 1 ≤ N
      have lt := inc i hi; have p0 := pos i (by omega)
      --> lt : s_r i < s_r (i + 1);  p0 : 0 ≤ s_r i
      have y1 : s_y l i 0 + s_d l i * (s_r (i + 1) - s_r i) = s_y l i 1 := by
        rw [s_d, div_mul_cancel₀ _ (sub_pos.2 lt).ne']; /-> ⊢ s_y l i 0 + (s_y l i 1 - s_y l i 0) = s_y l i 1 -/ ring
      have := intervalIntegral.sub_le_integral_of_hasDeriv_right_of_le (φ := F) lt.le
        (g := fun r => r * (s_y l i 0 + s_d l i * (r - s_r i)) * R r ^ 2 / 2) (by fun_prop)
        (fun r _ => ((((hasDerivAt_id' r).fun_mul ((((hasDerivAt_id' r).sub_const (s_r i)).const_mul (s_d l i)).const_add
          (s_y l i 0))).fun_mul ((dR r).fun_pow 2)).div_const 2).hasDerivWithinAt) iF.integrableOn (fun r hr => by
          --> r : ℝ;  hr : r ∈ Set.Ioo (s_r i) (s_r (i + 1))
          --> ⊢ ((1 * (s_y l i 0 + s_d l i * (r - s_r i)) + r * (s_d l i * 1)) * R r ^ 2 + r * (s_y l i 0 + s_d l i * (r - s_r i)) * (↑2 * R r ^ (2 - 1) * deriv R r)) / 2 ≤ F r
          have hr := Set.Ioo_subset_Icc_self hr
          --> hr : r ∈ Set.Icc (s_r i) (s_r (i + 1))
          have r0 := p0.trans hr.1
          --> r0 : 0 ≤ r
          have a := mulLo_le r0 hr (le_refl (-s_d l i))
          --> a : mulLo (s_r i) (s_r (i + 1)) (-s_d l i) ≤ r * -s_d l i
          have b : s_v i ≤ r ^ 2 * vr r := mulLo_le (sq_nonneg r) ⟨by nlinarith [hr.1], by nlinarith [hr.2]⟩
            (div_le_div_of_nonneg_right (by linarith [gLo_le 0 abs_one p0 hr]) hb.le)
          have c := max_le_iff.1 (hy i hi)
          --> c : s_y l i 0 + s_y l i 0 ^ 2 ≤ mulLo (s_r i) (s_r (i + 1)) (-s_d l i) + ↑l * (↑l + 1) + 2 * s_v i ∧ s_y l i 1 + s_y l i 1 ^ 2 ≤ mulLo (s_r i) (s_r (i + 1)) (-s_d l i) + ↑l * (↑l + 1) + 2 * s_v i
          have btw : (s_y l i 0 + s_d l i * (r - s_r i)) ∈ Set.uIcc (s_y l i 0) (s_y l i 1) := by
            rw [← y1, Set.mem_uIcc]
            --> ⊢ s_y l i 0 ≤ s_y l i 0 + s_d l i * (r - s_r i) ∧ s_y l i 0 + s_d l i * (r - s_r i) ≤ s_y l i 0 + s_d l i * (s_r (i + 1) - s_r i) ∨ s_y l i 0 + s_d l i * (s_r (i + 1) - s_r i) ≤ s_y l i 0 + s_d l i * (r - s_r i) ∧ s_y l i 0 + s_d l i * (r - s_r i) ≤ s_y l i 0
            exact (le_total 0 (s_d l i)).imp (fun h => ⟨by nlinarith [hr.1], by nlinarith [hr.2]⟩)
              (fun h => ⟨by nlinarith [hr.2], by nlinarith [hr.1]⟩)
          generalize s_y l i 0 + s_d l i * (r - s_r i) = y at *
          --> y : ℝ;  btw : y ∈ Set.uIcc (s_y l i 0) (s_y l i 1)
          --> ⊢ ((1 * y + r * (s_d l i * 1)) * R r ^ 2 + r * y * (↑2 * R r ^ (2 - 1) * deriv R r)) / 2 ≤ F r
          have cv {p q B : ℝ} (h : p ≤ y ∧ y ≤ q) (hp : p + p ^ 2 ≤ B) (hq : q + q ^ 2 ≤ B) : y + y ^ 2 ≤ B := by
            clear * - h hp hq
            rcases le_total y (-1 / 2) with k | k <;> nlinarith [h.1, h.2]
          have d := (Set.mem_uIcc.1 btw).elim (fun h => cv h c.1 c.2) (fun h => cv h c.2 c.1)
          --> d : y + y ^ 2 ≤ mulLo (s_r i) (s_r (i + 1)) (-s_d l i) + ↑l * (↑l + 1) + 2 * s_v i
          have e : y + y ^ 2 + r * s_d l i ≤ l * (l + 1) + 2 * (r ^ 2 * vr r) := by linarith
          have e := mul_le_mul_of_nonneg_right e (sq_nonneg (R r))
          --> e : (y + y ^ 2 + r * s_d l i) * R r ^ 2 ≤ (↑l * (↑l + 1) + 2 * (r ^ 2 * vr r)) * R r ^ 2
          simp only [F, Nat.cast_ofNat, Nat.add_one_sub_one, pow_one]; /-> ⊢ (… + r * y * (2 * R r * deriv R r)) / 2 ≤ 1 * ((r ^ 2 * deriv R r ^ 2 + ↑l * (↑l + 1) * R r ^ 2) / 2) + r ^ 2 * vr r * R r ^ 2 -/ linarith [sq_nonneg (r * deriv R r - y * R r)])
      --> this : s_r (i + 1) * (s_y l i 0 + s_d l i * (s_r (i + 1) - s_r i)) * R (s_r (i + 1)) ^ 2 / 2 - s_r i * (s_y l i 0 + s_d l i * (s_r i - s_r i)) * R (s_r i) ^ 2 / 2 ≤ ∫ (y : ℝ) in s_r i..s_r (i + 1), F y
      simp only [y1, sub_self, mul_zero, add_zero] at this
      --> this : s_r (i + 1) * s_y l i 1 * R (s_r (i + 1)) ^ 2 / 2 - s_r i * s_y l i 0 * R (s_r i) ^ 2 / 2 ≤ …
      rw [← intervalIntegral.integral_add_adjacent_intervals (b := s_r i) iF.intervalIntegrable iF.intervalIntegrable]
      --> ⊢ … ≤ (∫ (x : ℝ) in 0..s_r i, F x) + ∫ (x : ℝ) in s_r i..s_r (i + 1), F x
      have ih := ih (by omega)
      --> ih : s_r i * s_y l i 0 * R (s_r i) ^ 2 / 2 ≤ ∫ (r : ℝ) in 0..s_r i, F r
      rcases lt_or_ge (s_y l i 1) (s_y l (i + 1) 0) with k | k
      --> k : s_y l i 1 < s_y l (i + 1) 0
      · rw [cut i hi k] at this ⊢; /-> this : s_r (i + 1) * s_y l i 1 * 0 ^ 2 / 2 - … ≤ …  ⊢ s_r (i + 1) * s_y l (i + 1) 0 * 0 ^ 2 / 2 ≤ … -/ linarith
      --> k : s_y l (i + 1) 0 ≤ s_y l i 1
      · linarith [mul_le_mul_of_nonneg_right k (mul_nonneg (pos _ hi) (sq_nonneg (R (s_r (i + 1)))))]
  have p := pos N le_rfl
  --> p : 0 ≤ s_r N
  change 0 ≤ ∫ r in Set.Ioi 0, F r
  rw [← intervalIntegral.integral_interval_add_Ioi (b := s_r N) iF.integrableOn iF.integrableOn]
  --> ⊢ 0 ≤ (∫ (x : ℝ) in 0..s_r N, F x) + ∫ (x : ℝ) in Set.Ioi (s_r N), F x ∂volume
  refine add_nonneg (le_trans (by positivity) (main N le_rfl)) (setIntegral_nonneg measurableSet_Ioi fun r hr => ?_)
  --> r : ℝ;  hr : r ∈ Set.Ioi (s_r N)  ⊢ 0 ≤ F r
  have : 0 ≤ vr r := div_nonneg (by linarith [gTail_le 0 abs_one p (le_of_lt hr)]) hb.le
  simp only [F]; /-> ⊢ 0 ≤ 1 * ((r ^ 2 * deriv R r ^ 2 + ↑l * (↑l + 1) * R r ^ 2) / 2) + r ^ 2 * vr r * R r ^ 2 -/ positivity

@[fun_prop] theorem slow_vr (c : Space) : Slow fun x : Space => vr ‖x - c‖ := by
  change Slow fun x : Space => (17 * Gs 0 (x - c) + r_e) / r_be; fun_prop

theorem count (H : Rad.Facts) (c : Space) : IndexLE Trial (fun f => form₁ (fun x => vr ‖x - c‖) f f) s_count := by
  have hw := (slow_vr c).weight
  --> hw : Weight fun x => vr ‖x - c‖
  suffices h : FewBelow Test (form₁ fun x => vr ‖x - c‖) 0 s_count by simpa [FewBelow] using fewBelow_trial hw h
  have top := H.2.2.2.2.2.2.2.1.2.2.1
  --> top : s_cuts s_L = 0
  have st := @sturm H
  --> st : ∀ {l : ℕ}, l ≤ s_L → ∀ {R : ℝ → ℝ}, Test R → (∀ i < 6000, s_y l i 1 < s_y l (i + 1) 0 → R (s_r (i + 1)) = 0) → 0 ≤ radialEnergy 1 vr l R
  unfold s_count s_cuts at *
  --> top : (∑ i ∈ range 6000, if s_y s_L i 1 < s_y s_L (i + 1) 0 then 1 else 0) = 0
  --> ⊢ FewBelow Test (form₁ fun x => vr ‖x - c‖) 0 (∑ l ∈ range s_L, (2 * l + 1) * ∑ i ∈ range 6000, if s_y l i 1 < s_y l (i + 1) 0 then 1 else 0)
  generalize 6000 = N at st top ⊢
  --> N : ℕ;  st : ∀ {l : ℕ}, l ≤ s_L → ∀ {R : ℝ → ℝ}, Test R → (∀ i < N, …) → 0 ≤ radialEnergy 1 vr l R
  --> top : (∑ i ∈ range N, if s_y s_L i 1 < s_y s_L (i + 1) 0 then 1 else 0) = 0
  --> ⊢ FewBelow Test (form₁ fun x => vr ‖x - c‖) 0 (∑ l ∈ range s_L, (2 * l + 1) * ∑ i ∈ range N, …)
  refine IndexLE.of_conditions (isL2Form_form₁ hw).test.toIsSubspace
    ((range s_L).sigma fun l => Finset.Icc (-l : ℤ) l ×ˢ {i ∈ range N | s_y l i 1 < s_y l (i + 1) 0})
    (fun a f => partialWave c a.1 a.2.1 f (s_r (a.2.2 + 1))) (fun a _ t f g hf hg => ?_) ?_ fun f hf h => ?_
  --> a : (_ : ℕ) × ℤ × ℕ
  --> x✝ : a ∈ (range s_L).sigma fun l => Icc (-↑l) ↑l ×ˢ {i ∈ range N | s_y l i 1 < s_y l (i + 1) 0}
  --> t : ℝ;  f g : Space → ℝ;  hf : Test f;  hg : Test g
  --> ⊢ (fun f => partialWave c a.fst a.snd.1 f (s_r (a.snd.2 + 1))) (t • f + g) = t * (fun f => partialWave c a.fst a.snd.1 f (s_r (a.snd.2 + 1))) f + (fun f => partialWave c a.fst a.snd.1 f (s_r (a.snd.2 + 1))) g
  · have cf := hf.smooth.continuous; have cg := hg.smooth.continuous
    --> cf : Continuous f;  cg : Continuous g
    simp only [partialWave, Pi.add_apply, Pi.smul_apply, smul_eq_mul, mul_add, mul_left_comm _ t]
    --> ⊢ ∫ (ω : Space), t * (solidHarmonic a.fst a.snd.1 ω * f (c + s_r (a.snd.2 + 1) • ω)) + solidHarmonic a.fst a.snd.1 ω * g (c + s_r (a.snd.2 + 1) • ω) ∂solidAngle = t * ∫ (ω : Space), solidHarmonic a.fst a.snd.1 ω * f (c + s_r (a.snd.2 + 1) • ω) ∂solidAngle + ∫ (ω : Space), solidHarmonic a.fst a.snd.1 ω * g (c + s_r (a.snd.2 + 1) • ω) ∂solidAngle
    rw [integral_add (integrable_solidAngle (by fun_prop)) (integrable_solidAngle (by fun_prop)), integral_const_mul]
  --> ⊢ #((range s_L).sigma fun l => Icc (-↑l) ↑l ×ˢ {i ∈ range N | s_y l i 1 < s_y l (i + 1) 0}) ≤ ∑ l ∈ range s_L, …
  · rw [card_sigma]; refine sum_le_sum fun l _ => ?_
    --> l : ℕ;  x✝ : l ∈ range s_L  ⊢ #(Icc (-↑l) ↑l ×ˢ …) ≤ …
    rw [card_product, card_filter, Int.card_Icc]; /-> ⊢ ((↑l + 1 - -↑l).toNat * …) ≤ (2 * l + 1) * ∑ i ∈ range N, if s_y l i 1 < s_y l (i + 1) 0 then 1 else 0 -/ exact Nat.mul_le_mul_right _ (by omega)
  --> f : Space → ℝ;  hf : Test f
  --> h : ∀ a ∈ (range s_L).sigma fun l => Icc (-↑l) ↑l ×ˢ {i ∈ range N | s_y l i 1 < s_y l (i + 1) 0}, partialWave c a.fst a.snd.1 f (s_r (a.snd.2 + 1)) = 0
  --> ⊢ 0 ≤ form₁ (fun x => vr ‖x - c‖) f f - 0 * ∫ (x : Space), f x ^ 2
  · have := sum_radialEnergy_le (w := 1) (v := vr) c s_L hf (by simp) continuous_one.locallyIntegrable
      (Continuous.locallyIntegrable (by fun_prop)) measurable_one cont_vr.measurable fun R hR =>
      st le_rfl hR fun i hi k => by simpa [k] using sum_eq_zero_iff.1 top i (mem_range.2 hi)
    --> this : ∑ l ∈ range s_L, ∑ m ∈ Icc (-↑l) ↑l, radialEnergy 1 vr l (partialWave c l m f) ≤ ∫ (x : Space), 1 ‖x - c‖ * (gradSq f x / 2) + vr ‖x - c‖ * f x ^ 2
    refine (le_trans (sum_nonneg fun l hl => sum_nonneg fun m hm => ?_) this).trans_eq ?_
    --> l : ℕ;  hl : l ∈ range s_L;  m : ℤ;  hm : m ∈ Icc (-↑l) ↑l
    --> ⊢ 0 ≤ radialEnergy 1 vr l (partialWave c l m f)
    · exact st (mem_range.1 hl).le (test_partialWave hf ..) fun i hi k => h ⟨l, m, i⟩
        (mem_sigma.2 ⟨hl, mem_product.2 ⟨hm, mem_filter.2 ⟨mem_range.2 hi, k⟩⟩⟩)
    --> ⊢ ∫ (x : Space), 1 ‖x - c‖ * (gradSq f x / 2) + vr ‖x - c‖ * f x ^ 2 = …
    · simp [form₁, gradSq, sum_div, sq]
end S
end
end

-- Module Two
section
noncomputable section
namespace S
open QM Finset Numerics
abbrev V2 := RS (Config 2)
def tp : V →ₗ[ℝ] V →ₗ[ℝ] V2 := LinearMap.mk₂ ℝ (fun u v => mkR (fun x => ev u (x 0) * ev v (x 1)) ((rapid_ev u).pair (rapid_ev v)))
  (fun _ _ _ => ev_ext fun _ => add_mul ..) (fun _ _ _ => ev_ext fun _ => mul_assoc ..)
  (fun _ _ _ => ev_ext fun _ => mul_add ..) (fun _ _ _ => ev_ext fun _ => mul_left_comm ..)
theorem ev_tp (u v : V) (x : Config 2) : ev (tp u v) x = ev u (x 0) * ev v (x 1) := rfl
def MM (w : ℕ) : V2 →ₗ[ℝ] V2 →ₗ[ℝ] ℝ := wip (fun x => Gs w (x 0 - x 1)) (by fun_prop)
def JJ (w : ℕ) : V →ₗ[ℝ] V →ₗ[ℝ] ℝ := tp.compr₂
  { toFun := fun F => ∫ x : Config 2, Gs w (x 0 - x 1) * ev F x
    map_add' := fun _ _ => by simp only [ev_add, mul_add]; /-> ⊢ ∫ (x : Config 2), Gs w (x 0 - x 1) * ev x✝¹ x + Gs w (x 0 - x 1) * ev x✝ x = (∫ (x : Config 2), Gs w (x 0 - x 1) * ev x✝¹ x) + ∫ (x : Config 2), Gs w (x 0 - x 1) * ev x✝ x -/ exact integral_add (by fun_prop) (by fun_prop)
    map_smul' := fun c _ => by simp only [ev_smul, mul_left_comm _ c, integral_const_mul]; rfl }
theorem JJ_def (w : ℕ) (u v : V) : JJ w u v = ∫ x : Config 2, Gs w (x 0 - x 1) * (ev u (x 0) * ev v (x 1)) := rfl
theorem MM_tp (w : ℕ) (a b c d : V) : MM w (tp a b) (tp c d) = JJ w (mulV a c) (mulV b d) := by
  simp only [MM, wip_eq, JJ_def, ev_tp, ev_mul]; congr 1; ext; /-> x✝ : Config 2  ⊢ Gs w (x✝ 0 - x✝ 1) * (ev a (x✝ 0) * ev b (x✝ 1) * (ev c (x✝ 0) * ev d (x✝ 1))) = Gs w (x✝ 0 - x✝ 1) * (ev a (x✝ 0) * ev c (x✝ 0) * (ev b (x✝ 1) * ev d (x✝ 1))) -/ ring
theorem JJ_prod (w : ℕ) (u v : V) : JJ w u v = ∫ p : Space × Space, ev u p.1 * ev v p.2 * Gs w (p.1 - p.2) := by
  rw [JJ_def, ← (volume_preserving_finTwoArrow Space).integral_comp']
  --> ⊢ ∫ (x : Config 2), Gs w (x 0 - x 1) * (ev u (x 0) * ev v (x 1)) = ∫ (x : Fin 2 → Space), ev u (MeasurableEquiv.finTwoArrow x).1 * ev v (MeasurableEquiv.finTwoArrow x).2 * Gs w ((MeasurableEquiv.finTwoArrow x).1 - (MeasurableEquiv.finTwoArrow x).2)
  congr 1; ext; /-> x✝ : Config 2  ⊢ Gs w (x✝ 0 - x✝ 1) * (ev u (x✝ 0) * ev v (x✝ 1)) = ev u (MeasurableEquiv.finTwoArrow x✝).1 * ev v (MeasurableEquiv.finTwoArrow x✝).2 * Gs w ((MeasurableEquiv.finTwoArrow x✝).1 - (MeasurableEquiv.finTwoArrow x✝).2) -/ exact mul_comm ..
theorem JJ_eq (w : ℕ) (u v : V) : JJ w u v = ∫ x, ∫ y, ev u x * ev v y * Gs w (x - y) := by
  rw [JJ_prod]; simp only [mul_comm _ (Gs w _)]; /-> ⊢ ∫ (p : Space × Space), Gs w (p.1 - p.2) * (ev u p.1 * ev v p.2) = ∫ (x : Space) (y : Space), Gs w (x - y) * (ev u x * ev v y) -/ exact integral_prod _ (HermiteGaussian.integrable_pair (weight_Gs w Tempered.id) (rapid_ev u) (rapid_ev v))
theorem Gs_rev (w : ℕ) (x y : Space) : Gs w (x - y) = Gs w (y - x) := by unfold Gs; /-> ⊢ Gr w ‖x - y‖ = Gr w ‖y - x‖ -/ rw [norm_sub_rev]
theorem JJ_comm (w : ℕ) (u v : V) : JJ w u v = JJ w v u := by
  rw [JJ_prod, JJ_prod, Measure.volume_eq_prod, ← integral_prod_swap]
  --> ⊢ ∫ (z : Space × Space), ev u z.swap.1 * ev v z.swap.2 * Gs w (z.swap.1 - z.swap.2) ∂volume.prod volume = ∫ (p : Space × Space), ev v p.1 * ev u p.2 * Gs w (p.1 - p.2) ∂volume.prod volume
  congr 1; ext p; rw [Gs_rev]; /-> p : Space × Space  ⊢ ev u p.swap.1 * ev v p.swap.2 * Gs w (p.swap.2 - p.swap.1) = ev v p.1 * ev u p.2 * Gs w (p.1 - p.2) -/ simp [mul_comm]
theorem slow_g {a : ℝ} (h : 0 ≤ a) (C : Space) : Slow fun x : Space => Real.exp (-a * ‖x - C‖ ^ 2) :=
  ((Tempered.id.sub (.const C)).gaussian h).slow

theorem herm_two (w : ℕ) {p q : ℝ} (hp : 0 < p) (hq : 0 < q) (P Q : Space) (t u v t' u' v' : ℕ) :
    ∫ x, ∫ y, hermiteGauss p ![t, u, v] (P - x) * hermiteGauss q ![t', u', v'] (Q - y) * Gs w (x - y) =
      (-1) ^ (t' + u' + v') * ∑ j ∈ range (gN w), gC w j * convC p q * convC (convA p q) (gA w j) *
        hermiteGauss (convA (convA p q) (gA w j)) ![t + t', u + u', v + v'] (P - Q) := by
  have hr : 0 < p * q / (p + q) := by positivity
  rw [hermiteGauss_interaction hp hq (K := Gs w) (weight_Gs w Tempered.id), mul_assoc]
  --> ⊢ (-1) ^ (![t', u', v'] 0 + ![t', u', v'] 1 + ![t', u', v'] 2) * (√(Real.pi / (p + q)) ^ 3 * ∫ (x : Space), Gs w (x - Q) * hermiteGauss (p * q / (p + q)) (![t, u, v] + ![t', u', v']) (P - x)) = …
  congr 1
  --> ⊢ √(Real.pi / (p + q)) ^ 3 * … = …
  simp only [Gs, Gr, sum_mul, mul_assoc]
  --> ⊢ √(Real.pi / (p + q)) ^ 3 * ∫ (x : Space), ∑ x_1 ∈ range (gN w), gC w x_1 * (Real.exp (-gA w x_1 * ‖x - Q‖ ^ 2) * …) = ∑ x ∈ range (gN w), gC w x * (convC p q * (convC (convA p q) (gA w x) * hermiteGauss (convA (convA p q) (gA w x)) ![t + t', u + u', v + v'] (P - Q)))
  rw [integral_finsetSum _ fun j _ => (((HermiteGaussian.rapid hr).slow_mul (slow_g (gA_nonneg w j) Q)).const_mul _).integrable, mul_sum]
  --> ⊢ ∑ i ∈ range (gN w), √(Real.pi / (p + q)) ^ 3 * ∫ (a : Space), gC w i * (Real.exp (-gA w i * ‖a - Q‖ ^ 2) * hermiteGauss (p * q / (p + q)) (![t, u, v] + ![t', u', v']) (P - a)) = …
  refine pull1 fun j _ => ?_
  --> j : ℕ;  x✝ : j ∈ range (gN w)
  --> ⊢ √(Real.pi / (p + q)) ^ 3 * ∫ (a : Space), gC w j * (Real.exp (-gA w j * ‖a - Q‖ ^ 2) * …) = gC w j * (convC p q * (convC (convA p q) (gA w j) * hermiteGauss (convA (convA p q) (gA w j)) ![t + t', u + u', v + v'] (P - Q)))
  rw [integral_const_mul, hermiteGauss_gaussian hr (gA_nonneg w j)]
  --> ⊢ √(Real.pi / (p + q)) ^ 3 * (gC w j * (√(Real.pi / (p * q / (p + q) + gA w j)) ^ 3 * hermiteGauss (p * q / (p + q) * gA w j / (p * q / (p + q) + gA w j)) (![t, u, v] + ![t', u', v']) (P - Q))) = …
  simp only [convC, convA, Matrix.cons_add_cons, Matrix.empty_add_empty]; /-> ⊢ √(Real.pi / (p + q)) ^ 3 * (gC w j * (… * hermiteGauss … ![t + t', u + u', v + v'] (P - Q))) = gC w j * (√(Real.pi / (p + q)) ^ 3 * (√(Real.pi / (p * q / (p + q) + gA w j)) ^ 3 * hermiteGauss (p * q / (p + q) * gA w j / (p * q / (p + q) + gA w j)) ![t + t', u + u', v + v'] (P - Q))) -/ ring
end S
open Lean Elab Tactic Meta in
elab "fact " h:ident : tactic => withMainContext do
  let mut e ← elabTerm h none
  let mut t ← whnf (← inferType e)
  let g ← getMainGoal
  for _ in [0:200] do
    let some (a, b) := t.and? | throwError "no such fact"
    if ← withTransparency .instances (isDefEq a (← g.getType)) then
      g.assign (mkApp3 (mkConst ``And.left) a b e); return
    e := mkApp3 (mkConst ``And.right) a b e; t := b
open Lean Elab Term Meta in
/-- The first fact that mentions a constant. -/
elab "fact%" h:ident c:ident : term => do
  let mut e ← elabTerm h none
  let mut t ← whnf (← inferType e)
  for _ in [0:200] do
    let some (a, b) := t.and? | throwError "no such fact"
    if (a.find? (·.isConstOf (`Numerics ++ c.getId))).isSome then return mkApp3 (mkConst ``And.left) a b e
    e := mkApp3 (mkConst ``And.right) a b e; t := b
  throwError "no such fact"
namespace S
open QM Finset Numerics
theorem tr_lt {a b n : ℕ} (ha : a < n) (hb : b < n) : tr a b < tri n := by
  unfold tr; split_ifs with h
  exacts [tri_lt h ha, tri_lt (by omega) hb]
theorem mul_tr (b : ℕ → V) (k l : ℕ) : mulV (b (tA (tr k l))) (b (tB (tr k l))) = mulV (b k) (b l) := by
  rcases tr_cases k l with ⟨h, g⟩ | ⟨h, g⟩ <;> rw [h, g]
  --> h : tA (tr k l) = l;  g : tB (tr k l) = k  ⊢ (mulV (b l)) (b k) = (mulV (b k)) (b l)
  exact mulV_comm ..
theorem transform (w : ℕ) (b : ℕ → V) {N r : ℕ} (n : ℕ → ℕ) (i : ℕ → ℕ → ℕ) (c : ℕ → ℕ → ℝ) (U : ℕ → ℕ → ℕ) (G F : ℕ → ℕ → ℝ)
    (hU : ∀ p < r, ∀ K < N, U p K ≤ n p ∧ ∀ s < n p, s < U p K ∧ i p s ≤ K ∨ U p K ≤ s ∧ K < i p s) (hi : ∀ p < r, ∀ s < n p, i p s < N)
    (hG : ∀ k < N, ∀ l < N, ∀ m < N, ∀ n < N, G (tr k l) (tr m n) = JJ w (mulV (b k) (b l)) (mulV (b m) (b n)))
    (hF : ∀ I < tri r, ∀ J, F I J = ∑ s ∈ range (n (tA J)), c (tA J) s * ∑ t ∈ range (n (tB J)), c (tB J) t *
      let e := tr (i (tA J) s) (i (tB J) t)
      ∑ u ∈ range (U (tA I) (tA e)), c (tA I) u * ∑ v ∈ range (U (tB I) (tA e)),
        (if max (i (tA I) u) (i (tB I) v) < tA e then c (tB I) v else c (tB I) v / 2) * G e (tr (i (tA I) u) (i (tB I) v))) :
    let o := fun p => ∑ s ∈ range (n p), c p s • b (i p s)
    ∀ k < r, ∀ l < r, ∀ m < r, ∀ j < r, F (tr k l) (tr m j) + F (tr m j) (tr k l) = JJ w (mulV (o k) (o l)) (mulV (o m) (o j)) := by
  intro o k hk l hl m hm j hj
  --> o : ℕ → ↥V;  k : ℕ;  hk : k < r;  l : ℕ;  hl : l < r;  m : ℕ;  hm : m < r;  j : ℕ;  hj : j < r
  rw [← mul_tr o k l, ← mul_tr o m j]
  --> ⊢ … = ((JJ w) ((mulV (o (tA (tr k l)))) (o (tB (tr k l))))) ((mulV (o (tA (tr m j)))) (o (tB (tr m j))))
  have hI := tr_lt hk hl; have hJ := tr_lt hm hj
  --> hI : tr k l < tri r;  hJ : tr m j < tri r
  generalize tr k l = I at *; generalize tr m j = J at *
  --> I : ℕ;  hI : I < tri r;  J : ℕ;  hJ : J < tri r
  --> ⊢ F I J + F J I = ((JJ w) ((mulV (o (tA I))) (o (tB I)))) ((mulV (o (tA J))) (o (tB J)))
  let W (a b : ℕ) : ℝ := if a < b then 1 else if a = b then 1 / 2 else 0
  have cut {p K : ℕ} (hp : p < r) (hK : K < N) (f : ℕ → ℝ) (h : ∀ s, K < i p s → f s = 0) :
      ∑ s ∈ range (n p), f s = ∑ s ∈ range (U p K), f s :=
    (sum_subset (range_subset_range.2 (hU p hp K hK).1) fun s h1 h2 =>
      h s (((hU p hp K hK).2 s (mem_range.1 h1)).elim (fun h => absurd (mem_range.2 h.1) h2) And.right)).symm
  have inn {p K s : ℕ} (hp : p < r) (hK : K < N) (h : s ∈ range (U p K)) : i p s ≤ K := by
    have := mem_range.1 h; have a := hU p hp K hK; have := a.2 s (by omega); /-> this✝ : s < U p K;  a : U p K ≤ n p ∧ ∀ s < n p, s < U p K ∧ i p s ≤ K ∨ U p K ≤ s ∧ K < i p s;  this : s < U p K ∧ i p s ≤ K ∨ U p K ≤ s ∧ K < i p s -/ omega
  have key {I J} (hI : I < tri r) (hJ : J < tri r) : F I J = ∑ s ∈ range (n (tA J)), c (tA J) s * ∑ t ∈ range (n (tB J)), c (tB J) t *
      ∑ u ∈ range (n (tA I)), c (tA I) u * ∑ v ∈ range (n (tB I)), c (tB I) v *
      (W (max (i (tA I) u) (i (tB I) v)) (max (i (tA J) s) (i (tB J) t)) *
        JJ w (mulV (b (i (tA J) s)) (b (i (tB J) t))) (mulV (b (i (tA I) u)) (b (i (tB I) v)))) := by
    rw [hF I hI]
    --> ⊢ (∑ s ∈ range (n (tA J)), c (tA J) s * ∑ t ∈ range (n (tB J)), c (tB J) t * let e := tr (i (tA J) s) (i (tB J) t); ∑ u ∈ range (U (tA I) (tA e)), c (tA I) u * ∑ v ∈ range (U (tB I) (tA e)), (if max (i (tA I) u) (i (tB I) v) < tA e then c (tB I) v else c (tB I) v / 2) * G e (tr (i (tA I) u) (i (tB I) v))) = …
    obtain ⟨a1, a2⟩ := tri_surj hI; obtain ⟨b1, b2⟩ := tri_surj hJ
    --> a1 : tA I < r;  a2 : tB I < r;  b1 : tA J < r;  b2 : tB J < r
    refine pull1 fun s hs => congrArg _ (pull1 fun t ht => congrArg _ ?_)
    --> s : ℕ;  hs : s ∈ range (n (tA J));  t : ℕ;  ht : t ∈ range (n (tB J))
    --> ⊢ (let e := tr (i (tA J) s) (i (tB J) t); …) = …
    have x := hi _ b1 s (mem_range.1 hs); have y := hi _ b2 t (mem_range.1 ht)
    --> x : i (tA J) s < N;  y : i (tB J) t < N
    have hK := max_lt x y
    --> hK : max (i (tA J) s) (i (tB J) t) < N
    simp only [tA_tr]
    --> ⊢ ∑ x ∈ range (U (tA I) (max (i (tA J) s) (i (tB J) t))), c (tA I) x * ∑ x_1 ∈ range (U (tB I) (max (i (tA J) s) (i (tB J) t))), (if max (i (tA I) x) (i (tB I) x_1) < max (i (tA J) s) (i (tB J) t) then c (tB I) x_1 else c (tB I) x_1 / 2) * G (tr (i (tA J) s) (i (tB J) t)) (tr (i (tA I) x) (i (tB I) x_1)) = …
    have W0 {a b : ℕ} (h : b < a) : W a b = 0 := by simp [W, h.not_gt, h.ne']
    rw [cut a1 hK _ fun u h => by simp [W0 (lt_max_of_lt_left h)]]
    --> ⊢ … = ∑ s_1 ∈ range (U (tA I) (max (i (tA J) s) (i (tB J) t))), c (tA I) s_1 * ∑ v ∈ range (n (tB I)), c (tB I) v * (W (max (i (tA I) s_1) (i (tB I) v)) (max (i (tA J) s) (i (tB J) t)) * … ((mulV (b (i (tA I) s_1))) (b (i (tB I) v))))
    refine pull1 fun u hu => congrArg _ ?_
    --> u : ℕ;  hu : u ∈ range (U (tA I) (max (i (tA J) s) (i (tB J) t)))
    --> ⊢ ∑ x ∈ …, (if max (i (tA I) u) (i (tB I) x) < max (i (tA J) s) (i (tB J) t) then c (tB I) x else c (tB I) x / 2) * G (tr (i (tA J) s) (i (tB J) t)) (tr (i (tA I) u) (i (tB I) x)) = ∑ v ∈ range (n (tB I)), c (tB I) v * (W (max (i (tA I) u) (i (tB I) v)) (max (i (tA J) s) (i (tB J) t)) * … ((mulV (b (i (tA I) u))) (b (i (tB I) v))))
    rw [cut a2 hK _ fun u h => by simp [W0 (lt_max_of_lt_right h)]]
    --> ⊢ … = ∑ s_1 ∈ range (U (tB I) (max (i (tA J) s) (i (tB J) t))), c (tB I) s_1 * (W (max (i (tA I) u) (i (tB I) s_1)) (max (i (tA J) s) (i (tB J) t)) * … ((mulV (b (i (tA I) u))) (b (i (tB I) s_1))))
    refine pull1 fun v hv => ?_
    --> v : ℕ;  hv : v ∈ range (U (tB I) (max (i (tA J) s) (i (tB J) t)))
    --> ⊢ (if max (i (tA I) u) (i (tB I) v) < max (i (tA J) s) (i (tB J) t) then c (tB I) v else c (tB I) v / 2) * G (tr (i (tA J) s) (i (tB J) t)) (tr (i (tA I) u) (i (tB I) v)) = c (tB I) v * (W (max (i (tA I) u) (i (tB I) v)) (max (i (tA J) s) (i (tB J) t)) * … ((mulV (b (i (tA I) u))) (b (i (tB I) v))))
    have := inn a1 hK hu; have := inn a2 hK hv
    --> this✝ : i (tA I) u ≤ max (i (tA J) s) (i (tB J) t);  this : i (tB I) v ≤ max (i (tA J) s) (i (tB J) t)
    rw [hG _ x _ y _ (by omega) _ (by omega)]
    --> ⊢ … * … = c (tB I) v * (W (max (i (tA I) u) (i (tB I) v)) (max (i (tA J) s) (i (tB J) t)) * ((JJ w) ((mulV (b (i (tA J) s))) (b (i (tB J) t)))) ((mulV (b (i (tA I) u))) (b (i (tB I) v))))
    simp only [W]; /-> ⊢ … = c (tB I) v * ((if max (i (tA I) u) (i (tB I) v) < max (i (tA J) s) (i (tB J) t) then 1 else if max (i (tA I) u) (i (tB I) v) = max (i (tA J) s) (i (tB J) t) then 1 / 2 else 0) * …) -/ split_ifs <;> first | ring1 | omega
  trans ∑ s ∈ range (n (tA I)), ∑ t ∈ range (n (tB I)), ∑ u ∈ range (n (tA J)), ∑ v ∈ range (n (tB J)),
    c (tA I) s * c (tB I) t * c (tA J) u * c (tB J) v *
    (W (max (i (tA I) s) (i (tB I) t)) (max (i (tA J) u) (i (tB J) v)) *
      JJ w (mulV (b (i (tA J) u)) (b (i (tB J) v))) (mulV (b (i (tA I) s)) (b (i (tB I) t))) +
     W (max (i (tA J) u) (i (tB J) v)) (max (i (tA I) s) (i (tB I) t)) *
      JJ w (mulV (b (i (tA I) s)) (b (i (tB I) t))) (mulV (b (i (tA J) u)) (b (i (tB J) v))))
  · rw [key hI hJ, key hJ hI]; simp only [mul_add, sum_add_distrib]
    congr 1 <;> sum_ring
  · have e (a b : ℕ) (x y : V) : W a b * JJ w y x + W b a * JJ w x y = JJ w x y := by
      rw [JJ_comm]; simp only [W]; /-> ⊢ (if a < b then 1 else if a = b then 1 / 2 else 0) * ((JJ w) x) y + (if b < a then 1 else if b = a then 1 / 2 else 0) * ((JJ w) x) y = ((JJ w) x) y -/ split_ifs <;> first | omega | ring1
    simp only [e, o]; lin; sum_ring
end S
namespace S
open QM Finset Numerics
theorem sparse3 {A B C n : ℕ} {a b c : ℕ → ℕ} {E : ℕ → ℕ → ℕ → ℝ} (f : ℕ → ℕ → ℕ → V)
    (h : (∀ s < n, a s < A ∧ b s < B ∧ c s < C) ∧ ∀ t < A, ∀ u < B, ∀ v < C,
      (∑ s ∈ range n, if a s = t ∧ b s = u ∧ c s = v then 1 else 0) = 1 ∨ E t u v = 0) :
    ∑ t ∈ range A, ∑ u ∈ range B, ∑ v ∈ range C, E t u v • f t u v = ∑ s ∈ range n, E (a s) (b s) (c s) • f (a s) (b s) (c s) := by
  trans ∑ t ∈ range A, ∑ u ∈ range B, ∑ v ∈ range C, ∑ s ∈ range n, (if a s = t ∧ b s = u ∧ c s = v then 1 else 0) • (E t u v • f t u v)
  --> ⊢ … = ∑ t ∈ range A, ∑ u ∈ range B, ∑ v ∈ range C, ∑ s ∈ range n, (if a s = t ∧ b s = u ∧ c s = v then 1 else 0) • E t u v • f t u v
  · refine pull1 fun t ht => pull1 fun u hu => pull1 fun v hv => ?_
    --> t : ℕ;  ht : t ∈ range A;  u : ℕ;  hu : u ∈ range B;  v : ℕ;  hv : v ∈ range C
    --> ⊢ E t u v • f t u v = ∑ s ∈ range n, (if a s = t ∧ b s = u ∧ c s = v then 1 else 0) • E t u v • f t u v
    rw [← sum_smul]
    --> ⊢ E t u v • f t u v = (∑ i ∈ range n, if a i = t ∧ b i = u ∧ c i = v then 1 else 0) • E t u v • f t u v
    rcases h.2 t (mem_range.1 ht) u (mem_range.1 hu) v (mem_range.1 hv) with h | h <;> rw [h] <;> simp
  --> ⊢ ∑ t ∈ range A, ∑ u ∈ range B, ∑ v ∈ range C, ∑ s ∈ range n, (if a s = t ∧ b s = u ∧ c s = v then 1 else 0) • E t u v • f t u v = …
  · refine (pull4 fun s hs => ?_).symm
    --> s : ℕ;  hs : s ∈ range n
    --> ⊢ … = ∑ j ∈ range A, ∑ k ∈ range B, ∑ l ∈ range C, (if a s = j ∧ b s = k ∧ c s = l then 1 else 0) • E j k l • f j k l
    obtain ⟨x, y, z⟩ := h.1 s (mem_range.1 hs)
    --> x : a s < A;  y : b s < B;  z : c s < C
    simp [ite_and, x, y, z]
theorem fold_eq {m : ℕ} {G : ℕ → ℕ → ℝ} (e f : ℕ) (h : G f e = G e f) (hb : max e f < m) :
    (if max e f - min e f ≤ m / 2 then G (min e f) (if min e f + (max e f - min e f) < m then min e f + (max e f - min e f) else min e f + (max e f - min e f) - m)
    else G (max e f) (if max e f + (min e f + m - max e f) < m then max e f + (min e f + m - max e f) else max e f + (min e f + m - max e f) - m)) = G e f := by
  rw [show min e f + (max e f - min e f) = max e f by omega, show max e f + (min e f + m - max e f) = min e f + m by omega, if_pos hb,
    if_neg (show ¬ min e f + m < m by omega), Nat.add_sub_cancel]
  --> ⊢ (if max e f - min e f ≤ m / 2 then G (min e f) (max e f) else G (max e f) (min e f)) = G e f
  rcases le_total e f with c | c <;> simp [c, h]
end S
namespace S
theorem bsearch {O C : ℕ → ℕ} {S : ℕ → ℕ → ℕ → ℕ → ℕ} (hO : ∀ q, O (q + 1) = O q + C q)
    (hS : ∀ k lo hi i, S k lo hi i = if k = 0 then lo else if O ((lo + hi) / 2) ≤ i then S (k - 1) ((lo + hi) / 2) hi i else S (k - 1) lo ((lo + hi) / 2) i)
    {q h : ℕ} (hh : h < C q) (k lo hi : ℕ) (a : lo ≤ q) (b : q < hi) (c : hi ≤ lo + 2 ^ k) : S k lo hi (O q + h) = q := by
  have m : Monotone O := monotone_nat_of_le_succ fun q => by rw [hO]; /-> hh : h < C q✝;  a : lo ≤ q✝;  b : q✝ < hi  ⊢ O q ≤ O q + C q -/ omega
  induction k generalizing lo hi with
  --> c : hi ≤ lo + 2 ^ 0  ⊢ S 0 lo hi (O q + h) = q
  | zero => rw [hS, if_pos rfl]; /-> ⊢ lo = q -/ omega
  | succ k ih =>
    --> ih : ∀ (lo hi : ℕ), lo ≤ q → q < hi → hi ≤ lo + 2 ^ k → S k lo hi (O q + h) = q
    --> c : hi ≤ lo + 2 ^ (k + 1)  ⊢ S (k + 1) lo hi (O q + h) = q
    rw [hS, if_neg (by omega), Nat.add_sub_cancel]; split_ifs with d
    --> d : O ((lo + hi) / 2) ≤ O q + h  ⊢ S k ((lo + hi) / 2) hi (O q + h) = q
    · refine ih _ _ (not_lt.1 fun e => ?_) b (by omega)
      --> e : q < (lo + hi) / 2  ⊢ False
      have := m (show q + 1 ≤ _ from e); rw [hO] at this; /-> this : O q + C q ≤ O ((lo + hi) / 2) -/ omega
    --> d : ¬O ((lo + hi) / 2) ≤ O q + h  ⊢ S k lo ((lo + hi) / 2) (O q + h) = q
    · exact ih _ _ a (not_le.1 fun e => by have := m e; omega) (by omega)
end S
end
end

-- Module UEri
def UEri.Facts : Prop :=
  (∀ «e» : ℕ, «e» < (Numerics.«tri» (Numerics.«u_n»)) → ((∀ «s» : ℕ, «s» < (Numerics.«u_en» «e») → ((((Numerics.«u_ec» «e» «s») / (256 : ℕ)) < (((((Numerics.«u_eK» «e») / (64 : ℕ)) % (8 : ℕ)) + (((Numerics.«u_eL» «e») / (64 : ℕ)) % (8 : ℕ))) + (1 : ℕ))) ∧ … (the rest restates the numerics in Lean)
section
noncomputable section
namespace S
open QM Finset Numerics
theorem u_sa_pos (a : ℕ) : 0 < u_sa a := posi_pos _
theorem u_pp_pos (g : ℕ) : 0 < u_pp g := add_pos (u_sa_pos _) (u_sa_pos _)
def u_kf (k : ℕ) : V := mkR (gto (u_sa (k / 512)) (CV (u_sc (k / 512))) ![k / 64 % 8, k / 8 % 8, k % 8]) (rapid_gto (u_sa_pos _))
@[fun_prop] theorem u_kf_trial (k : ℕ) : Trial (ev (u_kf k)) := trial_gto (u_sa_pos _)
def u_PV (g : ℕ) : Space := .toLp 2 fun k => cX (u_sc (tA g)) k + u_pu g k
def u_HG (g t u v : ℕ) : V := mkR (fun x => hermiteGauss (u_pp g) ![t, u, v] (u_PV g - x)) (HermiteGaussian.rapid (u_pp_pos g))
theorem u_E_eq (g k i j t : ℕ) : u_E g k i j t =
    qm_product (u_sa (tA g)) (cX (u_sc (tA g)) k) i (u_sa (tB g)) (cX (u_sc (tB g)) k) j t := by
  simp only [qm_product]
  --> ⊢ u_E g k i j t = Real.exp (-(u_sa (tA g) * u_sa (tB g) / (u_sa (tA g) + u_sa (tB g))) * (cX (u_sc (tA g)) k - cX (u_sc (tB g)) k) ^ 2) * qm_expansion i j t (1 / (2 * (u_sa (tA g) + u_sa (tB g)))) (u_sa (tB g) * (cX (u_sc (tB g)) k - cX (u_sc (tA g)) k) / (u_sa (tA g) + u_sa (tB g))) (u_sa (tA g) * (cX (u_sc (tA g)) k - cX (u_sc (tB g)) k) / (u_sa (tA g) + u_sa (tB g)))
  induction i generalizing t with
  | zero =>
    --> ⊢ u_E g k 0 j t = … * qm_expansion 0 j t … … …
    induction j generalizing t with
    --> ⊢ u_E g k 0 0 t = … * qm_expansion 0 0 t … … …
    | zero => rw [u_E, qm_expansion]; simp [dX_eq, u_pp]
    | succ j ih =>
      --> ih : ∀ (t : ℕ), u_E g k 0 j t = Real.exp (-(u_sa (tA g) * u_sa (tB g) / (u_sa (tA g) + u_sa (tB g))) * (cX (u_sc (tA g)) k - cX (u_sc (tB g)) k) ^ 2) * qm_expansion 0 j t (1 / (2 * (u_sa (tA g) + u_sa (tB g)))) (u_sa (tB g) * (cX (u_sc (tB g)) k - cX (u_sc (tA g)) k) / (u_sa (tA g) + u_sa (tB g))) (u_sa (tA g) * (cX (u_sc (tA g)) k - cX (u_sc (tB g)) k) / (u_sa (tA g) + u_sa (tB g)))
      --> ⊢ u_E g k 0 (j + 1) t = … * qm_expansion 0 (j + 1) t … … …
      rw [u_E, qm_expansion]
      simp only [gt_iff_lt, lt_self_iff_false, if_false, Nat.succ_pos, if_true, Nat.add_sub_cancel, ih, u_ph, u_pv, dX_eq, u_pp]
      split_ifs <;> ring
  | succ i ih =>
    --> ih : ∀ (t : ℕ), u_E g k i j t = Real.exp (-(u_sa (tA g) * u_sa (tB g) / (u_sa (tA g) + u_sa (tB g))) * (cX (u_sc (tA g)) k - cX (u_sc (tB g)) k) ^ 2) * qm_expansion i j t (1 / (2 * (u_sa (tA g) + u_sa (tB g)))) (u_sa (tB g) * (cX (u_sc (tB g)) k - cX (u_sc (tA g)) k) / (u_sa (tA g) + u_sa (tB g))) (u_sa (tA g) * (cX (u_sc (tA g)) k - cX (u_sc (tB g)) k) / (u_sa (tA g) + u_sa (tB g)))
    --> ⊢ u_E g k (i + 1) j t = … * qm_expansion (i + 1) j t … … …
    rw [u_E, qm_expansion]
    simp only [gt_iff_lt, Nat.succ_pos, if_true, Nat.add_sub_cancel, ih, u_ph, u_pu, dX_eq, u_pp]
    split_ifs <;> ring
theorem u_prod {k l : ℕ} (h : l ≤ k) {g : ℕ} (hg : g = tri (k / 512) + l / 512) : mulV (u_kf k) (u_kf l) =
    ∑ t ∈ range (k / 64 % 8 + l / 64 % 8 + 1), u_E g 0 (k / 64 % 8) (l / 64 % 8) t •
    ∑ u ∈ range (k / 8 % 8 + l / 8 % 8 + 1), u_E g 1 (k / 8 % 8) (l / 8 % 8) u •
    ∑ v ∈ range (k % 8 + l % 8 + 1), u_E g 2 (k % 8) (l % 8) v • u_HG g t u v := by
  have ha : tA g = k / 512 := hg ▸ tA_tri (Nat.div_le_div_right h)
  have hb : tB g = l / 512 := hg ▸ tB_tri (Nat.div_le_div_right h)
  have hp := add_pos (u_sa_pos (k / 512)) (u_sa_pos (l / 512))
  --> hp : 0 < u_sa (k / 512) + u_sa (l / 512)
  have : u_PV g = productCentre (u_sa (k / 512)) (CV (u_sc (k / 512))) (u_sa (l / 512)) (CV (u_sc (l / 512))) := by
    unfold u_PV productCentre; congr 1; ext i
    --> i : Fin 3
    --> ⊢ cX (u_sc (tA g)) ↑i + u_pu g ↑i = (u_sa (k / 512) * (CV (u_sc (k / 512))).ofLp i + u_sa (l / 512) * (CV (u_sc (l / 512))).ofLp i) / (u_sa (k / 512) + u_sa (l / 512))
    simp only [u_pu, u_pp, ha, hb, dX_eq, CV_apply]; field_simp; /-> ⊢ cX (u_sc (k / 512)) ↑i * (u_sa (k / 512) + u_sa (l / 512)) + u_sa (l / 512) * (cX (u_sc (l / 512)) ↑i - cX (u_sc (k / 512)) ↑i) = cX (u_sc (k / 512)) ↑i * u_sa (k / 512) + u_sa (l / 512) * cX (u_sc (l / 512)) ↑i -/ ring
  refine ev_ext fun x => ?_
  --> x : Space  ⊢ ev ((mulV (u_kf k)) (u_kf l)) x = ev (∑ t ∈ range (k / 64 % 8 + l / 64 % 8 + 1), …) x
  simp only [ev_mul, ev_sum, ev_smul, u_kf, u_HG, ev_mk, gto_mul hp, u_E_eq, this, u_pp, ha, hb]
  rfl
end S
end

noncomputable section
namespace S
open QM Finset Numerics
theorem u_R_T (H : UEri.Facts) {q h : ℕ} (hq : q < u_RG) (hh : h < u_RC q) : u_RT (u_RO q + h) = u_RR q h := by
  have : u_RG ≤ 1048576 := by fact H
  have := bsearch (O := u_RO) (C := u_RC) (S := u_RS) (fun q => by rw [u_RO]; simp) (fun _ _ _ _ => by rw [u_RS]) hh 20 0 u_RG (by omega) hq (by omega)
  --> this : u_RS 20 0 u_RG (u_RO q + h) = q
  simp only [u_RT, this, Nat.add_sub_cancel_left]
theorem u_R_get (H : UEri.Facts) (q h : ℕ) : u_R q h = u_RR q h := by
  unfold u_R; split_ifs with c
  --> c : q < u_RG ∧ h < u_RC q  ⊢ u_RT (u_RO q + h) = u_RR q h
  exacts [u_R_T H c.1 c.2, rfl]

def u_b (k : ℕ) : V := u_kf (u_key k)
theorem u_dens (H : UEri.Facts) {e : ℕ} (he : e < tri u_n) : mulV (u_b (tA e)) (u_b (tB e)) =
    ∑ s ∈ range (u_en e), u_EE e s • u_HG (u_eG e) (u_ec e s / 256) (u_ec e s / 16 % 16) (u_ec e s % 16) := by
  have : mulV (u_b (tA e)) (u_b (tB e)) = mulV (u_kf (u_eK e)) (u_kf (u_eL e)) := by
    unfold u_eK u_eL u_b
    --> ⊢ (mulV (u_kf (u_key (tA e)))) (u_kf (u_key (tB e))) = (mulV (u_kf (max (u_key (tA e)) (u_key (tB e))))) (u_kf (min (u_key (tA e)) (u_key (tB e))))
    rcases le_total (u_key (tA e)) (u_key (tB e)) with c | c
    --> c : u_key (tA e) ≤ u_key (tB e)
    · rw [max_eq_right c, min_eq_left c, mulV_comm]
    --> c : u_key (tB e) ≤ u_key (tA e)
    · rw [max_eq_left c, min_eq_right c]
  rw [this, u_prod (k := u_eK e) (l := u_eL e) min_le_max (g := u_eG e) rfl]
  --> ⊢ ∑ t ∈ range (u_eK e / 64 % 8 + u_eL e / 64 % 8 + 1), u_E (u_eG e) 0 (u_eK e / 64 % 8) (u_eL e / 64 % 8) t • ∑ u ∈ range (u_eK e / 8 % 8 + u_eL e / 8 % 8 + 1), u_E (u_eG e) 1 (u_eK e / 8 % 8) (u_eL e / 8 % 8) u • ∑ v ∈ range (u_eK e % 8 + u_eL e % 8 + 1), u_E (u_eG e) 2 (u_eK e % 8) (u_eL e % 8) v • u_HG (u_eG e) t u v = …
  refine Eq.trans ?_ (sparse3 (u_HG (u_eG e)) ((fact% H u_E3) e he))
  --> ⊢ … = ∑ t ∈ range (u_eK e / 64 % 8 + u_eL e / 64 % 8 + 1), ∑ u ∈ range (u_eK e / 8 % 8 + u_eL e / 8 % 8 + 1), ∑ v ∈ range (u_eK e % 8 + u_eL e % 8 + 1), u_E3 e t u v • u_HG (u_eG e) t u v
  simp only [smul_sum, smul_smul, u_E3]
def u_Rv (q t u v : ℕ) : ℝ := ∑ j ∈ range (gN 7), u_qc q j * (qm_gauss_derivative t (u_qr q j) (u_qX q 0) *
  qm_gauss_derivative u (u_qr q j) (u_qX q 1) * qm_gauss_derivative v (u_qr q j) (u_qX q 2))
theorem u_HH {g g' : ℕ} (h : g' ≤ g) (t u v t' u' v' : ℕ) : JJ 7 (u_HG g t u v) (u_HG g' t' u' v') =
    (-1) ^ (t' + u' + v') * u_Rv (tri g + g') (t + t') (u + u') (v + v') := by
  simp only [JJ_eq, u_HG, ev_mk]
  --> ⊢ ∫ (x : Space) (y : Space), hermiteGauss (u_pp g) ![t, u, v] (u_PV g - x) * hermiteGauss (u_pp g') ![t', u', v'] (u_PV g' - y) * Gs 7 (x - y) = …
  rw [herm_two 7 (u_pp_pos g) (u_pp_pos g')]
  --> ⊢ (-1) ^ (t' + u' + v') * ∑ j ∈ range (gN 7), gC 7 j * convC (u_pp g) (u_pp g') * convC (convA (u_pp g) (u_pp g')) (gA 7 j) * hermiteGauss (convA (convA (u_pp g) (u_pp g')) (gA 7 j)) ![t + t', u + u', v + v'] (u_PV g - u_PV g') = …
  refine congrArg _ (pull1 fun j _ => ?_)
  --> j : ℕ;  x✝ : j ∈ range (gN 7)
  --> ⊢ … = u_qc (tri g + g') j * (qm_gauss_derivative (t + t') (u_qr (tri g + g') j) (u_qX (tri g + g') 0) * qm_gauss_derivative (u + u') (u_qr (tri g + g') j) (u_qX (tri g + g') 1) * qm_gauss_derivative (v + v') (u_qr (tri g + g') j) (u_qX (tri g + g') 2))
  have e (k : Fin 3) : (u_PV g - u_PV g') k = u_qX (tri g + g') k := by
    simp only [u_qX, tA_tri h, tB_tri h, dX_eq, u_PV, PiLp.sub_apply]; /-> ⊢ cX (u_sc (tA g)) ↑k + u_pu g ↑k - (cX (u_sc (tA g')) ↑k + u_pu g' ↑k) = cX (u_sc (tA g)) ↑k - cX (u_sc (tA g')) ↑k + u_pu g ↑k - u_pu g' ↑k -/ ring
  simp only [hg_eq, e, u_qc, u_qr, tA_tri h, tB_tri h, Fin.val_zero, Fin.val_one, Fin.val_two]; ring
theorem u_RR_eq {q t u v : ℕ} (h : t + u + v < u_need q) : u_RR q (hpos t u v) = u_Rv q t u v := by
  have e (a b c : ℕ) : t - a + (u - b) + (v - c) < u_need q := by omega
  simp only [u_RR, hpos_inv, u_qF, e, if_true, u_Rv, deriv_closed, pow_add]
  sum_ring
theorem u_ord_eq (H : UEri.Facts) {e f : ℕ} (he : e < tri u_n) (hf : f < tri u_n) (h : u_eG f ≤ u_eG e) :
    u_ord e f = JJ 7 (mulV (u_b (tA e)) (u_b (tB e))) (mulV (u_b (tA f)) (u_b (tB f))) := by
  trans ∑ s ∈ range (u_en e), u_EE e s * u_slow (tri (u_eG e) + u_eG f) (u_ec e s) f
  --> ⊢ u_ord e f = ∑ s ∈ range (u_en e), u_EE e s * u_slow (tri (u_eG e) + u_eG f) (u_ec e s) f
  · simp only [u_ord]; split_ifs with c
    swap; /-> c : ¬(tri (u_eG e) + u_eG f < u_RG ∧ u_eD e + u_eD f < u_need (tri (u_eG e) + u_eG f))  ⊢ … = ∑ s ∈ range (u_en e), u_EE e s * u_slow (tri (u_eG e) + u_eG f) (u_ec e s) f -/ rfl
    --> c : tri (u_eG e) + u_eG f < u_RG ∧ u_eD e + u_eD f < u_need (tri (u_eG e) + u_eG f)
    --> ⊢ ∑ s ∈ range (u_en e), u_EE e s * u_in (u_RO (tri (u_eG e) + u_eG f)) (u_ec e s) f = …
    refine pull1 fun s hs => congrArg _ (pull1 fun s' hs' => congrArg _ ?_)
    --> s : ℕ;  hs : s ∈ range (u_en e);  s' : ℕ;  hs' : s' ∈ range (u_en f)  ⊢ (long)
    have a := ((fact% H u_E3) e he).1 s (mem_range.1 hs)
    --> a : u_ec e s / 256 < u_eK e / 64 % 8 + u_eL e / 64 % 8 + 1 ∧ u_ec e s / 16 % 16 < u_eK e / 8 % 8 + u_eL e / 8 % 8 + 1 ∧ u_ec e s % 16 < u_eK e % 8 + u_eL e % 8 + 1
    --> ⊢ (long)
    have b := ((fact% H u_E3) f hf).1 s' (mem_range.1 hs')
    --> b : u_ec f s' / 256 < u_eK f / 64 % 8 + u_eL f / 64 % 8 + 1 ∧ u_ec f s' / 16 % 16 < u_eK f / 8 % 8 + u_eL f / 8 % 8 + 1 ∧ u_ec f s' % 16 < u_eK f % 8 + u_eL f % 8 + 1
    --> ⊢ (long)
    have d := c.2; simp only [u_eD, deg] at d
    --> d : u_eK e / 64 % 8 + u_eK e / 8 % 8 + u_eK e % 8 + (u_eL e / 64 % 8 + u_eL e / 8 % 8 + u_eL e % 8) + (u_eK f / 64 % 8 + u_eK f / 8 % 8 + u_eK f % 8 + (u_eL f / 64 % 8 + u_eL f / 8 % 8 + u_eL f % 8)) < u_need (tri (u_eG e) + u_eG f)
    --> ⊢ (long)
    rw [u_R_T H c.1 (hpos_lt (by omega)), u_RR_eq (by omega)]; rfl
  --> ⊢ ∑ s ∈ range (u_en e), u_EE e s * u_slow (tri (u_eG e) + u_eG f) (u_ec e s) f = …
  · rw [u_dens H he, u_dens H hf]; lin
    --> ⊢ … = ∑ x ∈ range (u_en f), u_EE f x * ∑ x_1 ∈ range (u_en e), u_EE e x_1 * ((JJ 7) (u_HG (u_eG e) (u_ec e x_1 / 256) (u_ec e x_1 / 16 % 16) (u_ec e x_1 % 16))) (u_HG (u_eG f) (u_ec f x / 256) (u_ec f x / 16 % 16) (u_ec f x % 16))
    simp only [u_HH h, u_slow, u_Rv, u_ES]; sum_ring
theorem u_eri_eq (H : UEri.Facts) : ∀ k < u_n, ∀ l < u_n, ∀ m < u_n, ∀ n < u_n,
    u_eri (tr k l) (tr m n) = JJ 7 (mulV (u_b k) (u_b l)) (mulV (u_b m) (u_b n)) := by
  intro k hk l hl m hm n hn
  --> k : ℕ;  hk : k < u_n;  l : ℕ;  hl : l < u_n;  m : ℕ;  hm : m < u_n;  n : ℕ;  hn : n < u_n
  have d {e f : ℕ} (he : e < tri u_n) (hf : f < tri u_n) :
      u_dir e f = JJ 7 (mulV (u_b (tA e)) (u_b (tB e))) (mulV (u_b (tA f)) (u_b (tB f))) := by
    unfold u_dir; split_ifs with c
    --> c : u_eG f ≤ u_eG e
    --> ⊢ u_ord e f = ((JJ 7) ((mulV (u_b (tA e))) (u_b (tB e)))) ((mulV (u_b (tA f))) (u_b (tB f)))
    · exact u_ord_eq H he hf c
    --> c : ¬u_eG f ≤ u_eG e
    --> ⊢ u_ord f e = ((JJ 7) ((mulV (u_b (tA e))) (u_b (tB e)))) ((mulV (u_b (tA f))) (u_b (tB f)))
    · rw [u_ord_eq H hf he (by omega), JJ_comm]
  have he := tr_lt hk hl; have hf := tr_lt hm hn
  --> he : tr k l < tri u_n;  hf : tr m n < tri u_n
  rw [← mul_tr u_b k l, ← mul_tr u_b m n, ← d he hf]
  --> ⊢ u_eri (tr k l) (tr m n) = u_dir (tr k l) (tr m n)
  simp only [u_eri, u_fold]
  exact ite_eq_right_iff.2 (fold_eq (G := u_dir) _ _ (by rw [d he hf, d hf he, JJ_comm]))

theorem v_a_T (H : UEri.Facts) {q h : ℕ} (hq : q < v_aG) (hh : h < v_aC q) : v_aT (v_aO q + h) = v_aR q h := by
  have : v_aG ≤ 1048576 := by fact H
  have := bsearch (O := v_aO) (C := v_aC) (S := v_aS) (fun q => by rw [v_aO]; simp) (fun _ _ _ _ => by rw [v_aS]) hh 20 0 v_aG (by omega) hq (by omega)
  --> this : v_aS 20 0 v_aG (v_aO q + h) = q
  simp only [v_aT, this, Nat.add_sub_cancel_left]
theorem v_a_get (H : UEri.Facts) (q h : ℕ) : v_a q h = v_aR q h := by
  unfold v_a; split_ifs with c
  --> c : q < v_aG ∧ h < v_aC q  ⊢ v_aT (v_aO q + h) = v_aR q h
  exacts [v_a_T H c.1 c.2, rfl]

def v_o (b : ℕ → V) (p : ℕ) : V := ∑ s ∈ range (v_n p), v_c p s • b (v_i p s)
theorem v__spec (H : UEri.Facts) (w : ℕ) (b : ℕ → V)
    (hI : ∀ k < v_N, ∀ l < v_N, ∀ m < v_N, ∀ n < v_N, u_eri (tr k l) (tr m n) = JJ w (mulV (b k) (b l)) (mulV (b m) (b n))) :
    ∀ k < v_r, ∀ l < v_r, ∀ m < v_r, ∀ n < v_r, v_M (tr k l) (tr m n) = JJ w (mulV (v_o b k) (v_o b l)) (mulV (v_o b m) (v_o b n)) := by
  have F := fact% H v_U
  --> F : (∀ p < v_r, ∀ K < v_N, v_U p K ≤ v_n p ∧ ∀ s < v_n p, s < v_U p K ∧ v_i p s ≤ K ∨ v_U p K ≤ s ∧ K < v_i p s) ∧ ∀ p < v_r, ∀ s < v_n p, v_i p s < v_N
  refine transform w b v_n v_i v_c v_U u_eri v_F F.1 F.2 hI fun I hI J => ?_
  --> I : ℕ;  hI : I < tri v_r;  J : ℕ
  --> ⊢ v_F I J = ∑ s ∈ range (v_n (tA J)), v_c (tA J) s * ∑ t ∈ range (v_n (tB J)), v_c (tB J) t * have e := tr (v_i (tA J) s) (v_i (tB J) t); ∑ u ∈ range (v_U (tA I) (tA e)), v_c (tA I) u * ∑ v ∈ range (v_U (tB I) (tA e)), (if max (v_i (tA I) u) (v_i (tB I) v) < tA e then v_c (tB I) v else v_c (tB I) v / 2) * u_eri e (tr (v_i (tA I) u) (v_i (tB I) v))
  have h := (tri_surj hI).2
  --> h : tB I < v_r
  have e (m : ℕ) : (m * v_r + tB I) / v_r = m := by rw [add_comm, Nat.add_mul_div_right _ _ (by omega), Nat.div_eq_of_lt h, zero_add]
  simp only [v_F, v_D, v_B, v_a_get H, v_aR, v_h, e, Nat.mul_add_mod_of_lt h]

theorem w_a_T (H : UEri.Facts) {q h : ℕ} (hq : q < w_aG) (hh : h < w_aC q) : w_aT (w_aO q + h) = w_aR q h := by
  have : w_aG ≤ 1048576 := by fact H
  have := bsearch (O := w_aO) (C := w_aC) (S := w_aS) (fun q => by rw [w_aO]; simp) (fun _ _ _ _ => by rw [w_aS]) hh 20 0 w_aG (by omega) hq (by omega)
  --> this : w_aS 20 0 w_aG (w_aO q + h) = q
  simp only [w_aT, this, Nat.add_sub_cancel_left]
theorem w_a_get (H : UEri.Facts) (q h : ℕ) : w_a q h = w_aR q h := by
  unfold w_a; split_ifs with c
  --> c : q < w_aG ∧ h < w_aC q  ⊢ w_aT (w_aO q + h) = w_aR q h
  exacts [w_a_T H c.1 c.2, rfl]

def w_o (b : ℕ → V) (p : ℕ) : V := ∑ s ∈ range (w_n p), w_c p s • b (w_i p s)
theorem w__spec (H : UEri.Facts) (w : ℕ) (b : ℕ → V)
    (hI : ∀ k < w_N, ∀ l < w_N, ∀ m < w_N, ∀ n < w_N, v_M (tr k l) (tr m n) = JJ w (mulV (b k) (b l)) (mulV (b m) (b n))) :
    ∀ k < w_r, ∀ l < w_r, ∀ m < w_r, ∀ n < w_r, w_M (tr k l) (tr m n) = JJ w (mulV (w_o b k) (w_o b l)) (mulV (w_o b m) (w_o b n)) := by
  have F := fact% H w_U
  --> F : (∀ p < w_r, ∀ K < w_N, w_U p K ≤ w_n p ∧ ∀ s < w_n p, s < w_U p K ∧ w_i p s ≤ K ∨ w_U p K ≤ s ∧ K < w_i p s) ∧ ∀ p < w_r, ∀ s < w_n p, w_i p s < w_N
  refine transform w b w_n w_i w_c w_U v_M w_F F.1 F.2 hI fun I hI J => ?_
  --> I : ℕ;  hI : I < tri w_r;  J : ℕ
  --> ⊢ w_F I J = ∑ s ∈ range (w_n (tA J)), w_c (tA J) s * ∑ t ∈ range (w_n (tB J)), w_c (tB J) t * have e := tr (w_i (tA J) s) (w_i (tB J) t); ∑ u ∈ range (w_U (tA I) (tA e)), w_c (tA I) u * ∑ v ∈ range (w_U (tB I) (tA e)), (if max (w_i (tA I) u) (w_i (tB I) v) < tA e then w_c (tB I) v else w_c (tB I) v / 2) * v_M e (tr (w_i (tA I) u) (w_i (tB I) v))
  have h := (tri_surj hI).2
  --> h : tB I < w_r
  have e (m : ℕ) : (m * w_r + tB I) / w_r = m := by rw [add_comm, Nat.add_mul_div_right _ _ (by omega), Nat.div_eq_of_lt h, zero_add]
  simp only [w_F, w_D, w_B, w_a_get H, w_aR, w_h, e, Nat.mul_add_mod_of_lt h]

theorem all_eq (E : ℝ) : u_all E = u_total E := by
  unfold u_all
  extract_lets -merge -underBinder zu_EE zu_ES zu_qX zu_qr zu_qc zu_qF zu_RR zu_RT zu_R zu_in zu_slow zu_ord zu_dir zu_fold zu_eri zv_aR zv_aT zv_a zv_B zv_D zv_F zv_M zw_aR zw_aT zw_a zw_B zw_D zw_F zw_M zu_trT zu_trG zu_h0 zu_h1 zu_h2 zu_h zu_g zu_Rg zu_gv zu_gh zu_nrm zu_go zu_Hh zu_G4 zu_K zu_ring zu_lad zu_total
  --> zu_EE zu_ES zu_qX zu_qr zu_qc zu_qF zu_RR : ℕ → ℕ → ℝ;  zu_RT : ℕ → ℝ;  zu_R : ℕ → ℕ → ℝ
  --> zu_in zu_slow : ℕ → ℕ → ℕ → ℝ;  zu_ord zu_dir zu_fold zu_eri zv_aR : ℕ → ℕ → ℝ;  zv_aT : ℕ → ℝ
  --> zv_a zv_B : ℕ → ℕ → ℝ;  zv_D : ℕ → ℕ → ℕ → ℝ;  zv_F zv_M zw_aR : ℕ → ℕ → ℝ;  zw_aT : ℕ → ℝ
  --> zw_a zw_B : ℕ → ℕ → ℝ;  zw_D : ℕ → ℕ → ℕ → ℝ;  zw_F zw_M : ℕ → ℕ → ℝ
  --> zu_trT zu_trG : ℕ → ℕ → ℕ → ℕ → ℕ → ℕ → ℕ → ℝ;  zu_h0 zu_h1 zu_h2 zu_h : ℕ → ℕ → ℝ
  --> zu_g zu_Rg : ℕ → ℕ → ℕ → ℕ → ℝ;  zu_gv zu_gh : ℕ → ℕ → ℝ;  zu_nrm : ℕ → ℝ;  zu_go : ℕ → ℕ → ℝ
  --> zu_Hh zu_G4 zu_K zu_ring zu_lad : ℕ → ℕ → ℕ → ℕ → ℝ;  zu_total : ℝ → ℝ  ⊢ zu_total E = u_total E
  have e : zu_EE = u_EE := rfl
  clear_value zu_EE; subst e
  have e : zu_ES = u_ES := rfl
  clear_value zu_ES; subst e
  have e : zu_qX = u_qX := rfl
  clear_value zu_qX; subst e
  have e : zu_qr = u_qr := rfl
  clear_value zu_qr; subst e
  have e : zu_qc = u_qc := rfl
  clear_value zu_qc; subst e
  have e : zu_qF = u_qF := rfl
  clear_value zu_qF; subst e
  have e : zu_RR = u_RR := rfl
  clear_value zu_RR; subst e
  have e : zu_RT = u_RT := rfl
  clear_value zu_RT; subst e
  have e : zu_R = u_R := rfl
  clear_value zu_R; subst e
  have e : zu_in = u_in := rfl
  clear_value zu_in; subst e
  have e : zu_slow = u_slow := rfl
  clear_value zu_slow; subst e
  have e : zu_ord = u_ord := rfl
  clear_value zu_ord; subst e
  have e : zu_dir = u_dir := rfl
  clear_value zu_dir; subst e
  have e : zu_fold = u_fold := rfl
  clear_value zu_fold; subst e
  have e : zu_eri = u_eri := rfl
  clear_value zu_eri; subst e
  have e : zv_aR = v_aR := rfl
  clear_value zv_aR; subst e
  have e : zv_aT = v_aT := rfl
  clear_value zv_aT; subst e
  have e : zv_a = v_a := rfl
  clear_value zv_a; subst e
  have e : zv_B = v_B := rfl
  clear_value zv_B; subst e
  have e : zv_D = v_D := rfl
  clear_value zv_D; subst e
  have e : zv_F = v_F := rfl
  clear_value zv_F; subst e
  have e : zv_M = v_M := rfl
  clear_value zv_M; subst e
  have e : zw_aR = w_aR := rfl
  clear_value zw_aR; subst e
  have e : zw_aT = w_aT := rfl
  clear_value zw_aT; subst e
  have e : zw_a = w_a := rfl
  clear_value zw_a; subst e
  have e : zw_B = w_B := rfl
  clear_value zw_B; subst e
  have e : zw_D = w_D := rfl
  clear_value zw_D; subst e
  have e : zw_F = w_F := rfl
  clear_value zw_F; subst e
  have e : zw_M = w_M := rfl
  clear_value zw_M; subst e
  have e : zu_trT = u_trT := rfl
  clear_value zu_trT; subst e
  have e : zu_trG = u_trG := rfl
  clear_value zu_trG; subst e
  have e : zu_h0 = u_h0 := rfl
  clear_value zu_h0; subst e
  have e : zu_h1 = u_h1 := rfl
  clear_value zu_h1; subst e
  have e : zu_h2 = u_h2 := rfl
  clear_value zu_h2; subst e
  have e : zu_h = u_h := rfl
  clear_value zu_h; subst e
  have e : zu_g = u_g := rfl
  clear_value zu_g; subst e
  have e : zu_Rg = u_Rg := rfl
  clear_value zu_Rg; subst e
  have e : zu_gv = u_gv := rfl
  clear_value zu_gv; subst e
  have e : zu_gh = u_gh := rfl
  clear_value zu_gh; subst e
  have e : zu_nrm = u_nrm := rfl
  clear_value zu_nrm; subst e
  have e : zu_go = u_go := rfl
  clear_value zu_go; subst e
  have e : zu_Hh = u_Hh := rfl
  clear_value zu_Hh; subst e
  have e : zu_G4 = u_G4 := rfl
  clear_value zu_G4; subst e
  have e : zu_K = u_K := rfl
  clear_value zu_K; subst e
  have e : zu_ring = u_ring := rfl
  clear_value zu_ring; subst e
  have e : zu_lad = u_lad := rfl
  clear_value zu_lad; subst e
  have e : zu_total = u_total := rfl
  clear_value zu_total; subst e
  --> ⊢ u_total E = u_total E
  rfl
end S
end
end

-- Module Cid
section
noncomputable section
namespace S.U
open QM Finset Numerics CI
theorem rcongr {M : Type*} [AddCommMonoid M] {n : ℕ} {f g : ℕ → M} (h : ∀ i, i < n → f i = g i) : (range n).sum f = (range n).sum g :=
  sum_congr rfl fun i hi => h i (mem_range.1 hi)
macro "usimp" "[" ts:Lean.Parser.Tactic.simpLemma,* "]" : tactic => `(tactic| simp (disch := first | assumption | omega) only [$ts,*])
def NN (s : Finset ℕ) : Module.End ℝ CI.Vec := ∑ p ∈ s, cre p ∘ₗ ann p
theorem NN_eq (s : Finset ℕ) (v : CI.Vec) : NN s v = ∑ p ∈ s, cre p (ann p v) := by simp only [NN, LinearMap.sum_apply, LinearMap.comp_apply]
theorem NN_ann (s : Finset ℕ) (q : ℕ) (v : CI.Vec) : NN s (ann q v) = ann q (NN s v) - if q ∈ s then ann q v else 0 := by
  simp only [NN_eq, map_sum, ann_cre, sum_sub_distrib, sum_ite_eq]
  --> ⊢ ∑ p ∈ s, (cre p) ((ann p) ((ann q) v)) = (if q ∈ s then (ann q) v else 0) - ∑ x ∈ s, (cre x) ((ann q) ((ann x) v)) - if q ∈ s then (ann q) v else 0
  rw [pull1 (G := fun p => -cre p (ann q (ann p v))) fun p _ => by rw [ann_ann, map_neg], sum_neg_distrib]; /-> ⊢ -… = (if q ∈ s then (ann q) v else 0) - ∑ x ∈ s, (cre x) ((ann q) ((ann x) v)) - if q ∈ s then (ann q) v else 0 -/ abel
theorem NN_cre (s : Finset ℕ) (q : ℕ) (v : CI.Vec) : NN s (cre q v) = cre q (NN s v) + if q ∈ s then cre q v else 0 := by
  rw [NN_eq, NN_eq, map_sum, ← sum_ite_eq' s q fun p => cre p v, ← sum_add_distrib]
  --> ⊢ ∑ p ∈ s, (cre p) ((ann p) ((cre q) v)) = ∑ x ∈ s, ((cre q) ((cre x) ((ann x) v)) + if x = q then (cre x) v else 0)
  refine pull1 fun p _ => ?_
  --> p : ℕ;  x✝ : p ∈ s
  --> ⊢ (cre p) ((ann p) ((cre q) v)) = (cre q) ((cre p) ((ann p) v)) + if p = q then (cre p) v else 0
  rw [ann_cre, map_sub, cre_cre p q, apply_ite (cre p), map_zero]; /-> ⊢ (if p = q then (cre p) v else 0) - -(cre q) ((cre p) ((ann p) v)) = … -/ abel
variable (nv : ℕ)
def Gr (v : CI.Vec) (x y : ℝ) : Prop := NN (range 17) v = (17 - x) • v ∧ NN (Ico 17 (17 + nv)) v = y • v
def Φ : CI.Vec := basis (range 17)
variable {nv} {v w : CI.Vec} {x y x' y' : ℝ} {i j k l a b c d : ℕ}
theorem PΦ (a : ℕ) : ann (17 + a) Φ = 0 := by rw [Φ, ann_basis, if_neg (by simp)]
theorem HΦ (h : i < 17) : cre i Φ = 0 := by rw [Φ, cre_basis, if_pos (mem_range.2 h)]
theorem ΦΦ : dot (17 + nv) Φ Φ = 1 := by rw [Φ, dot_basis (range_subset_range.2 (by omega))]; simp [basis]
theorem GΦ : Gr nv Φ 0 0 := by
  constructor
  --> ⊢ (NN (range 17)) Φ = (17 - 0) • Φ
  · rw [NN_eq, rcongr (g := fun _ => Φ) fun i hi => by have := ann_cre i i Φ; rw [HΦ hi, map_zero, if_pos rfl] at this; /-> i : ℕ;  hi : i < 17;  this : 0 = Φ - (cre i) ((ann i) Φ)  ⊢ (cre i) ((ann i) Φ) = Φ -/ exact (sub_eq_zero.1 this.symm).symm]
    --> ⊢ ∑ x ∈ range 17, Φ = (17 - 0) • Φ
    simp only [sum_const, card_range]; /-> ⊢ 17 • Φ = (17 - 0) • Φ -/ module
  --> ⊢ (NN (Ico 17 (17 + nv))) Φ = 0 • Φ
  · simp only [NN_eq, sum_Ico_eq_sum_range, PΦ, map_zero, sum_const_zero, zero_smul]
theorem Gr.P (h : Gr nv v x y) (ha : a < nv) : Gr nv (ann (17 + a) v) x (y - 1) := by
  constructor
  --> ⊢ (NN (range 17)) ((ann (17 + a)) v) = (17 - x) • (ann (17 + a)) v
  · rw [NN_ann, h.1, if_neg (by simp), map_smul, sub_zero]
  --> ⊢ (NN (Ico 17 (17 + nv))) ((ann (17 + a)) v) = (y - 1) • (ann (17 + a)) v
  · rw [NN_ann, h.2, if_pos (by simpa), map_smul]; /-> ⊢ y • (ann (17 + a)) v - (ann (17 + a)) v = (y - 1) • (ann (17 + a)) v -/ module
theorem Gr.Pd (h : Gr nv v x y) (ha : a < nv) : Gr nv (cre (17 + a) v) x (y + 1) := by
  constructor
  --> ⊢ (NN (range 17)) ((cre (17 + a)) v) = (17 - x) • (cre (17 + a)) v
  · rw [NN_cre, h.1, if_neg (by simp), map_smul, add_zero]
  --> ⊢ (NN (Ico 17 (17 + nv))) ((cre (17 + a)) v) = (y + 1) • (cre (17 + a)) v
  · rw [NN_cre, h.2, if_pos (by simpa), map_smul]; /-> ⊢ y • (cre (17 + a)) v + (cre (17 + a)) v = (y + 1) • (cre (17 + a)) v -/ module
theorem Gr.H (h : Gr nv v x y) (hi : i < 17) : Gr nv (cre i v) (x - 1) y := by
  constructor
  --> ⊢ (NN (range 17)) ((cre i) v) = (17 - (x - 1)) • (cre i) v
  · rw [NN_cre, h.1, if_pos (by simpa), map_smul]; /-> ⊢ (17 - x) • (cre i) v + (cre i) v = (17 - (x - 1)) • (cre i) v -/ module
  --> ⊢ (NN (Ico 17 (17 + nv))) ((cre i) v) = y • (cre i) v
  · rw [NN_cre, h.2, if_neg (by simp; omega), map_smul, add_zero]
theorem Gr.Hd (h : Gr nv v x y) (hi : i < 17) : Gr nv (ann i v) (x + 1) y := by
  constructor
  --> ⊢ (NN (range 17)) ((ann i) v) = (17 - (x + 1)) • (ann i) v
  · rw [NN_ann, h.1, if_pos (by simpa), map_smul]; /-> ⊢ (17 - x) • (ann i) v - (ann i) v = (17 - (x + 1)) • (ann i) v -/ module
  --> ⊢ (NN (Ico 17 (17 + nv))) ((ann i) v) = y • (ann i) v
  · rw [NN_ann, h.2, if_neg (by simp; omega), map_smul, sub_zero]
theorem Gr.sum {n : ℕ} {f : ℕ → CI.Vec} (h : ∀ i < n, Gr nv (f i) x y) : Gr nv (∑ i ∈ range n, f i) x y := by
  constructor <;> rw [map_sum, smul_sum]
  --> ⊢ ∑ x ∈ range n, (NN (range 17)) (f x) = ∑ x_1 ∈ range n, (17 - x) • f x_1
  exacts [rcongr fun i hi => (h i hi).1, rcongr fun i hi => (h i hi).2]
theorem Gr.smul (h : Gr nv v x y) (c : ℝ) : Gr nv (c • v) x y := ⟨by rw [map_smul, h.1, smul_comm], by rw [map_smul, h.2, smul_comm]⟩
theorem Gr.resP (h : Gr nv v x y) (w : CI.Vec) : y * dot (17 + nv) v w = ∑ a ∈ range nv, dot (17 + nv) (ann (17 + a) v) (ann (17 + a) w) := by
  rw [← smul_eq_mul, ← LinearMap.smul_apply, ← map_smul, ← h.2, NN_eq, sum_Ico_eq_sum_range, Nat.add_sub_cancel_left]; lin
  --> ⊢ ∑ d ∈ range nv, ((dot (17 + nv)) ((cre (17 + d)) ((ann (17 + d)) v))) w = …
  exact rcongr fun a ha => dot_cre (by omega) ..
theorem aa (hi : i < 17) (hj : j < 17) (v w : CI.Vec) : dot (17 + nv) (ann i v) (ann j w) = (if i = j then 1 else 0) * dot (17 + nv) v w - dot (17 + nv) (cre j v) (cre i w) := by
  rw [dot_cre (by omega), ann_cre, map_sub, dot_comm v (cre _ _), dot_cre (by omega), dot_comm (ann i v)]
  --> ⊢ ((dot (17 + nv)) ((ann j) w)) ((ann i) v) = … - (((dot (17 + nv)) v) (if j = i then w else 0) - ((dot (17 + nv)) ((ann j) w)) ((ann i) v))
  simp only [eq_comm (a := j)]; /-> ⊢ … = … - (((dot (17 + nv)) v) (if i = j then w else 0) - …) -/ split_ifs <;> simp
theorem Gr.resH (h : Gr nv v x y) (w : CI.Vec) : x * dot (17 + nv) v w = ∑ i ∈ range 17, dot (17 + nv) (cre i v) (cre i w) := by
  have : (17 - x) * dot (17 + nv) v w = ∑ i ∈ range 17, (dot (17 + nv) v w - dot (17 + nv) (cre i v) (cre i w)) := by
    rw [← smul_eq_mul, ← LinearMap.smul_apply, ← map_smul, ← h.1, NN_eq]; lin
    --> ⊢ ∑ d ∈ range 17, ((dot (17 + nv)) ((cre d) ((ann d) v))) w = …
    exact rcongr fun i hi => by rw [dot_cre (by omega), aa hi hi, if_pos rfl, one_mul]
  simp only [sum_sub_distrib, sum_const, card_range, nsmul_eq_mul, Nat.cast_ofNat] at this; /-> this : (17 - x) * ((dot (17 + nv)) v) w = 17 * ((dot (17 + nv)) v) w - ∑ x ∈ range 17, ((dot (17 + nv)) ((cre x) v)) ((cre x) w) -/ linarith
theorem Gr.orth (h : Gr nv v x y) (g : Gr nv w x' y') (e : y ≠ y' := by norm_num) : dot (17 + nv) v w = 0 := by
  have a := h.resP w; have b := g.resP v
  --> a : y * ((dot (17 + nv)) v) w = ∑ a ∈ range nv, ((dot (17 + nv)) ((ann (17 + a)) v)) ((ann (17 + a)) w)
  --> b : y' * ((dot (17 + nv)) w) v = ∑ a ∈ range nv, ((dot (17 + nv)) ((ann (17 + a)) w)) ((ann (17 + a)) v)
  rw [dot_comm, pull1 fun _ _ => dot_comm .., ← a] at b
  --> b : y' * ((dot (17 + nv)) v) w = y * ((dot (17 + nv)) v) w
  exact (mul_eq_mul_right_iff.1 b).resolve_left e.symm

variable (nv) (t : ℕ → ℕ → ℕ → ℕ → ℝ)
def T2 : CI.Vec := ∑ i ∈ range 17, ∑ j ∈ range 17, ∑ a ∈ range nv, ∑ b ∈ range nv, (t i j a b / 4) • cre (17 + a) (cre (17 + b) (ann j (ann i Φ)))
def Ψ : CI.Vec := Φ + T2 nv t
def Ok : Prop := ∀ i < 17, ∀ j < 17, ∀ a < nv, ∀ b < nv, t j i a b = -t i j a b ∧ t i j b a = -t i j a b ∧
  (t i j a b = 0 ∨ (17 + a) % 2 = i % 2 ∧ (17 + b) % 2 = j % 2 ∨ (17 + a) % 2 = j % 2 ∧ (17 + b) % 2 = i % 2)
def Rg (i a j b : ℕ) : ℝ := ∑ k ∈ range 17, ∑ c ∈ range nv, t k i a c * t k j b c
def Hh (i j k l : ℕ) : ℝ := (∑ a ∈ range nv, ∑ b ∈ range nv, t i j a b * t k l a b) / 2
def Ld (a b c d : ℕ) : ℝ := (∑ j ∈ range 17, ∑ i ∈ range 17, t i j a b * t i j c d) / 2
def gv (a b : ℕ) : ℝ := (∑ i ∈ range 17, Rg nv t i a i b) / 2
def gh (i j : ℕ) : ℝ := (∑ a ∈ range nv, Rg nv t i a j a) / 2
def nrm : ℝ := 1 + (∑ a ∈ range nv, gv nv t a a) / 2
def kd (i j : ℕ) : ℝ := if i = j then 1 else 0
def go (i j : ℕ) : ℝ := kd i j * nrm nv t - gh nv t j i
def G4 (i j k l : ℕ) : ℝ := kd j l * go nv t i k - (kd i l * kd k j * nrm nv t - kd i l * gh nv t k j - kd k j * gh nv t l i + (kd i k * gh nv t l j - Hh nv t k l i j))
theorem GT2 : Gr nv (T2 nv t) 2 2 := .sum fun i hi => .sum fun j hj => .sum fun a ha => .sum fun b hb => .smul (by
  --> ⊢ Gr nv ((cre (17 + a)) ((cre (17 + b)) ((ann j) ((ann i) Φ)))) 2 2
  convert (((GΦ.Hd hi).Hd hj).Pd hb).Pd ha <;> norm_num) _
variable {nv t}
theorem PΨ (a : ℕ) : ann (17 + a) (Ψ nv t) = ann (17 + a) (T2 nv t) := by rw [Ψ, map_add, PΦ, zero_add]
theorem HΨ (h : i < 17) : cre i (Ψ nv t) = cre i (T2 nv t) := by rw [Ψ, map_add, HΦ h, zero_add]
theorem PH (h : i < 17) (a : ℕ) (v : CI.Vec) : ann (17 + a) (cre i v) = -cre i (ann (17 + a) v) := by rw [ann_cre, if_neg (by omega), zero_sub]
theorem ac (p q : ℕ) (v : CI.Vec) : ann p (cre q v) = kd p q • v - cre q (ann p v) := by rw [ann_cre, kd]; split_ifs <;> simp
theorem ca (p q : ℕ) (v : CI.Vec) : cre q (ann p v) = kd p q • v - ann p (cre q v) := by rw [ac]; abel
macro "negs" : tactic => `(tactic| simp only [map_neg, LinearMap.neg_apply, neg_neg])
section
variable (T : Ok nv t)
include T
theorem amp (hi : i < 17) (hj : j < 17) (ha : a < nv) (hb : b < nv) : cre i (cre j (ann (17 + b) (ann (17 + a) (T2 nv t)))) = t i j a b • Φ := by
  have e (k l c d : ℕ) : cre i (cre j (ann (17 + b) (ann (17 + a) (cre (17 + c) (cre (17 + d) (ann l (ann k Φ))))))) =
      ((kd a c * kd b d - kd a d * kd b c) * (kd l j * kd k i - kd k j * kd l i)) • Φ := by
    have z (a : ℕ) : ann (17 + a) (ann l (ann k Φ)) = 0 := by rw [ann_ann, ann_ann (17 + a), PΦ]; /-> ⊢ -(ann l) (-(ann k) 0) = 0 -/ simp
    have k' (a c : ℕ) : kd (17 + a) (17 + c) = kd a c := by simp [kd]
    rw [mul_smul, ← show cre i (cre j (ann l (ann k Φ))) = (kd l j * kd k i - kd k j * kd l i) • Φ by
      simp only [ca, map_sub, map_smul, HΦ hi, HΦ hj, map_zero]; /-> ⊢ kd l j • (kd k i • Φ - 0) - (kd k j • (kd l i • Φ - 0) - 0) = (kd l j * kd k i - kd k j * kd l i) • Φ -/ module]
    --> ⊢ … = (kd a c * kd b d - kd a d * kd b c) • (cre i) ((cre j) ((ann l) ((ann k) Φ)))
    generalize ann l (ann k Φ) = u at z
    --> u : Vec;  z : ∀ (a : ℕ), (ann (17 + a)) u = 0
    --> ⊢ (cre i) ((cre j) ((ann (17 + b)) ((ann (17 + a)) ((cre (17 + c)) ((cre (17 + d)) u))))) = (kd a c * kd b d - kd a d * kd b c) • (cre i) ((cre j) u)
    simp only [ac, map_sub, map_smul, z, map_zero, k']; /-> ⊢ kd a c • (kd b d • (cre i) ((cre j) u) - 0) - (kd a d • (kd b c • (cre i) ((cre j) u) - 0) - 0) = … -/ module
  unfold T2; lin; simp only [e, smul_smul, ← sum_smul]; congr 1
  --> ⊢ ∑ i_1 ∈ range 17, ∑ i_2 ∈ range 17, ∑ i_3 ∈ range nv, ∑ i_4 ∈ range nv, t i_1 i_2 i_3 i_4 / 4 * ((kd a i_3 * kd b i_4 - kd a i_4 * kd b i_3) * (kd i_2 j * kd i_1 i - kd i_1 j * kd i_2 i)) = t i j a b
  simp only [kd, mul_sub, sub_mul, sum_sub_distrib, mul_ite, ite_mul, mul_one, mul_zero, zero_mul, one_mul, sum_ite_irrel, sum_const_zero, sum_ite_eq, sum_ite_eq', mem_range, hi, hj, ha, hb, if_true]
  --> ⊢ t i j a b / 4 - t i j b a / 4 - (t j i a b / 4 - t j i b a / 4) = t i j a b
  linarith [(T i hi j hj a ha b hb).1, (T i hi j hj a ha b hb).2.1, (T i hi j hj b hb a ha).1]
theorem Rg_eq (hi : i < 17) (hj : j < 17) (ha : a < nv) (hb : b < nv) :
    dot (17 + nv) (cre i (ann (17 + a) (T2 nv t))) (cre j (ann (17 + b) (T2 nv t))) = Rg nv t i a j b := by
  have g := ((GT2 nv t).P ha).H hi
  --> g : Gr nv ((cre i) ((ann (17 + a)) (T2 nv t))) (2 - 1) (2 - 1)
  refine Eq.trans (by ring) ((g.resH (cre j (ann (17 + b) (T2 nv t)))).trans (rcongr fun k hk => ?_))
  --> k : ℕ;  hk : k < 17
  --> ⊢ ((dot (17 + nv)) ((cre k) …)) ((cre k) …) = ∑ c ∈ range nv, t k i a c * t k j b c
  refine Eq.trans (by ring) (((g.H hk).resP (cre k (cre j (ann (17 + b) (T2 nv t))))).trans (rcongr fun c hc => ?_))
  --> c : ℕ;  hc : c < nv
  --> ⊢ ((dot (17 + nv)) ((ann (17 + c)) …)) ((ann (17 + c)) …) = t k i a c * t k j b c
  simp only [PH hk, PH hi, PH hj]; negs; rw [amp T hk hi ha hc, amp T hk hj hb hc]; lin; rw [ΦΦ]; /-> ⊢ t k j b c * (t k i a c * 1) = t k i a c * t k j b c -/ ring
theorem Ld_eq (ha : a < nv) (hb : b < nv) (hc : c < nv) (hd : d < nv) :
    dot (17 + nv) (ann (17 + b) (ann (17 + a) (Ψ nv t))) (ann (17 + d) (ann (17 + c) (Ψ nv t))) = Ld t a b c d := by
  have g := ((GT2 nv t).P ha).P hb
  --> g : Gr nv ((ann (17 + b)) ((ann (17 + a)) (T2 nv t))) 2 (2 - 1 - 1)
  rw [PΨ, PΨ, Ld, eq_div_iff two_ne_zero, mul_comm, g.resH]; refine rcongr fun j hj => ?_
  --> j : ℕ;  hj : j < 17
  --> ⊢ ((dot (17 + nv)) ((cre j) ((ann (17 + b)) ((ann (17 + a)) (T2 nv t))))) ((cre j) ((ann (17 + d)) ((ann (17 + c)) (T2 nv t)))) = ∑ i ∈ range 17, t i j a b * t i j c d
  refine Eq.trans (by ring) (((g.H hj).resH (cre j (ann (17 + d) (ann (17 + c) (T2 nv t))))).trans (rcongr fun i hi => ?_))
  --> i : ℕ;  hi : i < 17  ⊢ ((dot (17 + nv)) ((cre i) …)) ((cre i) …) = t i j a b * t i j c d
  rw [amp T hi hj ha hb, amp T hi hj hc hd]; lin; rw [ΦΦ]; /-> ⊢ t i j c d * (t i j a b * 1) = t i j a b * t i j c d -/ ring
theorem Hh_eq (hi : i < 17) (hj : j < 17) (hk : k < 17) (hl : l < 17) :
    dot (17 + nv) (cre i (cre j (Ψ nv t))) (cre k (cre l (Ψ nv t))) = Hh nv t i j k l := by
  have g := ((GT2 nv t).H hj).H hi
  --> g : Gr nv ((cre i) ((cre j) (T2 nv t))) (2 - 1 - 1) 2
  rw [HΨ hj, HΨ hl, Hh, eq_div_iff two_ne_zero, mul_comm, g.resP]; refine rcongr fun a ha => ?_
  --> a : ℕ;  ha : a < nv
  --> ⊢ ((dot (17 + nv)) ((ann (17 + a)) ((cre i) ((cre j) (T2 nv t))))) ((ann (17 + a)) ((cre k) ((cre l) (T2 nv t)))) = ∑ b ∈ range nv, t i j a b * t k l a b
  refine Eq.trans (by ring) (((g.P ha).resP (ann (17 + a) (cre k (cre l (T2 nv t))))).trans (rcongr fun b hb => ?_))
  --> b : ℕ;  hb : b < nv
  --> ⊢ ((dot (17 + nv)) ((ann (17 + b)) …)) ((ann (17 + b)) …) = t i j a b * t k l a b
  simp only [PH hk, PH hi, PH hj, PH hl, map_neg, neg_neg]; rw [amp T hi hj ha hb, amp T hk hl ha hb]; lin; rw [ΦΦ]; /-> ⊢ t k l a b * (t i j a b * 1) = t i j a b * t k l a b -/ ring
theorem gv_eq (ha : a < nv) (hb : b < nv) : dot (17 + nv) (ann (17 + a) (Ψ nv t)) (ann (17 + b) (Ψ nv t)) = gv nv t a b := by
  rw [PΨ, PΨ, gv, eq_div_iff two_ne_zero, mul_comm, ((GT2 nv t).P ha).resH]; /-> ⊢ ∑ i ∈ range 17, ((dot (17 + nv)) ((cre i) ((ann (17 + a)) (T2 nv t)))) ((cre i) ((ann (17 + b)) (T2 nv t))) = ∑ i ∈ range 17, Rg nv t i a i b -/ exact rcongr fun i hi => Rg_eq T hi hi ha hb
theorem gh_eq (hi : i < 17) (hj : j < 17) : dot (17 + nv) (cre i (Ψ nv t)) (cre j (Ψ nv t)) = gh nv t i j := by
  rw [HΨ hi, HΨ hj, gh, eq_div_iff two_ne_zero, mul_comm, ((GT2 nv t).H hi).resP]; refine rcongr fun a ha => ?_
  --> a : ℕ;  ha : a < nv
  --> ⊢ ((dot (17 + nv)) ((ann (17 + a)) ((cre i) (T2 nv t)))) ((ann (17 + a)) ((cre j) (T2 nv t))) = Rg nv t i a j a
  rw [PH hi, PH hj]; negs; /-> ⊢ ((dot (17 + nv)) ((cre i) ((ann (17 + a)) (T2 nv t)))) ((cre j) ((ann (17 + a)) (T2 nv t))) = Rg nv t i a j a -/ exact Rg_eq T hi hj ha ha
theorem nrm_eq : dot (17 + nv) (Ψ nv t) (Ψ nv t) = nrm nv t := by
  have := (GT2 nv t).resP (T2 nv t)
  --> this : 2 * ((dot (17 + nv)) (T2 nv t)) (T2 nv t) = ∑ a ∈ range nv, ((dot (17 + nv)) ((ann (17 + a)) (T2 nv t))) ((ann (17 + a)) (T2 nv t))
  rw [rcongr (g := fun a => gv nv t a a) fun a ha => by rw [← PΨ, gv_eq T ha ha]] at this
  --> this : 2 * ((dot (17 + nv)) (T2 nv t)) (T2 nv t) = ∑ a ∈ range nv, gv nv t a a
  simp only [Ψ, nrm, map_add, LinearMap.add_apply, ΦΦ, GΦ.orth (GT2 nv t), (GT2 nv t).orth GΦ]; /-> ⊢ 1 + 0 + (0 + ((dot (17 + nv)) (T2 nv t)) (T2 nv t)) = 1 + (∑ a ∈ range nv, gv nv t a a) / 2 -/ linarith
theorem go_eq (hi : i < 17) (hj : j < 17) : dot (17 + nv) (ann i (Ψ nv t)) (ann j (Ψ nv t)) = go nv t i j := by
  rw [aa hi hj, nrm_eq T, gh_eq T hj hi]; /-> ⊢ (if i = j then 1 else 0) * nrm nv t - gh nv t j i = go nv t i j -/ rfl
theorem G4_eq (hi : i < 17) (hj : j < 17) (hk : k < 17) (hl : l < 17) :
    dot (17 + nv) (ann j (ann i (Ψ nv t))) (ann l (ann k (Ψ nv t))) = G4 nv t i j k l := by
  rw [aa hj hl, go_eq T hi hk, ca, ca]
  --> ⊢ (if j = l then 1 else 0) * go nv t i k - ((dot (17 + nv)) (kd i l • Ψ nv t - (ann i) ((cre l) (Ψ nv t)))) (kd k j • Ψ nv t - (ann k) ((cre j) (Ψ nv t))) = G4 nv t i j k l
  simp only [map_sub, map_smul, LinearMap.sub_apply, LinearMap.smul_apply, smul_eq_mul]
  --> ⊢ … - (kd k j * (kd i l * ((dot (17 + nv)) (Ψ nv t)) (Ψ nv t) - ((dot (17 + nv)) ((ann i) ((cre l) (Ψ nv t)))) (Ψ nv t)) - (kd i l * ((dot (17 + nv)) (Ψ nv t)) ((ann k) ((cre j) (Ψ nv t))) - ((dot (17 + nv)) ((ann i) ((cre l) (Ψ nv t)))) ((ann k) ((cre j) (Ψ nv t))))) = G4 nv t i j k l
  rw [aa hi hk, ← dot_cre (p := k) (by omega), dot_comm (ann i _), ← dot_cre (p := i) (by omega), dot_comm (cre i (Ψ nv t)),
    gh_eq T hk hj, gh_eq T hl hi, gh_eq T hl hj, Hh_eq T hk hl hi hj, nrm_eq T]
  --> ⊢ … - (kd k j * (kd i l * nrm nv t - gh nv t l i) - (kd i l * gh nv t k j - ((if i = k then 1 else 0) * gh nv t l j - Hh nv t k l i j))) = G4 nv t i j k l
  simp only [G4, ← kd.eq_1]; /-> ⊢ kd j l * go nv t i k - (… - (kd i l * gh nv t k j - (kd i k * gh nv t l j - Hh nv t k l i j))) = kd j l * go nv t i k - (kd i l * kd k j * nrm nv t - kd i l * gh nv t k j - kd k j * gh nv t l i + (kd i k * gh nv t l j - Hh nv t k l i j)) -/ ring
theorem oovv (hi : i < 17) (hj : j < 17) (ha : a < nv) (hb : b < nv) :
    dot (17 + nv) (ann (17 + b) (ann (17 + a) (Ψ nv t))) (ann j (ann i (Ψ nv t))) = t i j a b := by
  rw [← dot_cre (by omega), ← dot_cre (by omega), PΨ, amp T hi hj ha hb, Ψ]; lin; rw [map_add, ΦΦ, GΦ.orth (GT2 nv t)]; /-> ⊢ t i j a b * (1 + 0) = t i j a b -/ ring
theorem vovo (hi : i < 17) (hj : j < 17) (ha : a < nv) (hb : b < nv) :
    dot (17 + nv) (ann i (ann (17 + a) (Ψ nv t))) (ann j (ann (17 + b) (Ψ nv t))) = kd i j * gv nv t a b - Rg nv t j a i b := by
  rw [aa hi hj, gv_eq T ha hb, PΨ, PΨ, Rg_eq T hj hi ha hb]; /-> ⊢ (if i = j then 1 else 0) * gv nv t a b - Rg nv t j a i b = kd i j * gv nv t a b - Rg nv t j a i b -/ rfl
theorem in_sector : Ψ nv t ∈ sector (17 + nv) (· % 2) 9 8 := by
  have h : Φ ∈ sector (17 + nv) (· % 2) 9 8 := basis_mem ⟨range_subset_range.2 (by omega), by decide⟩
  have e {i j a b : ℕ} (hi : i < 17) (ha : a < nv) (hb : b < nv) (s : (17 + a) % 2 = i % 2 ∧ (17 + b) % 2 = j % 2) :
      cre (17 + a) (cre (17 + b) (ann j (ann i Φ))) ∈ sector (17 + nv) (· % 2) 9 8 := by
    have := excite_mem (p := 17 + a) (q := i) (excite_mem (p := 17 + b) (q := j) h (by omega) s.2) (by omega) s.1
    --> this : (cre (17 + a)) ((ann i) ((cre (17 + b)) ((ann j) Φ))) ∈ sector (17 + nv) (fun x => x % 2) 9 8
    rwa [ann_cre, if_neg (by omega), ann_ann, map_neg, zero_sub, neg_neg] at this
  refine add_mem h (sum_mem fun i hi => sum_mem fun j hj => sum_mem fun a ha => sum_mem fun b hb => ?_)
  --> i : ℕ;  hi : i ∈ range 17;  j : ℕ;  hj : j ∈ range 17;  a : ℕ;  ha : a ∈ range nv;  b : ℕ
  --> hb : b ∈ range nv  ⊢ (t i j a b / 4) • (cre (17 + a)) ((cre (17 + b)) ((ann j) ((ann i) Φ))) ∈ …
  rw [mem_range] at hi hj ha hb
  --> hi : i < 17;  hj : j < 17;  ha : a < nv;  hb : b < nv
  rcases (T i hi j hj a ha b hb).2.2 with s | s | s
  --> s : t i j a b = 0
  · simp [s]
  --> s : (17 + a) % 2 = i % 2 ∧ (17 + b) % 2 = j % 2
  · exact Submodule.smul_mem _ _ (e hi ha hb s)
  --> s : (17 + a) % 2 = j % 2 ∧ (17 + b) % 2 = i % 2
  · rw [ann_ann]; negs; /-> ⊢ (t i j a b / 4) • -(cre (17 + a)) ((cre (17 + b)) ((ann i) ((ann j) Φ))) ∈ … -/ exact Submodule.smul_mem _ _ (neg_mem (e hj ha hb s))
attribute [local congr high] rcongr in
theorem cid (c : ℝ) (h : ℕ → ℕ → ℝ) (g : ℕ → ℕ → ℕ → ℕ → ℝ) :
    c * dot (17 + nv) (Ψ nv t) (Ψ nv t) + ∑ p ∈ range (17 + nv), ∑ q ∈ range (17 + nv), h p q * dot (17 + nv) (ann p (Ψ nv t)) (ann q (Ψ nv t)) +
    (∑ p ∈ range (17 + nv), ∑ q ∈ range (17 + nv), ∑ r ∈ range (17 + nv), ∑ s ∈ range (17 + nv), g p q r s * dot (17 + nv) (ann r (ann p (Ψ nv t))) (ann s (ann q (Ψ nv t)))) / 2 =
    let K := fun i a j b => g (17 + a) (17 + b) i j + g i j (17 + a) (17 + b) - g i (17 + b) (17 + a) j - g (17 + a) j i (17 + b)
    c * nrm nv t + (∑ i ∈ range 17, ∑ j ∈ range 17, h i j * go nv t i j + ∑ a ∈ range nv, ∑ b ∈ range nv, h (17 + a) (17 + b) * gv nv t a b) +
    (∑ i ∈ range 17, ∑ k ∈ range 17, ∑ j ∈ range 17, ∑ l ∈ range 17, g i k j l * G4 nv t i j k l +
     ∑ i ∈ range 17, ∑ a ∈ range nv, ∑ j ∈ range 17, ∑ b ∈ range nv, ((g i (17 + a) j (17 + b) + g (17 + a) i (17 + b) j) * t i j a b + K i a j b * (kd i j * gv nv t a b - Rg nv t j a i b)) +
     ∑ a ∈ range nv, ∑ c ∈ range nv, ∑ b ∈ range nv, ∑ d ∈ range nv, g (17 + a) (17 + c) (17 + b) (17 + d) * Ld t a b c d) / 2 := by
  obtain ⟨X, hX⟩ : ∃ X : ℕ → ℕ → ℕ → ℕ → ℝ, ∀ i a j b, kd i j * gv nv t a b - Rg nv t j a i b = X i a j b := ⟨_, fun _ _ _ _ => rfl⟩
  obtain ⟨Γ, hΓ⟩ : ∃ Γ : ℕ → ℕ → ℕ → ℕ → ℝ, ∀ p r q s, dot (17 + nv) (ann r (ann p (Ψ nv t))) (ann s (ann q (Ψ nv t))) = Γ p r q s := ⟨_, fun _ _ _ _ => rfl⟩
  have s1 (p r q s : ℕ) : Γ p r q s = Γ q s p r := by rw [← hΓ, ← hΓ, dot_comm]
  have s2 (p r q s : ℕ) : Γ p r q s = -Γ r p q s := by rw [← hΓ, ← hΓ, ann_ann r p]; /-> ⊢ ((dot (17 + nv)) (-(ann p) ((ann r) (Ψ nv t)))) ((ann s) ((ann q) (Ψ nv t))) = -((dot (17 + nv)) ((ann p) ((ann r) (Ψ nv t)))) ((ann s) ((ann q) (Ψ nv t))) -/ negs
  have s3 (p r q s : ℕ) : Γ p r q s = -Γ p r s q := by rw [s1, s2, s1]
  have G := GT2 nv t
  --> G : Gr nv (T2 nv t) 2 2
  have z1 {a i : ℕ} (ha : a < nv) (hi : i < 17) : dot (17 + nv) (ann (17 + a) (Ψ nv t)) (ann i (Ψ nv t)) = 0 := by
    rw [PΨ]; simp only [Ψ, map_add]; /-> ⊢ ((dot (17 + nv)) ((ann (17 + a)) (T2 nv t))) ((ann i) Φ) + ((dot (17 + nv)) ((ann (17 + a)) (T2 nv t))) ((ann i) (T2 nv t)) = 0 -/ rw [(G.P ha).orth (GΦ.Hd hi), (G.P ha).orth (G.Hd hi), add_zero]
  have z2 {a i : ℕ} (ha : a < nv) (hi : i < 17) := (dot_comm ..).trans (z1 ha hi)
  --> z2 : ∀ {a i : ℕ}, a < nv → i < 17 → ((dot (17 + nv)) ((ann i) (Ψ nv t))) ((ann (17 + a)) (Ψ nv t)) = 0
  have y1 {a i j k : ℕ} (ha : a < nv) (hi : i < 17) (hj : j < 17) (hk : k < 17) : Γ (17 + a) i j k = 0 := by
    rw [← hΓ, PΨ]; simp only [Ψ, map_add]; /-> ⊢ ((dot (17 + nv)) ((ann i) ((ann (17 + a)) (T2 nv t)))) ((ann k) ((ann j) Φ)) + ((dot (17 + nv)) ((ann i) ((ann (17 + a)) (T2 nv t)))) ((ann k) ((ann j) (T2 nv t))) = 0 -/ rw [((G.P ha).Hd hi).orth ((GΦ.Hd hj).Hd hk), ((G.P ha).Hd hi).orth ((G.Hd hj).Hd hk), add_zero]
  have y2 {a i j k : ℕ} (ha : a < nv) (hi : i < 17) (hj : j < 17) (hk : k < 17) : Γ i (17 + a) j k = 0 := by rw [s2, y1 ha hi hj hk, neg_zero]
  have y3 {a i j k : ℕ} (ha : a < nv) (hi : i < 17) (hj : j < 17) (hk : k < 17) := (s1 ..).trans (y1 ha hi hj hk)
  --> y3 : ∀ {a i j k : ℕ}, a < nv → i < 17 → j < 17 → k < 17 → Γ j k (17 + a) i = 0
  have y4 {a i j k : ℕ} (ha : a < nv) (hi : i < 17) (hj : j < 17) (hk : k < 17) := (s1 ..).trans (y2 ha hi hj hk)
  --> y4 : ∀ {a i j k : ℕ}, a < nv → i < 17 → j < 17 → k < 17 → Γ j k i (17 + a) = 0
  have x1 {a b c i : ℕ} (ha : a < nv) (hb : b < nv) (hc : c < nv) (hi : i < 17) : Γ (17 + a) i (17 + b) (17 + c) = 0 := by
    rw [← hΓ, PΨ, PΨ, ((G.P ha).Hd hi).orth ((G.P hb).P hc)]
  have x2 {a b c i : ℕ} (ha : a < nv) (hb : b < nv) (hc : c < nv) (hi : i < 17) : Γ i (17 + a) (17 + b) (17 + c) = 0 := by rw [s2, x1 ha hb hc hi, neg_zero]
  have x3 {a b c i : ℕ} (ha : a < nv) (hb : b < nv) (hc : c < nv) (hi : i < 17) := (s1 ..).trans (x1 ha hb hc hi)
  --> x3 : ∀ {a b c i : ℕ}, a < nv → b < nv → c < nv → i < 17 → Γ (17 + b) (17 + c) (17 + a) i = 0
  have x4 {a b c i : ℕ} (ha : a < nv) (hb : b < nv) (hc : c < nv) (hi : i < 17) := (s1 ..).trans (x2 ha hb hc hi)
  --> x4 : ∀ {a b c i : ℕ}, a < nv → b < nv → c < nv → i < 17 → Γ (17 + b) (17 + c) i (17 + a) = 0
  have w1 {a b i j : ℕ} (ha : a < nv) (hb : b < nv) (hi : i < 17) (hj : j < 17) : Γ (17 + a) i (17 + b) j = X i a j b := by rw [← hΓ, vovo T hi hj ha hb, hX]
  have w2 {a b i j : ℕ} (ha : a < nv) (hb : b < nv) (hi : i < 17) (hj : j < 17) : Γ i (17 + a) (17 + b) j = -X i a j b := by rw [s2, w1 ha hb hi hj]
  have w3 {a b i j : ℕ} (ha : a < nv) (hb : b < nv) (hi : i < 17) (hj : j < 17) : Γ (17 + a) i j (17 + b) = -X i a j b := by rw [s3, w1 ha hb hi hj]
  have w4 {a b i j : ℕ} (ha : a < nv) (hb : b < nv) (hi : i < 17) (hj : j < 17) : Γ i (17 + a) j (17 + b) = X i a j b := by rw [s3, w2 ha hb hi hj, neg_neg]
  simp only [hΓ, hX, sum_range_add _ 17 nv, sum_add_distrib, nrm_eq T]
  refine congrArg₂ _ (congrArg _ ?_) (congrArg (· / 2) ?_)
  · simp (disch := assumption) only [z1, z2, go_eq T, gv_eq T, mul_zero, sum_const_zero, add_zero, zero_add]
  have o4 {i j k l : ℕ} (hi : i < 17) (hj : j < 17) (hk : k < 17) (hl : l < 17) := (hΓ ..).symm.trans (G4_eq T hi hj hk hl)
  --> o4 : ∀ {i j k l : ℕ}, i < 17 → j < 17 → k < 17 → l < 17 → Γ i j k l = G4 nv t i j k l  ⊢ (long)
  have v4 {i j k l : ℕ} (hi : i < nv) (hj : j < nv) (hk : k < nv) (hl : l < nv) := (hΓ ..).symm.trans (Ld_eq T hi hj hk hl)
  --> v4 : ∀ {i j k l : ℕ}, i < nv → j < nv → k < nv → l < nv → Γ (17 + i) (17 + j) (17 + k) (17 + l) = Ld t i j k l
  --> ⊢ (long)
  have u1 {i j a b : ℕ} (hi : i < 17) (hj : j < 17) (ha : a < nv) (hb : b < nv) := (hΓ ..).symm.trans (oovv T hi hj ha hb)
  --> u1 : ∀ {i j a b : ℕ}, i < 17 → j < 17 → a < nv → b < nv → Γ (17 + a) (17 + b) i j = t i j a b
  --> ⊢ (long)
  have u2 {i j a b : ℕ} (hi : i < 17) (hj : j < 17) (ha : a < nv) (hb : b < nv) := (s1 ..).trans (u1 hi hj ha hb)
  --> u2 : ∀ {i j a b : ℕ}, i < 17 → j < 17 → a < nv → b < nv → Γ i j (17 + a) (17 + b) = t i j a b
  --> ⊢ (long)
  simp (disch := assumption) only [o4, v4, u1, u2, y1, y2, y3, y4, x1, x2, x3, x4, w1, w2, w3, w4, mul_zero, sum_const_zero, add_zero, zero_add, mul_neg, sum_neg_distrib]
  simp only [add_mul, sub_mul, sum_add_distrib, sum_sub_distrib]
  have p1 : ∑ a ∈ range nv, ∑ i ∈ range 17, ∑ b ∈ range nv, ∑ j ∈ range 17, g (17 + a) i (17 + b) j * t i j a b =
    ∑ i ∈ range 17, ∑ a ∈ range nv, ∑ j ∈ range 17, ∑ b ∈ range nv, g (17 + a) i (17 + b) j * t i j a b := by sum_perm
  have p2 : ∑ a ∈ range nv, ∑ b ∈ range nv, ∑ i ∈ range 17, ∑ j ∈ range 17, g (17 + a) (17 + b) i j * X i a j b =
    ∑ i ∈ range 17, ∑ a ∈ range nv, ∑ j ∈ range 17, ∑ b ∈ range nv, g (17 + a) (17 + b) i j * X i a j b := by sum_perm
  have p3 : ∑ i ∈ range 17, ∑ j ∈ range 17, ∑ a ∈ range nv, ∑ b ∈ range nv, g i j (17 + a) (17 + b) * X i a j b =
    ∑ i ∈ range 17, ∑ a ∈ range nv, ∑ j ∈ range 17, ∑ b ∈ range nv, g i j (17 + a) (17 + b) * X i a j b := by sum_perm
  have p4 : ∑ i ∈ range 17, ∑ b ∈ range nv, ∑ a ∈ range nv, ∑ j ∈ range 17, g i (17 + b) (17 + a) j * X i a j b =
    ∑ i ∈ range 17, ∑ a ∈ range nv, ∑ j ∈ range 17, ∑ b ∈ range nv, g i (17 + b) (17 + a) j * X i a j b := by sum_perm
  have p5 : ∑ a ∈ range nv, ∑ j ∈ range 17, ∑ i ∈ range 17, ∑ b ∈ range nv, g (17 + a) j i (17 + b) * X i a j b =
    ∑ i ∈ range 17, ∑ a ∈ range nv, ∑ j ∈ range 17, ∑ b ∈ range nv, g (17 + a) j i (17 + b) * X i a j b := by sum_perm
  linarith
end
end S.U
end
end

-- Module Sys
section
noncomputable section
namespace S
open QM Finset Numerics
def sys : Particles 17 := screened (fun r => Real.exp (-0.13 * r) / r) 17 9 nuclei
theorem nuclei_eq : nuclei = [(cZ 0, CV 0), (cZ 1, CV 1), (cZ 2, CV 2), (cZ 3, CV 3)] := by
  simp only [nuclei, List.cons.injEq, Prod.mk.injEq, and_true]
  --> ⊢ (7 = cZ 0 ∧ !₂[-22e-3, 0.253, 0] = CV 0) ∧ (4 = cZ 1 ∧ !₂[11e-3, -2.519, 0] = CV 1) ∧ (3 = cZ 2 ∧ !₂[19e-3, 1.384, -3.121] = CV 2) ∧ 3 = cZ 3 ∧ !₂[19e-3, 1.384, 3.121] = CV 3
  refine ⟨⟨rfl, ?_⟩, ⟨rfl, ?_⟩, ⟨rfl, ?_⟩, rfl, ?_⟩ <;> ext k <;> fin_cases k <;> simp [CV, cX]
theorem sys_pot (x : Config 17) : sys.potential x = eNN + ∑ i, (∑ j ∈ Iio i, yuk (x i - x j) - ∑ c ∈ range 4, cZ c * yuk (x i - CV c)) := by
  simp only [sys, screened, nuclei_eq]; refine congrArg₂ _ ?_ ?_
  --> ⊢ screenedRepulsion (fun r => Real.exp (-0.13 * r) / r) [(cZ 0, CV 0), (cZ 1, CV 1), (cZ 2, CV 2), (cZ 3, CV 3)] = eNN
  · simp only [eNN, screenedRepulsion, sum_range_succ, sum_range_zero, dSq_eq, Real.sqrt_sq (norm_nonneg _), List.map, List.sum_cons, List.sum_nil]; ring
  --> ⊢ ∑ x_1, (∑ x_2 < x_1, Real.exp (-0.13 * ‖x x_1 - x x_2‖) / ‖x x_1 - x x_2‖ - (List.map (fun n => n.1 * (Real.exp (-0.13 * ‖x x_1 - n.2‖) / ‖x x_1 - n.2‖)) [(cZ 0, CV 0), (cZ 1, CV 1), (cZ 2, CV 2), (cZ 3, CV 3)]).sum) = …
  · refine sum_congr rfl fun i _ => congrArg _ ?_
    --> i : Fin 17;  x✝ : i ∈ univ
    --> ⊢ (List.map (fun n => n.1 * (Real.exp (-0.13 * ‖x i - n.2‖) / ‖x i - n.2‖)) …).sum = …
    simp only [yuk, sum_range_succ, sum_range_zero, List.map, List.sum_cons, List.sum_nil]; ring
theorem sys_reg : Regular sys := …  -- left out, as it's proved elsewhere
theorem sys_energy {ψ : Config 17 → ℝ} (h : Trial ψ) : sys.energy ψ = ∑ i, (∫ x, gradSqOf i ψ x) / 2 + ∫ x, sys.potential x * ψ x ^ 2 := by
  rw [energy_eq sys_reg.weight h]; /-> ⊢ ∑ i, (∫ (x : Config 17), gradSqOf i ψ x) / (2 * sys.mass i) + … = ∑ i, (∫ (x : Config 17), gradSqOf i ψ x) / 2 + ∫ (x : Fin 17 → Space), sys.potential x * ψ x ^ 2 -/ simp only [show ∀ i, sys.mass i = 1 from fun _ => rfl, mul_one]
end S
end
end

-- Module Up
section
noncomputable section
namespace S.U
open QM Finset Numerics CI
theorem la_pos : 0 < u_la := by have := bw_pos; unfold u_la; /-> this : 0 < r_bw  ⊢ 0 < 1 + 32 * r_bw -/ positivity
def vU (x : Space) : ℝ := -(∑ c ∈ range 4, cZ c * Gs 3 (x - CV c)) / u_la
theorem weight_vU : Weight vU := by unfold vU; /-> ⊢ Weight fun x => (-∑ c ∈ range 4, cZ c * Gs 3 (x - CV c)) / u_la -/ fun_prop
def cU : ℝ := eNN + 136 * r_cV + 289 * r_c3
def sysU : Particles 17 := ⟨fun _ => 1, fun x => cU / u_la + ∑ i, vU (x i) + ∑ i, ∑ j ∈ Iio i, Gs 7 (x i - x j) / u_la, Pauli 9⟩
theorem weight_U : Weight sysU.potential := by simp only [sysU, vU]; /-> ⊢ Weight fun x => cU / u_la + ∑ i, (-∑ c ∈ range 4, cZ c * Gs 3 (x i - CV c)) / u_la + ∑ i, ∑ j < i, Gs 7 (x i - x j) / u_la -/ fun_prop
theorem ker7 (H : UEri.Facts) (x : Space) : Gs 4 x - Gs 0 x ≤ Gs 7 x := by
  obtain ⟨a, b, c⟩ := fact% H u_two
  --> a : gN 7 = gN 0 + u_two;  b : ∀ j < gN 0, gC 7 j = -gC 0 j ∧ gA 7 j = gA 0 j
  --> c : ∀ j < 2, 0 ≤ gC 4 j ∧ gC 4 j ≤ gC 7 (gN 0 + j) ∧ gA 7 (gN 0 + j) ≤ gA 4 j
  simp only [Gs, S.Gr]; rw [a, sum_range_add, sub_eq_neg_add, ← sum_neg_distrib]
  --> ⊢ ∑ x_1 ∈ range (gN 0), -(gC 0 x_1 * Real.exp (-gA 0 x_1 * ‖x‖ ^ 2)) + ∑ j ∈ range (gN 4), gC 4 j * Real.exp (-gA 4 j * ‖x‖ ^ 2) ≤ ∑ x_1 ∈ range (gN 0), gC 7 x_1 * Real.exp (-gA 7 x_1 * ‖x‖ ^ 2) + ∑ x_1 ∈ range u_two, gC 7 (gN 0 + x_1) * Real.exp (-gA 7 (gN 0 + x_1) * ‖x‖ ^ 2)
  refine add_le_add (sum_le_sum fun j hj => ?_) (sum_le_sum fun j hj => ?_)
  --> j : ℕ;  hj : j ∈ range (gN 0)
  --> ⊢ -(gC 0 j * Real.exp (-gA 0 j * ‖x‖ ^ 2)) ≤ gC 7 j * Real.exp (-gA 7 j * ‖x‖ ^ 2)
  · simp [b j (mem_range.1 hj)]
  --> j : ℕ;  hj : j ∈ range (gN 4)
  --> ⊢ gC 4 j * Real.exp (-gA 4 j * ‖x‖ ^ 2) ≤ gC 7 (gN 0 + j) * Real.exp (-gA 7 (gN 0 + j) * ‖x‖ ^ 2)
  · obtain ⟨p, q, r⟩ := c j (mem_range.1 hj)
    --> p : 0 ≤ gC 4 j;  q : gC 4 j ≤ gC 7 (gN 0 + j);  r : gA 7 (gN 0 + j) ≤ gA 4 j
    have := p.trans q
    --> this : 0 ≤ gC 7 (gN 0 + j)
    simp only [neg_mul]; /-> ⊢ gC 4 j * Real.exp (-(gA 4 j * ‖x‖ ^ 2)) ≤ gC 7 (gN 0 + j) * Real.exp (-(gA 7 (gN 0 + j) * ‖x‖ ^ 2)) -/ gcongr
theorem compare (R : Rad.Facts) (H : UEri.Facts) {ψ : Config 17 → ℝ} (hψ : Test ψ) : sys.energy ψ ≤ u_la * sysU.energy ψ := by
  have hl := la_pos
  --> hl : 0 < u_la
  have I {w : Config 17 → ℝ} (h : Weight w) : Integrable fun x => w x * ψ x ^ 2 := (h.mul_rapid (hψ.rapid.pow 2)).integrable
  have i2 (i j : Fin 17) (_ : j ∈ Iio i) := I (w := fun x => sing (x i - x j)) (by unfold sing; /-> i j : Fin 17;  x✝ : j ∈ Iio i  ⊢ Weight fun x => yuk (x i - x j) - Gs 4 (x i - x j) + Gs 0 (x i - x j) - r_cV -/ fun_prop)
  --> i2 : ∀ (i j : Fin 17), j ∈ Iio i → Integrable (fun x => sing (x i - x j) * ψ x ^ 2) volume
  have i2' (i : Fin 17) (_ : i ∈ univ) := integrable_finsetSum _ (i2 i)
  --> i2' : ∀ i ∈ univ, Integrable (fun a => ∑ i_1 < i, sing (a i - a i_1) * ψ a ^ 2) volume
  have a : ∫ x, sys.potential x * ψ x ^ 2 ≤ u_la * (∫ x, sysU.potential x * ψ x ^ 2) + ∑ i, ∑ j ∈ Iio i, ∫ x, sing (x i - x j) * ψ x ^ 2 := by
    refine (integral_mono_ae (I sys_reg.weight) (((I weight_U).const_mul u_la).fun_add (integrable_finsetSum _ i2')) ?_).trans_eq ?_
    swap
    --> ⊢ ∫ (x : Config 17), u_la * (sysU.potential x * ψ x ^ 2) + ∑ i, ∑ i_1 < i, sing (x i - x i_1) * ψ x ^ 2 = …
    · rw [integral_add ((I weight_U).const_mul u_la) (integrable_finsetSum _ i2'), integral_const_mul, integral_finsetSum _ i2']
      --> ⊢ (u_la * ∫ (a : Config 17), sysU.potential a * ψ a ^ 2) + ∑ i, ∫ (a : Config 17), ∑ i_1 < i, sing (a i - a i_1) * ψ a ^ 2 = …
      simp only [integral_finsetSum _ (i2 _)]
    --> ⊢ (fun x => sys.potential x * ψ x ^ 2) ≤ᵐ[volume] fun i => u_la * (sysU.potential i * ψ i ^ 2) + ∑ i_1, ∑ i_2 < i_1, sing (i i_1 - i i_2) * ψ i ^ 2
    filter_upwards [ae_all_iff.2 fun i : Fin 17 => ae_all_iff.2 fun c : ℕ => ae_particle (volume.ae_ne (CV c)) i] with x hx
    --> x : Config 17;  hx : ∀ (i : Fin 17) (i_1 : ℕ), x i ≠ CV i_1
    --> ⊢ sys.potential x * ψ x ^ 2 ≤ u_la * (sysU.potential x * ψ x ^ 2) + ∑ i, ∑ i_1 < i, sing (x i - x i_1) * ψ x ^ 2
    simp only [← sum_mul, ← mul_assoc, ← add_mul]
    --> ⊢ sys.potential x * ψ x ^ 2 ≤ (u_la * sysU.potential x + ∑ i, ∑ i_1 < i, sing (x i - x i_1)) * ψ x ^ 2
    refine mul_le_mul_of_nonneg_right ?_ (sq_nonneg _)
    --> ⊢ sys.potential x ≤ u_la * sysU.potential x + ∑ i, ∑ i_1 < i, sing (x i - x i_1)
    have e : u_la * sysU.potential x = cU - ∑ i, ∑ c ∈ range 4, cZ c * Gs 3 (x i - CV c) + ∑ i, ∑ j ∈ Iio i, Gs 7 (x i - x j) := by
      simp only [sysU, vU, ← sum_div, sum_neg_distrib]; field_simp; /-> ⊢ cU + -∑ x_1, ∑ x_2 ∈ range 4, cZ x_2 * Gs 3 (x x_1 - CV x_2) + ∑ i, ∑ i_1 < i, Gs 7 (x i - x i_1) = cU - ∑ x_1, ∑ x_2 ∈ range 4, cZ x_2 * Gs 3 (x x_1 - CV x_2) + ∑ i, ∑ i_1 < i, Gs 7 (x i - x i_1) -/ ring
    have k : ∑ i : Fin 17, ∑ j ∈ Iio i, r_cV = 136 * r_cV := by
      simp only [sum_const, Fin.card_Iio, ← sum_smul]; rw [show ∑ i : Fin 17, (i : ℕ) = 136 from rfl]; /-> ⊢ 136 • r_cV = 136 * r_cV -/ simp
    have k2 : ∑ i : Fin 17, ∑ c ∈ range 4, cZ c * r_c3 = 289 * r_c3 := by simp [sum_range_succ, cZ]; /-> ⊢ 17 * (7 * r_c3) + 17 * (4 * r_c3) + 17 * (3 * r_c3) + 17 * (3 * r_c3) = 289 * r_c3 -/ ring
    have p := sum_le_sum (s := univ) fun i _ => sum_le_sum (s := Iio i) fun j _ => ker7 H (x i - x j)
    --> p : ∑ i, ∑ i_1 < i, (Gs 4 (x i - x i_1) - Gs 0 (x i - x i_1)) ≤ ∑ i, ∑ i_1 < i, Gs 7 (x i - x i_1)
    have q := sum_le_sum (s := univ) fun i _ => sum_le_sum (s := range 4) fun c _ => mul_le_mul_of_nonneg_left (rad_up R (sub_ne_zero.2 (hx i c)))
      (show 0 ≤ cZ c by unfold cZ; /-> ⊢ 0 ≤ if c = 0 then 7 else if c = 1 then 4 else 3 -/ split_ifs <;> norm_num)
    --> q : ∑ i, ∑ i_1 ∈ range 4, cZ i_1 * Gs 3 (x i - CV i_1) ≤ ∑ i, ∑ i_1 ∈ range 4, cZ i_1 * (yuk (x i - CV i_1) + r_c3)
    rw [e]; simp only [sys_pot, sing, mul_add, sum_add_distrib, sum_sub_distrib, cU] at p q ⊢; linarith
  have b : ∑ i, ∑ j ∈ Iio i, ∫ x, sing (x i - x j) * ψ x ^ 2 ≤ ∑ i, 32 * r_bw * ((∫ x, gradSqOf i ψ x) / 2) := by
    refine sum_le_sum fun i _ => (sum_le_card_nsmul _ _ (r_bw * ∫ x, gradSqOf i ψ x) fun j hj => ?_).trans ?_
    --> i : Fin 17;  x✝ : i ∈ univ;  j : Fin 17;  hj : j ∈ Iio i
    --> ⊢ ∫ (x : Config 17), sing (x i - x j) * ψ x ^ 2 ≤ r_bw * ∫ (x : Config 17), gradSqOf i ψ x
    · have ne := (mem_Iio.1 hj).ne'
      --> ne : i ≠ j
      obtain ⟨Q, hQ, l⟩ := lifts_gradSq_relative (w := fun _ => r_bw) hψ ne (t := 1) (by simp) (Weight.const _) fun _ => bw_pos.le
      --> Q : ℝ
      --> hQ : Q ≤ (1 * ∫ (x : Config 17), r_bw * gradSqOf i ψ x) + (1 - 1) * ∫ (x : Config 17), r_bw * gradSqOf j ψ x
      --> l : (Slice.relative ne 1).Lifts ψ (fun u => ∫ (y : Space), r_bw * gradSq u y) Q
      have := (Slice.lifts_mean (.relative ne 1) (v := sing) hψ.rapid (by unfold sing; fun_prop)).le l fun x => by
        --> x : Config 17
        --> ⊢ ∫ (y : Space), sing y * (fun y => ψ ((Slice.relative ne 1).put x y)) y ^ 2 ≤ ∫ (y : Space), r_bw * gradSq (fun y => ψ ((Slice.relative ne 1).put x y)) y
        simpa only [sub_zero, integral_const_mul] using sing_le R (Slice.test (.relative ne 1) hψ x) 0
      --> this : ∫ (x : Config 17), sing ((Slice.relative ne 1).get x) * ψ x ^ 2 ≤ Q
      simp only [one_mul, sub_self, zero_mul, add_zero, integral_const_mul] at hQ
      --> hQ : Q ≤ r_bw * ∫ (a : Config 17), gradSqOf i ψ a
      exact le_trans this hQ
    --> i : Fin 17;  x✝ : i ∈ univ
    --> ⊢ #(Iio i) • (r_bw * ∫ (x : Config 17), gradSqOf i ψ x) ≤ 32 * r_bw * ((∫ (x : Config 17), gradSqOf i ψ x) / 2)
    · have p : 0 ≤ r_bw * ∫ x, gradSqOf i ψ x := mul_nonneg bw_pos.le (integral_nonneg fun x => by unfold gradSqOf; /-> x : Config 17  ⊢ 0 x ≤ ∑ k, pd (unitOf i k) ψ x ^ 2 -/ positivity)
      have : ((i : ℕ) : ℝ) ≤ 16 := by norm_cast; /-> ⊢ ↑i ≤ 16 -/ omega
      rw [Fin.card_Iio, nsmul_eq_mul]; /-> ⊢ ↑↑i * (r_bw * ∫ (x : Config 17), gradSqOf i ψ x) ≤ 32 * r_bw * ((∫ (x : Config 17), gradSqOf i ψ x) / 2) -/ nlinarith
  rw [sys_energy hψ.trial, energy_eq weight_U hψ.trial]; simp only [show ∀ i, sysU.mass i = 1 from fun _ => rfl, mul_one]
  --> ⊢ ∑ i, (∫ (x : Config 17), gradSqOf i ψ x) / 2 + ∫ (x : Fin 17 → Space), sys.potential x * ψ x ^ 2 ≤ u_la * (∑ i, (∫ (x : Config 17), gradSqOf i ψ x) / 2 + ∫ (x : Fin 17 → Space), sysU.potential x * ψ x ^ 2)
  rw [← mul_sum] at b; unfold u_la at a ⊢; /-> a : … ≤ ((1 + 32 * r_bw) * …) + …;  b : … ≤ 32 * r_bw * ∑ i, (∫ (x : Config 17), gradSqOf i ψ x) / 2  ⊢ … ≤ (1 + 32 * r_bw) * … -/ linarith
theorem dig_eq (k : ℕ) : ev (u_b k) = gto (u_sa (u_key k / 512)) (CV (u_sc (u_key k / 512))) fun x => dig k x := by
  simp only [u_b, u_kf, ev_mk]; congr 1; ext i; /-> i : Fin (Nat.succ 2)  ⊢ ![u_key k / 64 % 8, u_key k / 8 % 8, u_key k % 8] i = dig k ↑i -/ fin_cases i <;> rfl
theorem ub_trial (k : ℕ) : Trial (ev (u_b k)) := u_kf_trial _
theorem S0_eq (k l : ℕ) : u_S0 k l = ip (u_b k) (u_b l) := by
  rw [ip_eq, dig_eq, dig_eq, gto_overlap (add_pos (u_sa_pos _) (u_sa_pos _)), u_S0, prod_range]; /-> ⊢ ∏ i, u_ov k l ↑i = ∏ k_1, qm_overlap (u_sa (u_key k / 512)) ((CV (u_sc (u_key k / 512))).ofLp k_1) (dig k ↑k_1) (u_sa (u_key l / 512)) ((CV (u_sc (u_key l / 512))).ofLp k_1) (dig l ↑k_1) -/ rfl
theorem h0_eq (k l : ℕ) : u_h0 k l = u_la * form₁ vU (ev (u_b k)) (ev (u_b l)) := by
  have hl := la_pos
  --> hl : 0 < u_la
  have hp := add_pos (u_sa_pos (u_key k / 512)) (u_sa_pos (u_key l / 512))
  --> hp : 0 < u_sa (u_key k / 512) + u_sa (u_key l / 512)
  have g : u_trG = u_tr := by ext; simp only [u_trG, u_trT]; /-> ⊢ (if x✝⁵ ≤ u_L x✝⁶ ∧ x✝³ ≤ u_L x✝⁴ then if x✝⁵ ≤ u_L x✝⁶ ∧ x✝³ ≤ u_L x✝⁴ then u_tr x✝⁶ x✝⁵ x✝⁴ x✝³ x✝² x✝¹ x✝ else 0 else u_tr x✝⁶ x✝⁵ x✝⁴ x✝³ x✝² x✝¹ x✝) = u_tr x✝⁶ x✝⁵ x✝⁴ x✝³ x✝² x✝¹ x✝ -/ split_ifs <;> rfl
  have a : ∑ y ∈ range 3, ∏ x ∈ range 3, (if x = y then u_sl k l x else u_ov k l x) = ∑ y, ∫ x, pd (unit y) (ev (u_b k)) x * pd (unit y) (ev (u_b l)) x := by
    simp only [dig_eq, gto_slopes hp, sum_range, prod_range, Fin.val_inj]; /-> ⊢ (∑ x, ∏ x_1, if x_1 = x then u_sl k l ↑x_1 else u_ov k l ↑x_1) = ∑ x, ∏ x_1, if x_1 = x then qm_slopes (u_sa (u_key k / 512)) ((CV (u_sc (u_key k / 512))).ofLp x_1) (dig k ↑x_1) (u_sa (u_key l / 512)) ((CV (u_sc (u_key l / 512))).ofLp x_1) (dig l ↑x_1) else qm_overlap (u_sa (u_key k / 512)) ((CV (u_sc (u_key k / 512))).ofLp x_1) (dig k ↑x_1) (u_sa (u_key l / 512)) ((CV (u_sc (u_key l / 512))).ofLp x_1) (dig l ↑x_1) -/ rfl
  have b (c m : ℕ) : ∏ x ∈ range 3, u_tr (u_key k / 512) (dig k x) (u_key l / 512) (dig l x) x c m =
      ∫ x, Real.exp (-gA 3 m * ‖x - CV c‖ ^ 2) * (ev (u_b k) x * ev (u_b l) x) := by
    rw [prod_range]
    --> ⊢ ∏ i, u_tr (u_key k / 512) (dig k ↑i) (u_key l / 512) (dig l ↑i) (↑i) c m = …
    refine (gto_triple (C := CV c) (n := 0) (A := CV _) (B := CV _) (l := fun x => dig k x) (m := fun x => dig l x) (add_pos_of_pos_of_nonneg hp (gA_nonneg 3 m))).symm.trans ?_
    --> ⊢ ∫ (x : Space), gto (gA 3 m) (CV c) 0 x * (gto (u_sa (u_key k / 512)) (CV (u_sc (u_key k / 512))) (fun x => dig k ↑x) x * gto (u_sa (u_key l / 512)) (CV (u_sc (u_key l / 512))) (fun x => dig l ↑x) x) = …
    rw [dig_eq, dig_eq]; congr 1; ext x; congr 1; /-> x : Space  ⊢ gto (gA 3 m) (CV c) 0 x = Real.exp (-gA 3 m * ‖x - CV c‖ ^ 2) -/ simp [gto]
  have i (c m : ℕ) (_ : m ∈ range (gN 3)) := ((((rapid_ev (mulV (u_b k) (u_b l))).slow_mul (slow_g (gA_nonneg 3 m) (CV c))).const_mul (gC 3 m)).const_mul (cZ c)).integrable
  --> i : ∀ (c m : ℕ), m ∈ range (gN 3) → Integrable (fun x => cZ c * (gC 3 m * (Real.exp (-gA 3 m * ‖x - CV c‖ ^ 2) * ev ((mulV (u_b k)) (u_b l)) x))) volume
  simp only [ev_mul] at i
  --> i : ∀ (c m : ℕ), m ∈ range (gN 3) → Integrable (fun x => cZ c * (gC 3 m * (Real.exp (-gA 3 m * ‖x - CV c‖ ^ 2) * (ev (u_b k) x * ev (u_b l) x)))) volume
  rw [u_h0, g, a, form₁_eq weight_vU (ub_trial _) (ub_trial _)]
  --> ⊢ (u_la / 2 * ∑ y, ∫ (x : Space), pd (unit y) (ev (u_b k)) x * pd (unit y) (ev (u_b l)) x) - ∑ c ∈ range 4, ∑ m ∈ range (gN 3), cZ c * (gC 3 m * ∏ x ∈ range 3, u_tr (u_key k / 512) (dig k x) (u_key l / 512) (dig l x) x c m) = u_la * (∑ k_1, (∫ (x : Space), pd (unit k_1) (ev (u_b k)) x * pd (unit k_1) (ev (u_b l)) x) / 2 + ∫ (x : Space), vU x * (ev (u_b k) x * ev (u_b l) x))
  simp only [b, vU, div_mul_eq_mul_div _ u_la, integral_div, neg_mul (∑ _ ∈ _, _), integral_neg, Gs, S.Gr, mul_sum (range _), sum_mul, mul_assoc]
  --> ⊢ … - ∑ x ∈ range 4, ∑ x_1 ∈ range (gN 3), cZ x * (gC 3 x_1 * ∫ (x_2 : Space), Real.exp (-gA 3 x_1 * ‖x_2 - CV x‖ ^ 2) * (ev (u_b k) x_2 * ev (u_b l) x_2)) = u_la * (… + (-∫ (a : Space), ∑ x ∈ range 4, ∑ x_1 ∈ range (gN 3), cZ x * (gC 3 x_1 * (Real.exp (-gA 3 x_1 * ‖a - CV x‖ ^ 2) * (ev (u_b k) a * ev (u_b l) a)))) / u_la)
  rw [integral_finsetSum _ fun c _ => integrable_finsetSum _ (i c)]
  --> ⊢ … = u_la * (… + (-∑ i ∈ range 4, ∫ (a : Space), ∑ i_1 ∈ range (gN 3), cZ i * (gC 3 i_1 * (Real.exp (-gA 3 i_1 * ‖a - CV i‖ ^ 2) * (ev (u_b k) a * ev (u_b l) a)))) / u_la)
  have e (c : ℕ) := integral_finsetSum _ (i c)
  --> e : ∀ (c : ℕ), ∫ (a : Space), ∑ i ∈ range (gN 3), cZ c * (gC 3 i * (Real.exp (-gA 3 i * ‖a - CV c‖ ^ 2) * (ev (u_b k) a * ev (u_b l) a))) = ∑ i ∈ range (gN 3), ∫ (a : Space), cZ c * (gC 3 i * (Real.exp (-gA 3 i * ‖a - CV c‖ ^ 2) * (ev (u_b k) a * ev (u_b l) a)))
  simp only [e, integral_const_mul, ← sum_div]; field_simp; ring
theorem ev_l (n : ℕ) (c : ℕ → ℝ) (u : ℕ → V) : ev (∑ i ∈ range n, c i • u i) = fun x => ∑ i ∈ range n, c i * ev (u i) x := by
  ext x; /-> x : Space  ⊢ ev (∑ i ∈ range n, c i • u i) x = ∑ i ∈ range n, c i * ev (u i) x -/ simp only [ev_sum, ev_smul]
theorem o1_trial (p : ℕ) : Trial (ev (v_o u_b p)) := by rw [v_o, ev_l]; unfold u_b; /-> ⊢ Trial fun x => ∑ i ∈ range (v_n p), v_c p i * ev (u_kf (u_key (v_i p i))) x -/ fun_prop
def orb : ℕ → V := w_o (v_o u_b)
theorem h2_eq (p q : ℕ) : u_h2 p q = u_la * form₁ vU (ev (orb p)) (ev (orb q)) := by
  have (p q : ℕ) : u_h1 p q = u_la * form₁ vU (ev (v_o u_b p)) (ev (v_o u_b q)) := by
    rw [v_o, v_o, ev_l, ev_l, form₁_sum_sum weight_vU _ _ _ _ (fun _ _ => ub_trial _) (fun _ _ => ub_trial _)]; simp only [u_h1, h0_eq, u_b]; /-> ⊢ ∑ x ∈ range (v_n p), ∑ x_1 ∈ range (v_n q), v_c p x * (u_la * form₁ vU (ev (u_kf (u_key (v_i p x)))) (ev (u_kf (u_key (v_i q x_1))))) * v_c q x_1 = u_la * ∑ i ∈ range (v_n p), ∑ j ∈ range (v_n q), v_c p i * form₁ vU (ev (u_kf (u_key (v_i p i)))) (ev (u_kf (u_key (v_i q j)))) * v_c q j -/ sum_ring
  rw [orb, w_o, w_o, ev_l, ev_l, form₁_sum_sum weight_vU _ _ _ _ (fun _ _ => o1_trial _) (fun _ _ => o1_trial _)]; simp only [u_h2, this]; /-> ⊢ ∑ x ∈ range (w_n p), ∑ x_1 ∈ range (w_n q), w_c p x * (u_la * form₁ vU (ev (v_o u_b (w_i p x))) (ev (v_o u_b (w_i q x_1)))) * w_c q x_1 = u_la * ∑ i ∈ range (w_n p), ∑ j ∈ range (w_n q), w_c p i * form₁ vU (ev (v_o u_b (w_i p i))) (ev (v_o u_b (w_i q j))) * w_c q j -/ sum_ring
theorem orbs (H : UEri.Facts) : Orbitals v_r fun p => ev (orb p) := by
  have F := (fact% H u_W).1
  --> F : ∀ i < v_r, 0 < u_W i i ∧ ∀ p < v_r, p ≤ i ∨ w_c i p = 0
  have h := orbitals_of_gramSchmidt (M := v_r) (n := v_r) (U := w_c) (fun p _ => o1_trial p) u_S1 (fun i p => if i = p then 1 else 0) u_W
    (fun p _ q _ => by rw [← ip_eq]; simp only [v_o, u_S1, S0_eq]; lin; /-> p : ℕ;  x✝¹ : p < v_r;  q : ℕ;  x✝ : q < v_r  ⊢ ∑ x ∈ range (v_n q), v_c q x * ∑ x_1 ∈ range (v_n p), v_c p x_1 * (ip (u_b (v_i p x_1))) (u_b (v_i q x)) = ∑ x ∈ range (v_n p), ∑ x_1 ∈ range (v_n q), v_c p x * (ip (u_b (v_i p x))) (u_b (v_i q x_1)) * v_c q x_1 -/ sum_ring)
    (fun j hj i hi => by rw [u_W]; simp [hj, hi.trans_lt hj, sum_range (n := i)]) (fun i p => by rw [w_c]; all_goals simp only [sum_range]) fun i hi => (F i hi).1
  --> h : Orbitals v_r (combine v_r (fun p => ev (v_o u_b p)) w_c)
  have e {p : ℕ} (hp : p < v_r) : ev (orb p) = combine v_r (fun p => ev (v_o u_b p)) w_c p := by
    rw [orb, w_o, ev_l]; ext x
    --> x : Space
    --> ⊢ ∑ i ∈ range (w_n p), w_c p i * ev (v_o u_b (w_i p i)) x = combine v_r (fun p => ev (v_o u_b p)) w_c p x
    exact sum_subset (range_subset_range.2 hp) fun q h1 h2 => by
      --> q : ℕ;  h1 : q ∈ range v_r;  h2 : q ∉ range (w_n p)  ⊢ w_c p q * ev (v_o u_b (w_i p q)) x = 0
      rw [((F p hp).2 q (mem_range.1 h1)).resolve_left (by simp [w_n] at h2; omega), zero_mul]
  exact ⟨fun i hi => e hi ▸ h.trial i hi, fun i hi j hj => by rw [e hi, e hj]; /-> i : ℕ;  hi : i < v_r;  j : ℕ;  hj : j < v_r  ⊢ ∫ (y : Space), combine v_r (fun p => ev (v_o u_b p)) w_c i y * combine v_r (fun p => ev (v_o u_b p)) w_c j y = if i = j then 1 else 0 -/ exact h.overlap i hi j hj⟩
theorem total_eq (H : UEri.Facts) (c : ℝ) : (c * dot (17 + u_nv) (Ψ u_nv u_t) (Ψ u_nv u_t) +
    ∑ p ∈ range (17 + u_nv), ∑ q ∈ range (17 + u_nv), u_h p q * dot (17 + u_nv) (ann p (Ψ u_nv u_t)) (ann q (Ψ u_nv u_t)) +
    (∑ p ∈ range (17 + u_nv), ∑ q ∈ range (17 + u_nv), ∑ r ∈ range (17 + u_nv), ∑ s ∈ range (17 + u_nv),
      u_g p q r s * dot (17 + u_nv) (ann r (ann p (Ψ u_nv u_t))) (ann s (ann q (Ψ u_nv u_t)))) / 2) / nrm u_nv u_t = u_total c := by
  have l {i j : ℕ} (hi : i < 17) (hj : j < 17) (f : ℕ → ℕ → ℝ) := (sparse_mul (T := fun e => u_t i j (e / u_nv) (e % u_nv)) ((fact% H u_li) i hi j hj)
    fun e => f (e / u_nv) (e % u_nv)).trans (sum_range_div_mod u_nv u_nv fun a b => u_t i j a b * f a b)
  --> l : ∀ {i j : ℕ}, i < 17 → j < 17 → ∀ (f : ℕ → ℕ → ℝ), ∑ s ∈ range (u_ln i j), u_t i j (u_li i j s / u_nv) (u_li i j s % u_nv) * f (u_li i j s / u_nv) (u_li i j s % u_nv) = ∑ i_1 ∈ range u_nv, ∑ j_1 ∈ range u_nv, u_t i j i_1 j_1 * f i_1 j_1
  have r {k c : ℕ} (hk : k < 17) (hc : c < u_nv) (f : ℕ → ℕ → ℝ) := (sparse_mul (T := fun e => u_t k (e / u_nv) (e % u_nv) c) ((fact% H u_ri) k hk c hc)
    fun e => f (e / u_nv) (e % u_nv)).trans (sum_range_div_mod 17 u_nv fun a b => u_t k a b c * f a b)
  --> r : ∀ {k c : ℕ}, k < 17 → c < u_nv → ∀ (f : ℕ → ℕ → ℝ), ∑ s ∈ range (u_rn k c), u_t k (u_ri k c s / u_nv) (u_ri k c s % u_nv) c * f (u_ri k c s / u_nv) (u_ri k c s % u_nv) = ∑ i ∈ range 17, ∑ j ∈ range u_nv, u_t k i j c * f i j
  rw [cid (fact% H u_t), u_total]
  refine congrArg₂ _ (congrArg₂ _ rfl (congrArg (· / 2) (congrArg₂ _ (congrArg₂ _ ?_ ?_) ?_))) rfl
  --> ⊢ ∑ i ∈ range 17, ∑ k ∈ range 17, ∑ j ∈ range 17, ∑ l ∈ range 17, u_g i k j l * G4 u_nv u_t i j k l = ∑ i ∈ range 17, ∑ k ∈ range 17, ∑ j ∈ range 17, ∑ l ∈ range 17, u_g i k j l * u_G4 i j k l
  · refine rcongr fun i _ => rcongr fun k hk => rcongr fun j _ => rcongr fun m hm => ?_
    --> i : ℕ;  x✝¹ : i < 17;  k : ℕ;  hk : k < 17;  j : ℕ;  x✝ : j < 17;  m : ℕ;  hm : m < 17
    --> ⊢ u_g i k j m * G4 u_nv u_t i j k m = u_g i k j m * u_G4 i j k m
    rw [u_G4, u_Hh, l hk hm (u_t i j)]; /-> ⊢ u_g i k j m * G4 u_nv u_t i j k m = u_g i k j m * (u_kd j m * u_go i k - (u_kd i m * u_kd k j * u_nrm 0 - u_kd i m * u_gh k j - u_kd k j * u_gh m i + (u_kd i k * u_gh m j - (∑ i_1 ∈ range u_nv, ∑ j_1 ∈ range u_nv, u_t k m i_1 j_1 * u_t i j i_1 j_1) / 2))) -/ rfl
  · simp only [← u_K.eq_1, mul_sub, ← add_sub_assoc, sum_sub_distrib]; refine congrArg₂ _ rfl ?_
    --> ⊢ ∑ x ∈ range 17, ∑ x_1 ∈ range u_nv, ∑ x_2 ∈ range 17, ∑ x_3 ∈ range u_nv, u_K x x_1 x_2 x_3 * Rg u_nv u_t x_2 x_1 x x_3 = ∑ k ∈ range 17, ∑ c ∈ range u_nv, ∑ s ∈ range (u_rn k c), u_t k (u_ri k c s / u_nv) (u_ri k c s % u_nv) c * u_ring k c (u_ri k c s / u_nv) (u_ri k c s % u_nv)
    rw [rcongr fun k hk => rcongr fun c hc => (r hk hc (u_ring k c)).trans (pull1 fun j _ => pull1 fun a _ => congrArg _ (r hk hc fun i b => u_K i a j b))]
    --> ⊢ … = ∑ k ∈ range 17, ∑ c ∈ range u_nv, ∑ i ∈ range 17, ∑ i_1 ∈ range u_nv, u_t k i i_1 c * ∑ i_2 ∈ range 17, ∑ j ∈ range u_nv, u_t k i_2 j c * u_K i_2 i_1 i j
    unfold Rg; /-> ⊢ ∑ x ∈ range 17, ∑ x_1 ∈ range u_nv, ∑ x_2 ∈ range 17, ∑ x_3 ∈ range u_nv, u_K x x_1 x_2 x_3 * ∑ k ∈ range 17, ∑ c ∈ range u_nv, u_t k x_2 x_1 c * u_t k x x_3 c = … -/ sum_ring
  --> ⊢ ∑ a ∈ range u_nv, ∑ c ∈ range u_nv, ∑ b ∈ range u_nv, ∑ d ∈ range u_nv, u_g (17 + a) (17 + c) (17 + b) (17 + d) * Ld u_t a b c d = (∑ i ∈ range 17, ∑ j ∈ range 17, ∑ s ∈ range (u_ln i j), u_t i j (u_li i j s / u_nv) (u_li i j s % u_nv) * u_lad i j (u_li i j s / u_nv) (u_li i j s % u_nv)) / 2
  · rw [rcongr fun i hi => rcongr fun j hj => (l hi hj (u_lad i j)).trans (pull1 fun a _ => pull1 fun b _ => congrArg _ (l hi hj fun c d => u_g (17 + a) (17 + c) (17 + b) (17 + d)))]
    --> ⊢ … = (∑ i ∈ range 17, ∑ j ∈ range 17, ∑ i_1 ∈ range u_nv, ∑ i_2 ∈ range u_nv, u_t i j i_1 i_2 * ∑ i_3 ∈ range u_nv, ∑ j_1 ∈ range u_nv, u_t i j i_3 j_1 * u_g (17 + i_1) (17 + i_3) (17 + i_2) (17 + j_1)) / 2
    unfold Ld; /-> ⊢ ∑ a ∈ range u_nv, ∑ c ∈ range u_nv, ∑ b ∈ range u_nv, ∑ d ∈ range u_nv, … * ((∑ j ∈ range 17, ∑ i ∈ range 17, u_t i j a b * u_t i j c d) / 2) = … -/ sum_ring
theorem upper (R : Rad.Facts) (H : UEri.Facts) : quantity ≤ u_En := by
  have hl := la_pos
  --> hl : 0 < u_la
  have T : Ok u_nv u_t := fact% H u_t
  have hM := (fact% H u_W).2
  --> hM : 17 + u_nv = 2 * v_r
  have hb : CI.SpinOrbitals (17 + u_nv) (· % 2) fun p => ev (orb (p / 2)) := hM ▸ .interleave (φ := fun _ p => ev (orb p)) fun _ _ => orbs H
  have A : AtLeast sysU (quantity / u_la) := fun ψ h p => by
    --> ψ : (Fin 17 → Space) → ℝ;  h : Test ψ;  p : sysU.Allowed ψ
    --> ⊢ quantity / u_la * ∫ (x : Fin 17 → Space), ψ x ^ 2 ≤ sysU.energy ψ
    rw [div_mul_eq_mul_div, div_le_iff₀' hl]; /-> ⊢ quantity * ∫ (x : Fin 17 → Space), ψ x ^ 2 ≤ u_la * sysU.energy ψ -/ exact (sys_reg.le_groundEnergy_iff.1 le_rfl ψ h p).trans (compare R H h)
  have E := elements_form (S := sysU) (c := cU / u_la) (v := vU) (w := fun y z => Gs 7 (y - z) / u_la) (fun _ => rfl)
    ⟨fun _ => rfl, fun _ _ => by rw [Gs_rev], weight_vU, by intros; /-> n✝ : ℕ;  i✝ j✝ : Fin n✝  ⊢ Weight fun x => Gs 7 (x i✝ - x j✝) / u_la -/ fun_prop⟩
  --> E : Elements (form sysU) (cU / u_la) (form₁ vU) fun ρ σ => ∫ (y : Space) (z : Space), ρ y * σ z * (Gs 7 (y - z) / u_la)
  have a := A.admits weight_U ((smoothable_pauli 9).admits (trial_wave (N := 17) (up := 9) (v := Ψ u_nv u_t) hb) pauli_wave)
  --> a : quantity / u_la * ∫ (x : Config 17), wave 17 9 (17 + u_nv) (fun x => x % 2) (fun p => ev (orb (p / 2))) (Ψ u_nv u_t) x ^ 2 ≤ sysU.energy (wave 17 9 (17 + u_nv) (fun x => x % 2) (fun p => ev (orb (p / 2))) (Ψ u_nv u_t))
  rw [← form_self, element_wave E hb rfl (in_sector T) (in_sector T)] at a
  --> a : … ≤ element (17 + u_nv) (fun x => x % 2) (cU / u_la) (fun p q => form₁ vU (ev (orb (p / 2))) (ev (orb (q / 2)))) (fun p q r s => ∫ (y : Space) (z : Space), (ev (orb (p / 2)) * ev (orb (q / 2))) y * (ev (orb (r / 2)) * ev (orb (s / 2))) z * (Gs 7 (y - z) / u_la)) (Ψ u_nv u_t) (Ψ u_nv u_t)
  simp only [sq] at a; rw [overlap_wave hb rfl (in_sector T) (in_sector T), nrm_eq T, div_mul_eq_mul_div, div_le_iff₀' hl] at a
  --> a : quantity * nrm u_nv u_t ≤ u_la * …
  have np : 0 < nrm u_nv u_t := by simp only [nrm, gv, Rg, ← sq]; /-> ⊢ 0 < 1 + (∑ a ∈ range u_nv, (∑ i ∈ range 17, ∑ x ∈ range 17, ∑ x_1 ∈ range u_nv, u_t x i a x_1 ^ 2) / 2) / 2 -/ positivity
  rw [u_En, all_eq, ← total_eq H, le_div_iff₀ np]
  refine a.trans_eq ?_
  rw [element, mul_add, mul_add, ← mul_div_assoc]
  refine congrArg₂ _ (congrArg₂ _ (by unfold cU; field_simp) ?_) (congrArg (· / 2) ?_) <;> simp only [mul_sum]
  --> ⊢ ∑ x ∈ range (17 + u_nv), ∑ i ∈ range (17 + u_nv), u_la * ((if x % 2 = i % 2 then form₁ vU (ev (orb (x / 2))) (ev (orb (i / 2))) else 0) * ((dot (17 + u_nv)) ((ann x) (Ψ u_nv u_t))) ((ann i) (Ψ u_nv u_t))) = ∑ p ∈ range (17 + u_nv), ∑ q ∈ range (17 + u_nv), u_h p q * ((dot (17 + u_nv)) ((ann p) (Ψ u_nv u_t))) ((ann q) (Ψ u_nv u_t))
  · refine pull1 fun p _ => pull1 fun q _ => ?_
    --> p : ℕ;  x✝¹ : p ∈ range (17 + u_nv);  q : ℕ;  x✝ : q ∈ range (17 + u_nv)
    --> ⊢ u_la * ((if p % 2 = q % 2 then form₁ vU (ev (orb (p / 2))) (ev (orb (q / 2))) else 0) * …) = u_h p q * ((dot (17 + u_nv)) ((ann p) (Ψ u_nv u_t))) ((ann q) (Ψ u_nv u_t))
    rw [u_h, h2_eq]; /-> ⊢ … = (if p % 2 = q % 2 then u_la * form₁ vU (ev (orb (p / 2))) (ev (orb (q / 2))) else 0) * … -/ split_ifs <;> ring
  · refine rcongr fun p _ => rcongr fun q _ => rcongr fun r _ => rcongr fun s _ => ?_
    --> p : ℕ;  x✝³ : p < 17 + u_nv;  q : ℕ;  x✝² : q < 17 + u_nv;  r : ℕ;  x✝¹ : r < 17 + u_nv;  s : ℕ
    --> x✝ : s < 17 + u_nv
    --> ⊢ u_la * ((if p % 2 = q % 2 ∧ r % 2 = s % 2 then ∫ (y : Space) (z : Space), (ev (orb (p / 2)) * ev (orb (q / 2))) y * (ev (orb (r / 2)) * ev (orb (s / 2))) z * (Gs 7 (y - z) / u_la) else 0) * ((dot (17 + u_nv)) ((ann r) ((ann p) (Ψ u_nv u_t)))) ((ann s) ((ann q) (Ψ u_nv u_t)))) = u_g p q r s * ((dot (17 + u_nv)) ((ann r) ((ann p) (Ψ u_nv u_t)))) ((ann s) ((ann q) (Ψ u_nv u_t)))
    have : w_r = v_r := rfl
    rw [u_g, w__spec H 7 _ (v__spec H 7 u_b (u_eri_eq H)) _ (by omega) _ (by omega) _ (by omega) _ (by omega), JJ_eq]
    --> ⊢ … = (if p % 2 = q % 2 ∧ r % 2 = s % 2 then ∫ (x : Space) (y : Space), ev ((mulV (w_o (v_o u_b) (p / 2))) (w_o (v_o u_b) (q / 2))) x * ev ((mulV (w_o (v_o u_b) (r / 2))) (w_o (v_o u_b) (s / 2))) y * Gs 7 (x - y) else 0) * …
    simp only [Pi.mul_apply, ev_mul, orb, ← mul_div_assoc, integral_div]; split_ifs
    --> h✝ : p % 2 = q % 2 ∧ r % 2 = s % 2
    --> ⊢ u_la * ((∫ (a : Space) (a_1 : Space), ev (w_o (v_o u_b) (p / 2)) a * ev (w_o (v_o u_b) (q / 2)) a * (ev (w_o (v_o u_b) (r / 2)) a_1 * ev (w_o (v_o u_b) (s / 2)) a_1) * Gs 7 (a - a_1)) / u_la * …) = (∫ (x : Space) (y : Space), ev (w_o (v_o u_b) (p / 2)) x * ev (w_o (v_o u_b) (q / 2)) x * (ev (w_o (v_o u_b) (r / 2)) y * ev (w_o (v_o u_b) (s / 2)) y) * Gs 7 (x - y)) * …
    · field_simp
    --> h✝ : ¬(p % 2 = q % 2 ∧ r % 2 = s % 2)  ⊢ u_la * (0 * …) = 0 * …
    · simp
end S.U
end
end

-- Module One
def One.Facts : Prop :=
  (Numerics.«a_PG» ≤ (1048576 : ℕ)) ∧
  (Numerics.«a_NG» ≤ (1048576 : ℕ)) ∧
  (Numerics.«a_FG» ≤ (1048576 : ℕ)) ∧
  (Numerics.«a_JG» ≤ (1048576 : ℕ)) ∧
  (Numerics.«a_WG» ≤ (1048576 : ℕ)) ∧
  True
section
noncomputable section
namespace S
open QM Finset Numerics
theorem a_sa_pos (a : ℕ) : 0 < a_sa a := posi_pos _
theorem a_pp_pos (g : ℕ) : 0 < a_pp g := add_pos (a_sa_pos _) (a_sa_pos _)
def a_kf (k : ℕ) : V := mkR (gto (a_sa (k / 512)) (CV (a_sc (k / 512))) ![k / 64 % 8, k / 8 % 8, k % 8]) (rapid_gto (a_sa_pos _))
@[fun_prop] theorem a_kf_trial (k : ℕ) : Trial (ev (a_kf k)) := trial_gto (a_sa_pos _)
def a_PV (g : ℕ) : Space := .toLp 2 fun k => cX (a_sc (tA g)) k + a_pu g k
def a_HG (g t u v : ℕ) : V := mkR (fun x => hermiteGauss (a_pp g) ![t, u, v] (a_PV g - x)) (HermiteGaussian.rapid (a_pp_pos g))
theorem a_E_eq (g k i j t : ℕ) : a_E g k i j t =
    qm_product (a_sa (tA g)) (cX (a_sc (tA g)) k) i (a_sa (tB g)) (cX (a_sc (tB g)) k) j t := by
  simp only [qm_product]
  --> ⊢ a_E g k i j t = Real.exp (-(a_sa (tA g) * a_sa (tB g) / (a_sa (tA g) + a_sa (tB g))) * (cX (a_sc (tA g)) k - cX (a_sc (tB g)) k) ^ 2) * qm_expansion i j t (1 / (2 * (a_sa (tA g) + a_sa (tB g)))) (a_sa (tB g) * (cX (a_sc (tB g)) k - cX (a_sc (tA g)) k) / (a_sa (tA g) + a_sa (tB g))) (a_sa (tA g) * (cX (a_sc (tA g)) k - cX (a_sc (tB g)) k) / (a_sa (tA g) + a_sa (tB g)))
  induction i generalizing t with
  | zero =>
    --> ⊢ a_E g k 0 j t = … * qm_expansion 0 j t … … …
    induction j generalizing t with
    --> ⊢ a_E g k 0 0 t = … * qm_expansion 0 0 t … … …
    | zero => rw [a_E, qm_expansion]; simp [dX_eq, a_pp]
    | succ j ih =>
      --> ih : ∀ (t : ℕ), a_E g k 0 j t = Real.exp (-(a_sa (tA g) * a_sa (tB g) / (a_sa (tA g) + a_sa (tB g))) * (cX (a_sc (tA g)) k - cX (a_sc (tB g)) k) ^ 2) * qm_expansion 0 j t (1 / (2 * (a_sa (tA g) + a_sa (tB g)))) (a_sa (tB g) * (cX (a_sc (tB g)) k - cX (a_sc (tA g)) k) / (a_sa (tA g) + a_sa (tB g))) (a_sa (tA g) * (cX (a_sc (tA g)) k - cX (a_sc (tB g)) k) / (a_sa (tA g) + a_sa (tB g)))
      --> ⊢ a_E g k 0 (j + 1) t = … * qm_expansion 0 (j + 1) t … … …
      rw [a_E, qm_expansion]
      simp only [gt_iff_lt, lt_self_iff_false, if_false, Nat.succ_pos, if_true, Nat.add_sub_cancel, ih, a_ph, a_pv, dX_eq, a_pp]
      split_ifs <;> ring
  | succ i ih =>
    --> ih : ∀ (t : ℕ), a_E g k i j t = Real.exp (-(a_sa (tA g) * a_sa (tB g) / (a_sa (tA g) + a_sa (tB g))) * (cX (a_sc (tA g)) k - cX (a_sc (tB g)) k) ^ 2) * qm_expansion i j t (1 / (2 * (a_sa (tA g) + a_sa (tB g)))) (a_sa (tB g) * (cX (a_sc (tB g)) k - cX (a_sc (tA g)) k) / (a_sa (tA g) + a_sa (tB g))) (a_sa (tA g) * (cX (a_sc (tA g)) k - cX (a_sc (tB g)) k) / (a_sa (tA g) + a_sa (tB g)))
    --> ⊢ a_E g k (i + 1) j t = … * qm_expansion (i + 1) j t … … …
    rw [a_E, qm_expansion]
    simp only [gt_iff_lt, Nat.succ_pos, if_true, Nat.add_sub_cancel, ih, a_ph, a_pu, dX_eq, a_pp]
    split_ifs <;> ring
theorem a_prod {k l : ℕ} (h : l ≤ k) {g : ℕ} (hg : g = tri (k / 512) + l / 512) : mulV (a_kf k) (a_kf l) =
    ∑ t ∈ range (k / 64 % 8 + l / 64 % 8 + 1), a_E g 0 (k / 64 % 8) (l / 64 % 8) t •
    ∑ u ∈ range (k / 8 % 8 + l / 8 % 8 + 1), a_E g 1 (k / 8 % 8) (l / 8 % 8) u •
    ∑ v ∈ range (k % 8 + l % 8 + 1), a_E g 2 (k % 8) (l % 8) v • a_HG g t u v := by
  have ha : tA g = k / 512 := hg ▸ tA_tri (Nat.div_le_div_right h)
  have hb : tB g = l / 512 := hg ▸ tB_tri (Nat.div_le_div_right h)
  have hp := add_pos (a_sa_pos (k / 512)) (a_sa_pos (l / 512))
  --> hp : 0 < a_sa (k / 512) + a_sa (l / 512)
  have : a_PV g = productCentre (a_sa (k / 512)) (CV (a_sc (k / 512))) (a_sa (l / 512)) (CV (a_sc (l / 512))) := by
    unfold a_PV productCentre; congr 1; ext i
    --> i : Fin 3
    --> ⊢ cX (a_sc (tA g)) ↑i + a_pu g ↑i = (a_sa (k / 512) * (CV (a_sc (k / 512))).ofLp i + a_sa (l / 512) * (CV (a_sc (l / 512))).ofLp i) / (a_sa (k / 512) + a_sa (l / 512))
    simp only [a_pu, a_pp, ha, hb, dX_eq, CV_apply]; field_simp; /-> ⊢ cX (a_sc (k / 512)) ↑i * (a_sa (k / 512) + a_sa (l / 512)) + a_sa (l / 512) * (cX (a_sc (l / 512)) ↑i - cX (a_sc (k / 512)) ↑i) = cX (a_sc (k / 512)) ↑i * a_sa (k / 512) + a_sa (l / 512) * cX (a_sc (l / 512)) ↑i -/ ring
  refine ev_ext fun x => ?_
  --> x : Space  ⊢ ev ((mulV (a_kf k)) (a_kf l)) x = ev (∑ t ∈ range (k / 64 % 8 + l / 64 % 8 + 1), …) x
  simp only [ev_mul, ev_sum, ev_smul, a_kf, a_HG, ev_mk, gto_mul hp, a_E_eq, this, a_pp, ha, hb]
  rfl
end S
end

noncomputable section
namespace S
open QM Finset Numerics
theorem a_P_T (H : One.Facts) {q h : ℕ} (hq : q < a_PG) (hh : h < a_PC q) : a_PT (a_PO q + h) = a_PR q h := by
  have : a_PG ≤ 1048576 := by fact H
  have := bsearch (O := a_PO) (C := a_PC) (S := a_PS) (fun q => by rw [a_PO]; simp) (fun _ _ _ _ => by rw [a_PS]) hh 20 0 a_PG (by omega) hq (by omega)
  --> this : a_PS 20 0 a_PG (a_PO q + h) = q
  simp only [a_PT, this, Nat.add_sub_cancel_left]
theorem a_P_get (H : One.Facts) (q h : ℕ) : a_P q h = a_PR q h := by
  unfold a_P; split_ifs with c
  --> c : q < a_PG ∧ h < a_PC q  ⊢ a_PT (a_PO q + h) = a_PR q h
  exacts [a_P_T H c.1 c.2, rfl]

theorem a_N_T (H : One.Facts) {q h : ℕ} (hq : q < a_NG) (hh : h < a_NC q) : a_NT (a_NO q + h) = a_NR q h := by
  have : a_NG ≤ 1048576 := by fact H
  have := bsearch (O := a_NO) (C := a_NC) (S := a_NS) (fun q => by rw [a_NO]; simp) (fun _ _ _ _ => by rw [a_NS]) hh 20 0 a_NG (by omega) hq (by omega)
  --> this : a_NS 20 0 a_NG (a_NO q + h) = q
  simp only [a_NT, this, Nat.add_sub_cancel_left]
theorem a_N_get (H : One.Facts) (q h : ℕ) : a_N q h = a_NR q h := by
  unfold a_N; split_ifs with c
  --> c : q < a_NG ∧ h < a_NC q  ⊢ a_NT (a_NO q + h) = a_NR q h
  exacts [a_N_T H c.1 c.2, rfl]

theorem a_F_T (H : One.Facts) {q h : ℕ} (hq : q < a_FG) (hh : h < a_FC q) : a_FT (a_FO q + h) = a_FR q h := by
  have : a_FG ≤ 1048576 := by fact H
  have := bsearch (O := a_FO) (C := a_FC) (S := a_FS) (fun q => by rw [a_FO]; simp) (fun _ _ _ _ => by rw [a_FS]) hh 20 0 a_FG (by omega) hq (by omega)
  --> this : a_FS 20 0 a_FG (a_FO q + h) = q
  simp only [a_FT, this, Nat.add_sub_cancel_left]
theorem a_F_get (H : One.Facts) (q h : ℕ) : a_F q h = a_FR q h := by
  unfold a_F; split_ifs with c
  --> c : q < a_FG ∧ h < a_FC q  ⊢ a_FT (a_FO q + h) = a_FR q h
  exacts [a_F_T H c.1 c.2, rfl]

theorem a_J_T (H : One.Facts) {q h : ℕ} (hq : q < a_JG) (hh : h < a_JC q) : a_JT (a_JO q + h) = a_JR q h := by
  have : a_JG ≤ 1048576 := by fact H
  have := bsearch (O := a_JO) (C := a_JC) (S := a_JS) (fun q => by rw [a_JO]; simp) (fun _ _ _ _ => by rw [a_JS]) hh 20 0 a_JG (by omega) hq (by omega)
  --> this : a_JS 20 0 a_JG (a_JO q + h) = q
  simp only [a_JT, this, Nat.add_sub_cancel_left]
theorem a_J_get (H : One.Facts) (q h : ℕ) : a_J q h = a_JR q h := by
  unfold a_J; split_ifs with c
  --> c : q < a_JG ∧ h < a_JC q  ⊢ a_JT (a_JO q + h) = a_JR q h
  exacts [a_J_T H c.1 c.2, rfl]

theorem a_W_T (H : One.Facts) {q h : ℕ} (hq : q < a_WG) (hh : h < a_WC q) : a_WT (a_WO q + h) = a_WR q h := by
  have : a_WG ≤ 1048576 := by fact H
  have := bsearch (O := a_WO) (C := a_WC) (S := a_WS) (fun q => by rw [a_WO]; simp) (fun _ _ _ _ => by rw [a_WS]) hh 20 0 a_WG (by omega) hq (by omega)
  --> this : a_WS 20 0 a_WG (a_WO q + h) = q
  simp only [a_WT, this, Nat.add_sub_cancel_left]
theorem a_W_get (H : One.Facts) (q h : ℕ) : a_W q h = a_WR q h := by
  unfold a_W; split_ifs with c
  --> c : q < a_WG ∧ h < a_WC q  ⊢ a_WT (a_WO q + h) = a_WR q h
  exacts [a_W_T H c.1 c.2, rfl]

theorem vA_nonneg (c j : ℕ) : 0 ≤ vA c j := by unfold vA; /-> ⊢ 0 ≤ if c < 4 then gA 0 j else if c = 4 then 0 else gA 1 0 -/ split_ifs <;> simp [gA_nonneg]
def Vc (c : ℕ) (x : Space) : ℝ := ∑ j ∈ range (vN c), vC c j * Real.exp (-vA c j * ‖x - CV c‖ ^ 2)
theorem slow_Vc (c : ℕ) : Slow (Vc c) := Slow.sum _ fun j _ => (Slow.const _).mul (slow_g (vA_nonneg c j) _)
def slowM (w : Space → ℝ) (h : Slow w) : V →ₗ[ℝ] V where
  toFun u := mkR (fun x => w x * ev u x) ((rapid_ev u).slow_mul h)
  map_add' _ _ := ev_ext fun _ => mul_add ..
  map_smul' _ _ := ev_ext fun _ => mul_left_comm ..
theorem ev_slowM (w : Space → ℝ) (h : Slow w) (u : V) (x : Space) : ev (slowM w h u) x = w x * ev u x := rfl
def VM (c : ℕ) := slowM (Vc c) (slow_Vc c)
def Integ : V →ₗ[ℝ] ℝ where
  toFun u := ∫ x, ev u x
  map_add' u v := integral_add (rapid_ev u).integrable (rapid_ev v).integrable
  map_smul' _ _ := integral_const_mul ..
def FI (m : ℕ) : V →ₗ[ℝ] ℝ := Integ ∘ₗ VM (tA m) ∘ₗ VM (tB m)
theorem FI_eq (m : ℕ) (u : V) : FI m u = ∫ x, Vc (tA m) x * Vc (tB m) x * ev u x := by simp only [mul_assoc]; /-> ⊢ (FI m) u = ∫ (x : Space), Vc (tA m) x * (Vc (tB m) x * ev u x) -/ rfl
def fV (m i : ℕ) : Space := .toLp 2 fun k => cX (tB m) k + fL m i * dX (tB m) (tA m) k
theorem Vc_mul (m : ℕ) (x : Space) : Vc (tA m) x * Vc (tB m) x =
    ∑ i ∈ range (fN m), fC m i * Real.exp (-fQ m i * ‖x - fV m i‖ ^ 2) := by
  rw [Vc, Vc, sum_mul_sum, ← sum_range_div_mod]
  --> ⊢ ∑ p ∈ range (vN (tA m) * vN (tB m)), vC (tA m) (p / vN (tB m)) * Real.exp (-vA (tA m) (p / vN (tB m)) * ‖x - CV (tA m)‖ ^ 2) * (vC (tB m) (p % vN (tB m)) * Real.exp (-vA (tB m) (p % vN (tB m)) * ‖x - CV (tB m)‖ ^ 2)) = …
  refine pull1 fun i _ => ?_
  --> i : ℕ;  x✝ : i ∈ range (vN (tA m) * vN (tB m))
  --> ⊢ vC (tA m) (i / vN (tB m)) * Real.exp (-vA (tA m) (i / vN (tB m)) * ‖x - CV (tA m)‖ ^ 2) * (vC (tB m) (i % vN (tB m)) * Real.exp (-vA (tB m) (i % vN (tB m)) * ‖x - CV (tB m)‖ ^ 2)) = …
  rw [fC, mul_mul_mul_comm, mul_assoc _ (Real.exp _), ← Real.exp_add, ← Real.exp_add]
  --> ⊢ vC (tA m) (i / vN (tB m)) * vC (tB m) (i % vN (tB m)) * Real.exp (-vA (tA m) (i / vN (tB m)) * ‖x - CV (tA m)‖ ^ 2 + -vA (tB m) (i % vN (tB m)) * ‖x - CV (tB m)‖ ^ 2) = vC (tA m) (i / vN (tB m)) * vC (tB m) (i % vN (tB m)) * Real.exp (-vA (tB m) (i % vN (tB m)) * fL m i * dSq (tB m) (tA m) + -fQ m i * ‖x - fV m i‖ ^ 2)
  congr 2
  --> ⊢ … + … = … + -fQ m i * ‖x - fV m i‖ ^ 2
  have h : tA m = tB m ∨ vA (tA m) (i / vN (tB m)) = fQ m i * fL m i := by
    have a := vA_nonneg (tA m) (i / vN (tB m)); have b := vA_nonneg (tB m) (i % vN (tB m))
    --> a : 0 ≤ vA (tA m) (i / vN (tB m));  b : 0 ≤ vA (tB m) (i % vN (tB m))
    by_cases c : tA m = tB m ∨ tA m = 4
    --> c : tA m = tB m ∨ tA m = 4
    · refine c.imp id fun c => by simp [fL, fF, c, vA]
    --> c : ¬(tA m = tB m ∨ tA m = 4)
    · right; simp only [fL, fF, if_neg c, one_ne_zero, if_false]
      --> ⊢ vA (tA m) (i / vN (tB m)) = fQ m i * (vA (tA m) (i / vN (tB m)) / fQ m i)
      by_cases z : fQ m i = 0
      --> z : fQ m i = 0
      · rw [z]; unfold fQ at z; /-> z : vA (tA m) (i / vN (tB m)) + vA (tB m) (i % vN (tB m)) = 0  ⊢ vA (tA m) (i / vN (tB m)) = 0 * (vA (tA m) (i / vN (tB m)) / 0) -/ linarith
      --> z : ¬fQ m i = 0
      · field_simp
  simp only [nsq, PiLp.sub_apply, CV_apply, fV, dSq, dX_eq, fQ, Fin.val_zero, Fin.val_one, Fin.val_two] at h ⊢
  --> h : tA m = tB m ∨ vA (tA m) (i / vN (tB m)) = (vA (tA m) (i / vN (tB m)) + vA (tB m) (i % vN (tB m))) * fL m i
  --> ⊢ (long)
  rcases h with h | h
  --> h : tA m = tB m  ⊢ (long)
  · rw [h]; ring
  --> h : vA (tA m) (i / vN (tB m)) = (vA (tA m) (i / vN (tB m)) + vA (tB m) (i % vN (tB m))) * fL m i
  --> ⊢ (long)
  · let F (k : ℕ) (y : ℝ) := 2 * (y - cX (tB m) k) * (cX (tA m) k - cX (tB m) k) - (1 + fL m i) * (cX (tA m) k - cX (tB m) k) ^ 2 + fL m i * (cX (tA m) k - cX (tB m) k) ^ 2
    have e (a b l A B y : ℝ) (h : a = (a + b) * l) : a * (y - A) ^ 2 + b * (y - B) ^ 2 = b * l * (A - B) ^ 2 + (a + b) * (y - (B + l * (A - B))) ^ 2 := by
      clear * - h; grind
    linear_combination -e _ _ _ (cX (tA m) 0) (cX (tB m) 0) (x 0) h - e _ _ _ (cX (tA m) 1) (cX (tB m) 1) (x 1) h - e _ _ _ (cX (tA m) 2) (cX (tB m) 2) (x 2) h
theorem fR_eq (g m i : ℕ) : fR g m i = -2 * convA (a_pp g) (fQ m i) := by
  unfold fR; split_ifs with h
  --> h : m < 10  ⊢ fR0 g i = -2 * convA (a_pp g) (fQ m i)
  · have a := tri_surj (n := 4) h; have b := tri_surj (n := 4) (q := 0) (by simp [tri])
    --> a : tA m < 4 ∧ tB m < 4;  b : tA 0 < 4 ∧ tB 0 < 4
    simp only [fR0, fQ, vA, vN, a, b, if_true]
  --> h : ¬m < 10  ⊢ -2 * convA (a_pp g) (fQ m i) = -2 * convA (a_pp g) (fQ m i)
  · rfl
theorem fF_le (m n : ℕ) : n * fF m ≤ n := by unfold fF; /-> ⊢ (n * if tA m = tB m ∨ tA m = 4 then 0 else 1) ≤ n -/ split_ifs <;> simp
theorem line_eq (m i t : ℕ) (p x d : ℝ) : qm_gauss_derivative t p (x - fL m i * d) =
    ∑ a ∈ range (t / 2 + 1), ∑ k ∈ range ((t - 2 * a) * fF m + 1), lineC t a k x d * (fL m i ^ k * (-2 * p) ^ (t - a)) := by
  rw [deriv_closed]; refine pull1 fun a _ => ?_
  --> a : ℕ;  x✝ : a ∈ range (t / 2 + 1)
  --> ⊢ hK t a * (x - fL m i * d) ^ (t - 2 * a) * (-2 * p) ^ (t - a) = …
  have : fF m = 0 ∨ fF m = 1 := by have := fF_le m 1; /-> this : 1 * fF m ≤ 1 -/ omega
  rcases this with h | h
  --> h : fF m = 0
  · simp [h, fL, lineC, hK2]
  --> h : fF m = 1
  · rw [h, mul_one, show x - fL m i * d = fL m i * -d + x by ring, add_pow]
    --> ⊢ (hK t a * ∑ m_1 ∈ range (t - 2 * a + 1), (fL m i * -d) ^ m_1 * x ^ (t - 2 * a - m_1) * ↑((t - 2 * a).choose m_1)) * (-2 * p) ^ (t - a) = ∑ k ∈ range (t - 2 * a + 1), …
    simp only [lineC, hK2, mul_pow (fL m i)]; /-> ⊢ (hK t a * ∑ x_1 ∈ range (t - 2 * a + 1), fL m i ^ x_1 * (-d) ^ x_1 * x ^ (t - 2 * a - x_1) * ↑((t - 2 * a).choose x_1)) * (-2 * p) ^ (t - a) = ∑ k ∈ range (t - 2 * a + 1), hK t a * ↑((t - 2 * a).choose k) * x ^ (t - 2 * a - k) * (-d) ^ k * (fL m i ^ k * (-2 * p) ^ (t - a)) -/ sum_ring
theorem a_F_eq (H : One.Facts) (q : ℕ) {n k : ℕ} (h : k ≤ n) : a_F q (tri n + k) =
    ∑ i ∈ range (fN (q % 21)), a_PR q i * (fL (q % 21) i ^ k * fR (q / 21) (q % 21) i ^ n) := by
  simp only [a_F_get H, a_FR, a_P_get H, tA_tri h, tB_tri h, fLp]
  --> ⊢ (if fF (q % 21) = 0 ∧ k ≠ 0 then 0 else if q % 21 < 10 ∧ q < a_PG ∧ q / 21 < a_NG ∧ fN (q % 21) ≤ a_PC q ∧ fN (q % 21) ≤ fN 0 ∧ n * fN 0 + fN 0 ≤ a_NC (q / 21) then a_fast q n k else ∑ x ∈ range (fN (q % 21)), a_PR q x * (fL (q % 21) x ^ k * fR (q / 21) (q % 21) x ^ n)) = ∑ x ∈ range (fN (q % 21)), a_PR q x * (fL (q % 21) x ^ k * fR (q / 21) (q % 21) x ^ n)
  split_ifs with c d
  --> c : fF (q % 21) = 0 ∧ k ≠ 0
  --> ⊢ 0 = ∑ x ∈ range (fN (q % 21)), a_PR q x * (fL (q % 21) x ^ k * fR (q / 21) (q % 21) x ^ n)
  · simp [fL, c.1, c.2]
  --> c : ¬(fF (q % 21) = 0 ∧ k ≠ 0)
  --> d : q % 21 < 10 ∧ q < a_PG ∧ q / 21 < a_NG ∧ fN (q % 21) ≤ a_PC q ∧ fN (q % 21) ≤ fN 0 ∧ n * fN 0 + fN 0 ≤ a_NC (q / 21)
  --> ⊢ a_fast q n k = ∑ x ∈ range (fN (q % 21)), a_PR q x * (fL (q % 21) x ^ k * fR (q / 21) (q % 21) x ^ n)
  · refine pull1 fun i hi => ?_
    --> i : ℕ;  hi : i ∈ range (fN (q % 21))
    --> ⊢ a_PT (a_PO q + i) * (fLp (q % 21) k i * a_NT (a_NO (q / 21) + n * fN 0 + i)) = a_PR q i * (fL (q % 21) i ^ k * fR (q / 21) (q % 21) i ^ n)
    have hi : i < fN (q % 21) := mem_range.1 hi
    have h0 : i < fN 0 := by omega
    rw [a_P_T H d.2.1 (by omega), add_assoc, a_N_T H d.2.2.1 (by omega), a_NR, Nat.mul_add_mod_of_lt h0, add_comm,
      Nat.add_mul_div_right _ _ (by omega), Nat.div_eq_of_lt h0, zero_add, fR, if_pos d.1, fLp]
  --> c : ¬(fF (q % 21) = 0 ∧ k ≠ 0)
  --> d : ¬(q % 21 < 10 ∧ q < a_PG ∧ q / 21 < a_NG ∧ fN (q % 21) ≤ a_PC q ∧ fN (q % 21) ≤ fN 0 ∧ n * fN 0 + fN 0 ≤ a_NC (q / 21))
  --> ⊢ ∑ x ∈ range (fN (q % 21)), a_PR q x * (fL (q % 21) x ^ k * fR (q / 21) (q % 21) x ^ n) = ∑ x ∈ range (fN (q % 21)), a_PR q x * (fL (q % 21) x ^ k * fR (q / 21) (q % 21) x ^ n)
  · rfl
theorem a_J_eq (H : One.Facts) (g : ℕ) {m : ℕ} (hm : m < 21) (t u v : ℕ) : a_J (g * 21 + m) (hpos t u v) = FI m (a_HG g t u v) := by
  have e1 : (g * 21 + m) / 21 = g := by omega
  have e2 : (g * 21 + m) % 21 = m := by omega
  have hq (i : ℕ) : 0 ≤ fQ m i := add_nonneg (vA_nonneg ..) (vA_nonneg ..)
  let D (i t k : ℕ) := qm_gauss_derivative t (convA (a_pp g) (fQ m i)) (fX g m k - fL m i * dX (tB m) (tA m) k)
  trans ∑ i ∈ range (fN m), D i t 0 * (D i u 1 * (D i v 2 * a_PR (g * 21 + m) i))
  --> ⊢ a_J (g * 21 + m) (hpos t u v) = ∑ i ∈ range (fN m), D i t 0 * (D i u 1 * (D i v 2 * a_PR (g * 21 + m) i))
  · have step (t k : ℕ) (f : ℕ → ℝ) : ∑ i ∈ range (fN m), D i t k * f i = ∑ a ∈ range (t / 2 + 1), ∑ j ∈ range ((t - 2 * a) * fF m + 1),
        lineC t a j (fX g m k) (dX (tB m) (tA m) k) * ∑ i ∈ range (fN m), f i * (fL m i ^ j * fR g m i ^ (t - a)) := by
      simp only [D, line_eq, ← fR_eq]; symm; /-> ⊢ … = ∑ x ∈ range (fN m), (∑ x_1 ∈ range (t / 2 + 1), ∑ x_2 ∈ range ((t - 2 * x_1) * fF m + 1), lineC t x_1 x_2 (fX g m k) (dX (tB m) (tA m) k) * (fL m x ^ x_2 * fR g m x ^ (t - x_1))) * f x -/ sum_ring
    simp only [a_J_get H, a_JR, hpos_inv, e1, e2]
    rw [step]; refine pull1 fun a _ => pull1 fun i hi => congrArg _ ?_
    --> a : ℕ;  x✝ : a ∈ range (t / 2 + 1);  i : ℕ;  hi : i ∈ range ((t - 2 * a) * fF m + 1)
    --> ⊢ ∑ x ∈ range (u / 2 + 1), ∑ x_1 ∈ range ((u - 2 * x) * fF m + 1), lineC u x x_1 (fX g m 1) (dX (tB m) (tA m) 1) * ∑ x_2 ∈ range (v / 2 + 1), ∑ x_3 ∈ range ((v - 2 * x_2) * fF m + 1), lineC v x_2 x_3 (fX g m 2) (dX (tB m) (tA m) 2) * a_F (g * 21 + m) (tri (t - a + (u - x) + (v - x_2)) + (i + x_1 + x_3)) = ∑ i_1 ∈ range (fN m), D i_1 u 1 * (D i_1 v 2 * a_PR (g * 21 + m) i_1) * (fL m i_1 ^ i * fR g m i_1 ^ (t - a))
    simp only [mul_assoc]; rw [step]; refine pull1 fun b _ => pull1 fun j hj => congrArg _ ?_
    --> b : ℕ;  x✝ : b ∈ range (u / 2 + 1);  j : ℕ;  hj : j ∈ range ((u - 2 * b) * fF m + 1)
    --> ⊢ ∑ x ∈ range (v / 2 + 1), ∑ x_1 ∈ range ((v - 2 * x) * fF m + 1), lineC v x x_1 (fX g m 2) (dX (tB m) (tA m) 2) * a_F (g * 21 + m) (tri (t - a + (u - b) + (v - x)) + (i + j + x_1)) = ∑ i_1 ∈ range (fN m), D i_1 v 2 * (a_PR (g * 21 + m) i_1 * …) * (fL m i_1 ^ j * fR g m i_1 ^ (u - b))
    simp only [mul_assoc]; rw [step]; refine pull1 fun c _ => pull1 fun k hk => congrArg _ ?_
    --> c : ℕ;  x✝ : c ∈ range (v / 2 + 1);  k : ℕ;  hk : k ∈ range ((v - 2 * c) * fF m + 1)
    --> ⊢ a_F (g * 21 + m) (tri (t - a + (u - b) + (v - c)) + (i + j + k)) = ∑ i_1 ∈ range (fN m), a_PR (g * 21 + m) i_1 * (fL m i_1 ^ i * (fR g m i_1 ^ (t - a) * …)) * (fL m i_1 ^ k * fR g m i_1 ^ (v - c))
    have := fF_le m (t - 2 * a); have := fF_le m (u - 2 * b); have := fF_le m (v - 2 * c)
    --> this✝¹ : (t - 2 * a) * fF m ≤ t - 2 * a;  this✝ : (u - 2 * b) * fF m ≤ u - 2 * b
    --> this : (v - 2 * c) * fF m ≤ v - 2 * c
    rw [mem_range] at hi hj hk
    --> hi : i < (t - 2 * a) * fF m + 1;  hj : j < (u - 2 * b) * fF m + 1;  hk : k < (v - 2 * c) * fF m + 1
    rw [a_F_eq H _ (by omega), e1, e2]; simp only [pow_add]; /-> ⊢ ∑ x ∈ range (fN m), a_PR (g * 21 + m) x * (fL m x ^ i * fL m x ^ j * fL m x ^ k * (fR g m x ^ (t - a) * fR g m x ^ (u - b) * fR g m x ^ (v - c))) = … -/ sum_perm
  --> ⊢ ∑ i ∈ range (fN m), D i t 0 * (D i u 1 * (D i v 2 * a_PR (g * 21 + m) i)) = (FI m) (a_HG g t u v)
  · simp only [FI_eq, Vc_mul, sum_mul]; simp only [mul_assoc]
    --> ⊢ … = ∫ (x : Space), ∑ x_1 ∈ range (fN m), fC m x_1 * (Real.exp (-fQ m x_1 * ‖x - fV m x_1‖ ^ 2) * ev (a_HG g t u v) x)
    rw [integral_finsetSum _ fun i _ => (((rapid_ev _).slow_mul (slow_g (hq i) _)).const_mul _).integrable]
    --> ⊢ … = ∑ i ∈ range (fN m), ∫ (a : Space), fC m i * (Real.exp (-fQ m i * ‖a - fV m i‖ ^ 2) * ev (a_HG g t u v) a)
    refine pull1 fun i _ => ?_
    --> i : ℕ;  x✝ : i ∈ range (fN m)
    --> ⊢ D i t 0 * (D i u 1 * (D i v 2 * a_PR (g * 21 + m) i)) = ∫ (a : Space), fC m i * (Real.exp (-fQ m i * ‖a - fV m i‖ ^ 2) * ev (a_HG g t u v) a)
    have e (k : Fin 3) : (a_PV g - fV m i) k = fX g m k - fL m i * dX (tB m) (tA m) k := by
      simp only [a_PV, fV, fX, PiLp.sub_apply, dX_eq]; /-> ⊢ cX (a_sc (tA g)) ↑k + a_pu g ↑k - (cX (tB m) ↑k + fL m i * (cX (tA m) ↑k - cX (tB m) ↑k)) = cX (a_sc (tA g)) ↑k - cX (tB m) ↑k + a_pu g ↑k - fL m i * (cX (tA m) ↑k - cX (tB m) ↑k) -/ ring
    simp only [integral_const_mul, a_HG, ev_mk]
    --> ⊢ … = fC m i * ∫ (a : Space), … * hermiteGauss (a_pp g) ![t, u, v] (a_PV g - a)
    rw [hermiteGauss_gaussian (a_pp_pos g) (hq i)]
    --> ⊢ … = fC m i * (√(Real.pi / (a_pp g + fQ m i)) ^ 3 * hermiteGauss (a_pp g * fQ m i / (a_pp g + fQ m i)) ![t, u, v] (a_PV g - fV m i))
    simp only [hg_eq, e, D, a_PR, e1, e2, fR_eq, convA, convC, Fin.val_zero, Fin.val_one, Fin.val_two,
      show ∀ x : ℝ, -2 * x / 2 = -x from fun x => by ring]
    ac_rfl
def pot (o : ℕ) : V →ₗ[ℝ] V := ∑ c ∈ range 6, oG o c • VM c
def atom (a : ℕ) : V := pot (a % 8) (a_kf (a / 8))
theorem skip0 (a b : ℝ) : (if a = 0 then 0 else a * b) = a * b := by split_ifs <;> simp [*]
theorem FI_tr (c d : ℕ) (u v : V) : FI (tr c d) (mulV u v) = ip (VM c u) (VM d v) := by
  simp only [FI_eq, ip_eq, VM, ev_slowM, ev_mul]
  --> ⊢ ∫ (x : Space), Vc (tA (tr c d)) x * Vc (tB (tr c d)) x * (ev u x * ev v x) = ∫ (x : Space), Vc c x * ev u x * (Vc d x * ev v x)
  rcases tr_cases c d with ⟨h, g⟩ | ⟨h, g⟩ <;> rw [h, g] <;> congr 1 <;> ext <;> ring
def WI (o p : ℕ) : V →ₗ[ℝ] ℝ := ∑ c ∈ range 6, oG o c • ∑ d ∈ range 6, oG p d • FI (tr c d)
theorem WI_comm (o p : ℕ) (u : V) : WI o p u = WI p o u := by
  unfold WI; lin; conv_lhs => enter [2, c, 2, 2, d]; rw [tr_comm]
  --> ⊢ ∑ c ∈ range 6, oG o c * ∑ d ∈ range 6, oG p d * (FI (tr d c)) u = ∑ x ∈ range 6, oG p x * ∑ x_1 ∈ range 6, oG o x_1 * (FI (tr x x_1)) u
  sum_ring
theorem a_dir_eq (H : One.Facts) (i j : ℕ) : a_dir i j = ip (atom (a_key i)) (atom (a_key j)) := by
  have h : tr (a_key i % 8) (a_key j % 8) < 36 := tr_lt (n := 8) (by omega) (by omega)
  unfold a_dir atom
  --> ⊢ a_ord (max (a_key i / 8) (a_key j / 8)) (min (a_key i / 8) (a_key j / 8)) (tr (a_key i % 8) (a_key j % 8)) = (ip ((pot (a_key i % 8)) (a_kf (a_key i / 8)))) ((pot (a_key j % 8)) (a_kf (a_key j / 8)))
  generalize a_key i % 8 = o at *; generalize a_key j % 8 = p at *
  --> o p : ℕ;  h : tr o p < 36
  --> ⊢ a_ord (max (a_key i / 8) (a_key j / 8)) (min (a_key i / 8) (a_key j / 8)) (tr o p) = (ip ((pot o) (a_kf (a_key i / 8)))) ((pot p) (a_kf (a_key j / 8)))
  generalize a_key i / 8 = k; generalize a_key j / 8 = l
  --> k l : ℕ  ⊢ a_ord (max k l) (min k l) (tr o p) = (ip ((pot o) (a_kf k))) ((pot p) (a_kf l))
  have W (g t u v : ℕ) : a_W (g * 36 + tr o p) (hpos t u v) = WI o p (a_HG g t u v) := by
    trans WI (tA (tr o p)) (tB (tr o p)) (a_HG g t u v)
    --> ⊢ a_W (g * 36 + tr o p) (hpos t u v) = (WI (tA (tr o p)) (tB (tr o p))) (a_HG g t u v)
    · simp only [a_W_get H, a_WR, skip0, show (g * 36 + tr o p) / 36 = g by omega, show (g * 36 + tr o p) % 36 = tr o p by omega, WI]
      --> ⊢ ∑ x ∈ range 6, oG (tA (tr o p)) x * ∑ x_1 ∈ range 6, oG (tB (tr o p)) x_1 * a_J (g * 21 + tr x x_1) (hpos t u v) = (∑ c ∈ range 6, oG (tA (tr o p)) c • ∑ d ∈ range 6, oG (tB (tr o p)) d • FI (tr c d)) (a_HG g t u v)
      lin
      --> ⊢ … = ∑ x ∈ range 6, oG (tA (tr o p)) x * ∑ x_1 ∈ range 6, oG (tB (tr o p)) x_1 * (FI (tr x x_1)) (a_HG g t u v)
      exact pull1 fun c hc => congrArg _ (pull1 fun d hd => congrArg _ (a_J_eq H g (tr_lt (mem_range.1 hc) (mem_range.1 hd)) ..))
    --> ⊢ (WI (tA (tr o p)) (tB (tr o p))) (a_HG g t u v) = (WI o p) (a_HG g t u v)
    · rcases tr_cases o p with ⟨h, g⟩ | ⟨h, g⟩ <;> rw [h, g]
      --> h : tA (tr o p) = p;  g : tB (tr o p) = o  ⊢ (WI p o) (a_HG g✝ t u v) = (WI o p) (a_HG g✝ t u v)
      exact WI_comm ..
  trans WI o p (mulV (a_kf (max k l)) (a_kf (min k l)))
  --> ⊢ a_ord (max k l) (min k l) (tr o p) = (WI o p) ((mulV (a_kf (max k l))) (a_kf (min k l)))
  · rw [a_prod min_le_max rfl]; lin; simp only [a_ord, W]
  --> ⊢ (WI o p) ((mulV (a_kf (max k l))) (a_kf (min k l))) = (ip ((pot o) (a_kf k))) ((pot p) (a_kf l))
  trans WI o p (mulV (a_kf k) (a_kf l))
  --> ⊢ (WI o p) ((mulV (a_kf (max k l))) (a_kf (min k l))) = (WI o p) ((mulV (a_kf k)) (a_kf l))
  · rcases le_total k l with c | c
    --> c : k ≤ l
    · rw [max_eq_right c, min_eq_left c, mulV_comm]
    --> c : l ≤ k
    · rw [max_eq_left c, min_eq_right c]
  --> ⊢ (WI o p) ((mulV (a_kf k)) (a_kf l)) = (ip ((pot o) (a_kf k))) ((pot p) (a_kf l))
  · unfold WI pot; lin; simp only [FI_tr]; /-> ⊢ ∑ x ∈ range 6, oG o x * ∑ x_1 ∈ range 6, oG p x_1 * (ip ((VM x) (a_kf k))) ((VM x_1) (a_kf l)) = ∑ x ∈ range 6, oG p x * ∑ x_1 ∈ range 6, oG o x_1 * (ip ((VM x_1) (a_kf k))) ((VM x) (a_kf l)) -/ sum_ring
theorem a_gram_eq (H : One.Facts) (i j : ℕ) : a_gram i j = ip (atom (a_key i)) (atom (a_key j)) := by
  rw [← a_dir_eq H]; simp only [a_gram, a_fold]
  --> ⊢ (if max i j < a_nA then if max i j - min i j ≤ a_nA / 2 then a_dir (min i j) (if min i j + (max i j - min i j) < a_nA then min i j + (max i j - min i j) else min i j + (max i j - min i j) - a_nA) else a_dir (max i j) (if max i j + (min i j + a_nA - max i j) < a_nA then max i j + (min i j + a_nA - max i j) else max i j + (min i j + a_nA - max i j) - a_nA) else a_dir i j) = a_dir i j
  exact ite_eq_right_iff.2 (fold_eq (G := a_dir) _ _ (by rw [a_dir_eq H, a_dir_eq H, ip_comm]))
end S
end
end

-- Module LEri
def LEri.Facts : Prop :=
  (∀ «e» : ℕ, «e» < (Numerics.«tri» (Numerics.«b_n»)) → ((∀ «s» : ℕ, «s» < (Numerics.«b_en» «e») → ((((Numerics.«b_ec» «e» «s») / (256 : ℕ)) < (((((Numerics.«b_eK» «e») / (64 : ℕ)) % (8 : ℕ)) + (((Numerics.«b_eL» «e») / (64 : ℕ)) % (8 : ℕ))) + (1 : ℕ))) ∧ … (the rest restates the numerics in Lean)
section
noncomputable section
namespace S
open QM Finset Numerics
theorem b_sa_pos (a : ℕ) : 0 < b_sa a := posi_pos _
theorem b_pp_pos (g : ℕ) : 0 < b_pp g := add_pos (b_sa_pos _) (b_sa_pos _)
def b_kf (k : ℕ) : V := mkR (gto (b_sa (k / 512)) (CV (b_sc (k / 512))) ![k / 64 % 8, k / 8 % 8, k % 8]) (rapid_gto (b_sa_pos _))
@[fun_prop] theorem b_kf_trial (k : ℕ) : Trial (ev (b_kf k)) := trial_gto (b_sa_pos _)
def b_PV (g : ℕ) : Space := .toLp 2 fun k => cX (b_sc (tA g)) k + b_pu g k
def b_HG (g t u v : ℕ) : V := mkR (fun x => hermiteGauss (b_pp g) ![t, u, v] (b_PV g - x)) (HermiteGaussian.rapid (b_pp_pos g))
theorem b_E_eq (g k i j t : ℕ) : b_E g k i j t =
    qm_product (b_sa (tA g)) (cX (b_sc (tA g)) k) i (b_sa (tB g)) (cX (b_sc (tB g)) k) j t := by
  simp only [qm_product]
  --> ⊢ b_E g k i j t = Real.exp (-(b_sa (tA g) * b_sa (tB g) / (b_sa (tA g) + b_sa (tB g))) * (cX (b_sc (tA g)) k - cX (b_sc (tB g)) k) ^ 2) * qm_expansion i j t (1 / (2 * (b_sa (tA g) + b_sa (tB g)))) (b_sa (tB g) * (cX (b_sc (tB g)) k - cX (b_sc (tA g)) k) / (b_sa (tA g) + b_sa (tB g))) (b_sa (tA g) * (cX (b_sc (tA g)) k - cX (b_sc (tB g)) k) / (b_sa (tA g) + b_sa (tB g)))
  induction i generalizing t with
  | zero =>
    --> ⊢ b_E g k 0 j t = … * qm_expansion 0 j t … … …
    induction j generalizing t with
    --> ⊢ b_E g k 0 0 t = … * qm_expansion 0 0 t … … …
    | zero => rw [b_E, qm_expansion]; simp [dX_eq, b_pp]
    | succ j ih =>
      --> ih : ∀ (t : ℕ), b_E g k 0 j t = Real.exp (-(b_sa (tA g) * b_sa (tB g) / (b_sa (tA g) + b_sa (tB g))) * (cX (b_sc (tA g)) k - cX (b_sc (tB g)) k) ^ 2) * qm_expansion 0 j t (1 / (2 * (b_sa (tA g) + b_sa (tB g)))) (b_sa (tB g) * (cX (b_sc (tB g)) k - cX (b_sc (tA g)) k) / (b_sa (tA g) + b_sa (tB g))) (b_sa (tA g) * (cX (b_sc (tA g)) k - cX (b_sc (tB g)) k) / (b_sa (tA g) + b_sa (tB g)))
      --> ⊢ b_E g k 0 (j + 1) t = … * qm_expansion 0 (j + 1) t … … …
      rw [b_E, qm_expansion]
      simp only [gt_iff_lt, lt_self_iff_false, if_false, Nat.succ_pos, if_true, Nat.add_sub_cancel, ih, b_ph, b_pv, dX_eq, b_pp]
      split_ifs <;> ring
  | succ i ih =>
    --> ih : ∀ (t : ℕ), b_E g k i j t = Real.exp (-(b_sa (tA g) * b_sa (tB g) / (b_sa (tA g) + b_sa (tB g))) * (cX (b_sc (tA g)) k - cX (b_sc (tB g)) k) ^ 2) * qm_expansion i j t (1 / (2 * (b_sa (tA g) + b_sa (tB g)))) (b_sa (tB g) * (cX (b_sc (tB g)) k - cX (b_sc (tA g)) k) / (b_sa (tA g) + b_sa (tB g))) (b_sa (tA g) * (cX (b_sc (tA g)) k - cX (b_sc (tB g)) k) / (b_sa (tA g) + b_sa (tB g)))
    --> ⊢ b_E g k (i + 1) j t = … * qm_expansion (i + 1) j t … … …
    rw [b_E, qm_expansion]
    simp only [gt_iff_lt, Nat.succ_pos, if_true, Nat.add_sub_cancel, ih, b_ph, b_pu, dX_eq, b_pp]
    split_ifs <;> ring
theorem b_prod {k l : ℕ} (h : l ≤ k) {g : ℕ} (hg : g = tri (k / 512) + l / 512) : mulV (b_kf k) (b_kf l) =
    ∑ t ∈ range (k / 64 % 8 + l / 64 % 8 + 1), b_E g 0 (k / 64 % 8) (l / 64 % 8) t •
    ∑ u ∈ range (k / 8 % 8 + l / 8 % 8 + 1), b_E g 1 (k / 8 % 8) (l / 8 % 8) u •
    ∑ v ∈ range (k % 8 + l % 8 + 1), b_E g 2 (k % 8) (l % 8) v • b_HG g t u v := by
  have ha : tA g = k / 512 := hg ▸ tA_tri (Nat.div_le_div_right h)
  have hb : tB g = l / 512 := hg ▸ tB_tri (Nat.div_le_div_right h)
  have hp := add_pos (b_sa_pos (k / 512)) (b_sa_pos (l / 512))
  --> hp : 0 < b_sa (k / 512) + b_sa (l / 512)
  have : b_PV g = productCentre (b_sa (k / 512)) (CV (b_sc (k / 512))) (b_sa (l / 512)) (CV (b_sc (l / 512))) := by
    unfold b_PV productCentre; congr 1; ext i
    --> i : Fin 3
    --> ⊢ cX (b_sc (tA g)) ↑i + b_pu g ↑i = (b_sa (k / 512) * (CV (b_sc (k / 512))).ofLp i + b_sa (l / 512) * (CV (b_sc (l / 512))).ofLp i) / (b_sa (k / 512) + b_sa (l / 512))
    simp only [b_pu, b_pp, ha, hb, dX_eq, CV_apply]; field_simp; /-> ⊢ cX (b_sc (k / 512)) ↑i * (b_sa (k / 512) + b_sa (l / 512)) + b_sa (l / 512) * (cX (b_sc (l / 512)) ↑i - cX (b_sc (k / 512)) ↑i) = cX (b_sc (k / 512)) ↑i * b_sa (k / 512) + b_sa (l / 512) * cX (b_sc (l / 512)) ↑i -/ ring
  refine ev_ext fun x => ?_
  --> x : Space  ⊢ ev ((mulV (b_kf k)) (b_kf l)) x = ev (∑ t ∈ range (k / 64 % 8 + l / 64 % 8 + 1), …) x
  simp only [ev_mul, ev_sum, ev_smul, b_kf, b_HG, ev_mk, gto_mul hp, b_E_eq, this, b_pp, ha, hb]
  rfl
end S
end

noncomputable section
namespace S
open QM Finset Numerics
theorem b_R_T (H : LEri.Facts) {q h : ℕ} (hq : q < b_RG) (hh : h < b_RC q) : b_RT (b_RO q + h) = b_RR q h := …  -- left out, as it's much like another proof
theorem b_R_get (H : LEri.Facts) (q h : ℕ) : b_R q h = b_RR q h := by
  unfold b_R; split_ifs with c
  exacts [b_R_T H c.1 c.2, rfl]

def b_b (k : ℕ) : V := b_kf (b_key k)
theorem b_dens (H : LEri.Facts) {e : ℕ} (he : e < tri b_n) : mulV (b_b (tA e)) (b_b (tB e)) =
    ∑ s ∈ range (b_en e), b_EE e s • b_HG (b_eG e) (b_ec e s / 256) (b_ec e s / 16 % 16) (b_ec e s % 16) := by
  have : mulV (b_b (tA e)) (b_b (tB e)) = mulV (b_kf (b_eK e)) (b_kf (b_eL e)) := by
    unfold b_eK b_eL b_b
    --> ⊢ (mulV (b_kf (b_key (tA e)))) (b_kf (b_key (tB e))) = (mulV (b_kf (max (b_key (tA e)) (b_key (tB e))))) (b_kf (min (b_key (tA e)) (b_key (tB e))))
    rcases le_total (b_key (tA e)) (b_key (tB e)) with c | c
    --> c : b_key (tA e) ≤ b_key (tB e)
    · rw [max_eq_right c, min_eq_left c, mulV_comm]
    --> c : b_key (tB e) ≤ b_key (tA e)
    · rw [max_eq_left c, min_eq_right c]
  rw [this, b_prod (k := b_eK e) (l := b_eL e) min_le_max (g := b_eG e) rfl]
  --> ⊢ ∑ t ∈ range (b_eK e / 64 % 8 + b_eL e / 64 % 8 + 1), b_E (b_eG e) 0 (b_eK e / 64 % 8) (b_eL e / 64 % 8) t • ∑ u ∈ range (b_eK e / 8 % 8 + b_eL e / 8 % 8 + 1), b_E (b_eG e) 1 (b_eK e / 8 % 8) (b_eL e / 8 % 8) u • ∑ v ∈ range (b_eK e % 8 + b_eL e % 8 + 1), b_E (b_eG e) 2 (b_eK e % 8) (b_eL e % 8) v • b_HG (b_eG e) t u v = …
  refine Eq.trans ?_ (sparse3 (b_HG (b_eG e)) ((fact% H b_E3) e he))
  --> ⊢ … = ∑ t ∈ range (b_eK e / 64 % 8 + b_eL e / 64 % 8 + 1), ∑ u ∈ range (b_eK e / 8 % 8 + b_eL e / 8 % 8 + 1), ∑ v ∈ range (b_eK e % 8 + b_eL e % 8 + 1), b_E3 e t u v • b_HG (b_eG e) t u v
  simp only [smul_sum, smul_smul, b_E3]
def b_Rv (q t u v : ℕ) : ℝ := ∑ j ∈ range (gN 2), b_qc q j * (qm_gauss_derivative t (b_qr q j) (b_qX q 0) *
  qm_gauss_derivative u (b_qr q j) (b_qX q 1) * qm_gauss_derivative v (b_qr q j) (b_qX q 2))
theorem b_HH {g g' : ℕ} (h : g' ≤ g) (t u v t' u' v' : ℕ) : JJ 2 (b_HG g t u v) (b_HG g' t' u' v') =
    (-1) ^ (t' + u' + v') * b_Rv (tri g + g') (t + t') (u + u') (v + v') := by
  simp only [JJ_eq, b_HG, ev_mk]
  --> ⊢ ∫ (x : Space) (y : Space), hermiteGauss (b_pp g) ![t, u, v] (b_PV g - x) * hermiteGauss (b_pp g') ![t', u', v'] (b_PV g' - y) * Gs 2 (x - y) = …
  rw [herm_two 2 (b_pp_pos g) (b_pp_pos g')]
  --> ⊢ (-1) ^ (t' + u' + v') * ∑ j ∈ range (gN 2), gC 2 j * convC (b_pp g) (b_pp g') * convC (convA (b_pp g) (b_pp g')) (gA 2 j) * hermiteGauss (convA (convA (b_pp g) (b_pp g')) (gA 2 j)) ![t + t', u + u', v + v'] (b_PV g - b_PV g') = …
  refine congrArg _ (pull1 fun j _ => ?_)
  --> j : ℕ;  x✝ : j ∈ range (gN 2)
  --> ⊢ … = b_qc (tri g + g') j * (qm_gauss_derivative (t + t') (b_qr (tri g + g') j) (b_qX (tri g + g') 0) * qm_gauss_derivative (u + u') (b_qr (tri g + g') j) (b_qX (tri g + g') 1) * qm_gauss_derivative (v + v') (b_qr (tri g + g') j) (b_qX (tri g + g') 2))
  have e (k : Fin 3) : (b_PV g - b_PV g') k = b_qX (tri g + g') k := by
    simp only [b_qX, tA_tri h, tB_tri h, dX_eq, b_PV, PiLp.sub_apply]; /-> ⊢ cX (b_sc (tA g)) ↑k + b_pu g ↑k - (cX (b_sc (tA g')) ↑k + b_pu g' ↑k) = cX (b_sc (tA g)) ↑k - cX (b_sc (tA g')) ↑k + b_pu g ↑k - b_pu g' ↑k -/ ring
  simp only [hg_eq, e, b_qc, b_qr, tA_tri h, tB_tri h, Fin.val_zero, Fin.val_one, Fin.val_two]; ring
theorem b_RR_eq {q t u v : ℕ} (h : t + u + v < b_need q) : b_RR q (hpos t u v) = b_Rv q t u v := by
  have e (a b c : ℕ) : t - a + (u - b) + (v - c) < b_need q := by omega
  simp only [b_RR, hpos_inv, b_qF, e, if_true, b_Rv, deriv_closed, pow_add]
  sum_ring
theorem b_ord_eq (H : LEri.Facts) {e f : ℕ} (he : e < tri b_n) (hf : f < tri b_n) (h : b_eG f ≤ b_eG e) :
    b_ord e f = JJ 2 (mulV (b_b (tA e)) (b_b (tB e))) (mulV (b_b (tA f)) (b_b (tB f))) := by
  trans ∑ s ∈ range (b_en e), b_EE e s * b_slow (tri (b_eG e) + b_eG f) (b_ec e s) f
  --> ⊢ b_ord e f = ∑ s ∈ range (b_en e), b_EE e s * b_slow (tri (b_eG e) + b_eG f) (b_ec e s) f
  · simp only [b_ord]; split_ifs with c
    swap; /-> c : ¬(tri (b_eG e) + b_eG f < b_RG ∧ b_eD e + b_eD f < b_need (tri (b_eG e) + b_eG f))  ⊢ … = ∑ s ∈ range (b_en e), b_EE e s * b_slow (tri (b_eG e) + b_eG f) (b_ec e s) f -/ rfl
    --> c : tri (b_eG e) + b_eG f < b_RG ∧ b_eD e + b_eD f < b_need (tri (b_eG e) + b_eG f)
    --> ⊢ ∑ s ∈ range (b_en e), b_EE e s * b_in (b_RO (tri (b_eG e) + b_eG f)) (b_ec e s) f = …
    refine pull1 fun s hs => congrArg _ (pull1 fun s' hs' => congrArg _ ?_)
    --> s : ℕ;  hs : s ∈ range (b_en e);  s' : ℕ;  hs' : s' ∈ range (b_en f)  ⊢ (long)
    have a := ((fact% H b_E3) e he).1 s (mem_range.1 hs)
    --> a : b_ec e s / 256 < b_eK e / 64 % 8 + b_eL e / 64 % 8 + 1 ∧ b_ec e s / 16 % 16 < b_eK e / 8 % 8 + b_eL e / 8 % 8 + 1 ∧ b_ec e s % 16 < b_eK e % 8 + b_eL e % 8 + 1
    --> ⊢ (long)
    have b := ((fact% H b_E3) f hf).1 s' (mem_range.1 hs')
    --> b : b_ec f s' / 256 < b_eK f / 64 % 8 + b_eL f / 64 % 8 + 1 ∧ b_ec f s' / 16 % 16 < b_eK f / 8 % 8 + b_eL f / 8 % 8 + 1 ∧ b_ec f s' % 16 < b_eK f % 8 + b_eL f % 8 + 1
    --> ⊢ (long)
    have d := c.2; simp only [b_eD, deg] at d
    --> d : b_eK e / 64 % 8 + b_eK e / 8 % 8 + b_eK e % 8 + (b_eL e / 64 % 8 + b_eL e / 8 % 8 + b_eL e % 8) + (b_eK f / 64 % 8 + b_eK f / 8 % 8 + b_eK f % 8 + (b_eL f / 64 % 8 + b_eL f / 8 % 8 + b_eL f % 8)) < b_need (tri (b_eG e) + b_eG f)
    --> ⊢ (long)
    rw [b_R_T H c.1 (hpos_lt (by omega)), b_RR_eq (by omega)]; rfl
  --> ⊢ ∑ s ∈ range (b_en e), b_EE e s * b_slow (tri (b_eG e) + b_eG f) (b_ec e s) f = …
  · rw [b_dens H he, b_dens H hf]; lin
    --> ⊢ … = ∑ x ∈ range (b_en f), b_EE f x * ∑ x_1 ∈ range (b_en e), b_EE e x_1 * ((JJ 2) (b_HG (b_eG e) (b_ec e x_1 / 256) (b_ec e x_1 / 16 % 16) (b_ec e x_1 % 16))) (b_HG (b_eG f) (b_ec f x / 256) (b_ec f x / 16 % 16) (b_ec f x % 16))
    simp only [b_HH h, b_slow, b_Rv, b_ES]; sum_ring
theorem b_eri_eq (H : LEri.Facts) : ∀ k < b_n, ∀ l < b_n, ∀ m < b_n, ∀ n < b_n,
    b_eri (tr k l) (tr m n) = JJ 2 (mulV (b_b k) (b_b l)) (mulV (b_b m) (b_b n)) := by
  intro k hk l hl m hm n hn
  --> k : ℕ;  hk : k < b_n;  l : ℕ;  hl : l < b_n;  m : ℕ;  hm : m < b_n;  n : ℕ;  hn : n < b_n
  have d {e f : ℕ} (he : e < tri b_n) (hf : f < tri b_n) :
      b_dir e f = JJ 2 (mulV (b_b (tA e)) (b_b (tB e))) (mulV (b_b (tA f)) (b_b (tB f))) := by
    unfold b_dir; split_ifs with c
    --> c : b_eG f ≤ b_eG e
    --> ⊢ b_ord e f = ((JJ 2) ((mulV (b_b (tA e))) (b_b (tB e)))) ((mulV (b_b (tA f))) (b_b (tB f)))
    · exact b_ord_eq H he hf c
    --> c : ¬b_eG f ≤ b_eG e
    --> ⊢ b_ord f e = ((JJ 2) ((mulV (b_b (tA e))) (b_b (tB e)))) ((mulV (b_b (tA f))) (b_b (tB f)))
    · rw [b_ord_eq H hf he (by omega), JJ_comm]
  have he := tr_lt hk hl; have hf := tr_lt hm hn
  --> he : tr k l < tri b_n;  hf : tr m n < tri b_n
  rw [← mul_tr b_b k l, ← mul_tr b_b m n, ← d he hf]
  --> ⊢ b_eri (tr k l) (tr m n) = b_dir (tr k l) (tr m n)
  simp only [b_eri, b_fold]
  exact ite_eq_right_iff.2 (fold_eq (G := b_dir) _ _ (by rw [d he hf, d hf he, JJ_comm]))

theorem q_a_T (H : LEri.Facts) {q h : ℕ} (hq : q < q_aG) (hh : h < q_aC q) : q_aT (q_aO q + h) = q_aR q h := …  -- left out, as it's much like another proof
theorem q_a_get (H : LEri.Facts) (q h : ℕ) : q_a q h = q_aR q h := by
  unfold q_a; split_ifs with c
  exacts [q_a_T H c.1 c.2, rfl]

def q_o (b : ℕ → V) (p : ℕ) : V := ∑ s ∈ range (q_n p), q_c p s • b (q_i p s)
theorem q__spec (H : LEri.Facts) (w : ℕ) (b : ℕ → V)
    (hI : ∀ k < q_N, ∀ l < q_N, ∀ m < q_N, ∀ n < q_N, b_eri (tr k l) (tr m n) = JJ w (mulV (b k) (b l)) (mulV (b m) (b n))) :
    ∀ k < q_r, ∀ l < q_r, ∀ m < q_r, ∀ n < q_r, q_M (tr k l) (tr m n) = JJ w (mulV (q_o b k) (q_o b l)) (mulV (q_o b m) (q_o b n)) := by
  have F := fact% H q_U
  --> F : (∀ p < q_r, ∀ K < q_N, q_U p K ≤ q_n p ∧ ∀ s < q_n p, s < q_U p K ∧ q_i p s ≤ K ∨ q_U p K ≤ s ∧ K < q_i p s) ∧ ∀ p < q_r, ∀ s < q_n p, q_i p s < q_N
  refine transform w b q_n q_i q_c q_U b_eri q_F F.1 F.2 hI fun I hI J => ?_
  --> I : ℕ;  hI : I < tri q_r;  J : ℕ
  --> ⊢ q_F I J = ∑ s ∈ range (q_n (tA J)), q_c (tA J) s * ∑ t ∈ range (q_n (tB J)), q_c (tB J) t * have e := tr (q_i (tA J) s) (q_i (tB J) t); ∑ u ∈ range (q_U (tA I) (tA e)), q_c (tA I) u * ∑ v ∈ range (q_U (tB I) (tA e)), (if max (q_i (tA I) u) (q_i (tB I) v) < tA e then q_c (tB I) v else q_c (tB I) v / 2) * b_eri e (tr (q_i (tA I) u) (q_i (tB I) v))
  have h := (tri_surj hI).2
  --> h : tB I < q_r
  have e (m : ℕ) : (m * q_r + tB I) / q_r = m := by rw [add_comm, Nat.add_mul_div_right _ _ (by omega), Nat.div_eq_of_lt h, zero_add]
  simp only [q_F, q_D, q_B, q_a_get H, q_aR, q_h, e, Nat.mul_add_mod_of_lt h]

theorem y_a_T (H : LEri.Facts) {q h : ℕ} (hq : q < y_aG) (hh : h < y_aC q) : y_aT (y_aO q + h) = y_aR q h := …  -- left out, as it's much like another proof
theorem y_a_get (H : LEri.Facts) (q h : ℕ) : y_a q h = y_aR q h := by
  unfold y_a; split_ifs with c
  exacts [y_a_T H c.1 c.2, rfl]

def y_o (b : ℕ → V) (p : ℕ) : V := ∑ s ∈ range (y_n p), y_c p s • b (y_i p s)
theorem y__spec (H : LEri.Facts) (w : ℕ) (b : ℕ → V)
    (hI : ∀ k < y_N, ∀ l < y_N, ∀ m < y_N, ∀ n < y_N, q_M (tr k l) (tr m n) = JJ w (mulV (b k) (b l)) (mulV (b m) (b n))) :
    ∀ k < y_r, ∀ l < y_r, ∀ m < y_r, ∀ n < y_r, y_M (tr k l) (tr m n) = JJ w (mulV (y_o b k) (y_o b l)) (mulV (y_o b m) (y_o b n)) := by
  have F := fact% H y_U
  --> F : (∀ p < y_r, ∀ K < y_N, y_U p K ≤ y_n p ∧ ∀ s < y_n p, s < y_U p K ∧ y_i p s ≤ K ∨ y_U p K ≤ s ∧ K < y_i p s) ∧ ∀ p < y_r, ∀ s < y_n p, y_i p s < y_N
  refine transform w b y_n y_i y_c y_U q_M y_F F.1 F.2 hI fun I hI J => ?_
  --> I : ℕ;  hI : I < tri y_r;  J : ℕ
  --> ⊢ y_F I J = ∑ s ∈ range (y_n (tA J)), y_c (tA J) s * ∑ t ∈ range (y_n (tB J)), y_c (tB J) t * have e := tr (y_i (tA J) s) (y_i (tB J) t); ∑ u ∈ range (y_U (tA I) (tA e)), y_c (tA I) u * ∑ v ∈ range (y_U (tB I) (tA e)), (if max (y_i (tA I) u) (y_i (tB I) v) < tA e then y_c (tB I) v else y_c (tB I) v / 2) * q_M e (tr (y_i (tA I) u) (y_i (tB I) v))
  have h := (tri_surj hI).2
  --> h : tB I < y_r
  have e (m : ℕ) : (m * y_r + tB I) / y_r = m := by rw [add_comm, Nat.add_mul_div_right _ _ (by omega), Nat.div_eq_of_lt h, zero_add]
  simp only [y_F, y_D, y_B, y_a_get H, y_aR, y_h, e, Nat.mul_add_mod_of_lt h]

def p_o (b : ℕ → V) (p : ℕ) : V := ∑ s ∈ range (p_n p), p_c p s • b (p_i p s)
theorem p_lt : ∀ p < p_r, ∀ s < p_n p, p_i p s < p_N := fun _ _ _ h => h
def φ : ℕ → V := p_o b_b
theorem sizes (H : LEri.Facts) : p_N ≤ b_n ∧ 8 ≤ p_r := by fact H
theorem pM_eq (H : LEri.Facts) : ∀ k < p_r, ∀ l < p_r, ∀ m < p_r, ∀ n < p_r,
    y_M (tr k l) (tr m n) = JJ 2 (mulV (φ k) (φ l)) (mulV (φ m) (φ n)) := by
  have h : q_N ≤ b_n := (sizes H).1
  have e {p : ℕ} (hp : p < p_r) : φ p = y_o (q_o b_b) p := by
    simp only [φ, p_o, p_c, y_o, q_o, mul_sum, smul_sum, sum_smul]
    --> ⊢ ∑ x ∈ range (p_n p), ∑ x_1 ∈ range (y_n p), ∑ i ∈ range (q_n (y_i p x_1)), (y_c p x_1 * if q_i (y_i p x_1) i = x then q_c (y_i p x_1) i else 0) • b_b (p_i p x) = ∑ s ∈ range (y_n p), ∑ x ∈ range (q_n (y_i p s)), y_c p s • q_c (y_i p s) x • b_b (q_i (y_i p s) x)
    symm; refine pull2 fun t ht => pull2 fun s hs => ?_
    --> t : ℕ;  ht : t ∈ range (y_n p);  s : ℕ;  hs : s ∈ range (q_n (y_i p t))
    --> ⊢ y_c p t • q_c (y_i p t) s • b_b (q_i (y_i p t) s) = ∑ j ∈ range (p_n p), (y_c p t * if q_i (y_i p t) s = j then q_c (y_i p t) s else 0) • b_b (p_i p j)
    have : _ < p_N := (fact% H q_U).2 _ ((fact% H y_U).2 p hp t (mem_range.1 ht)) s (mem_range.1 hs)
    --> this : q_i (y_i p t) s < p_N
    simp [p_n, p_i, this, mul_smul]
  intro k hk l hl m hm n hn
  --> k : ℕ;  hk : k < p_r;  l : ℕ;  hl : l < p_r;  m : ℕ;  hm : m < p_r;  n : ℕ;  hn : n < p_r
  rw [e hk, e hl, e hm, e hn]
  --> ⊢ y_M (tr k l) (tr m n) = ((JJ 2) ((mulV (y_o (q_o b_b) k)) (y_o (q_o b_b) l))) ((mulV (y_o (q_o b_b) m)) (y_o (q_o b_b) n))
  refine y__spec H 2 _ ?_ k hk l hl m hm n hn
  --> ⊢ ∀ k < y_N, ∀ l < y_N, ∀ m < y_N, ∀ n < y_N, q_M (tr k l) (tr m n) = ((JJ 2) ((mulV (q_o b_b k)) (q_o b_b l))) ((mulV (q_o b_b m)) (q_o b_b n))
  exact q__spec H 2 b_b fun k _ l _ m _ n _ => b_eri_eq H k (by omega) l (by omega) m (by omega) n (by omega)
end S
end
end

-- Module Dict
def Dict.Facts : Prop :=
  (∀ «p» : ℕ, «p» < Numerics.«d_N» → (((Numerics.«d_op» «p») = (6 : ℕ)) ∨ (∀ «s» : ℕ, «s» < (Numerics.«d_n» «p») → (((Numerics.«d_on» «p» «s») = (0 : ℕ)) ∨ ((Numerics.«a_key» (Numerics.«a_idx» (Numerics.«d_k» «p» «s»))) = (Numerics.«d_k» «p» «s»)))))) ∧
  (∀ «k» : ℕ, «k» < … (the rest restates the numerics in Lean)
section
noncomputable section
namespace S
open QM Finset Numerics
def dd (p : ℕ) : V := ∑ s ∈ range (d_n p), d_c p s • atom (a_key (d_i p s))
theorem d_off {p s : ℕ} (h : d_on p s = 0) : d_c p s = 0 := by
  by_contra c; /-> c : ¬d_c p s = 0  ⊢ False -/ simp [d_on, c] at h
theorem d_G_eq (H : One.Facts) (p q : ℕ) : d_G p q = ip (dd p) (dd q) := by
  have e (p s : ℕ) (x : ℝ) : (if d_on p s = 0 then 0 else d_c p s * x) = d_c p s * x := by
    split_ifs with h; simp [d_off h]; /-> h : ¬d_on p s = 0  ⊢ d_c p s * x = d_c p s * x -/ rfl
  have (p q : ℕ) : d_G1 p q = ip (dd p) (dd q) := by
    simp only [d_G1, d_St, e, a_gram_eq H, dd]; lin; /-> ⊢ ∑ x ∈ range (d_n p), d_c p x * ∑ x_1 ∈ range (d_n q), d_c q x_1 * (ip (atom (a_key (d_i p x)))) (atom (a_key (d_i q x_1))) = ∑ x ∈ range (d_n q), d_c q x * ∑ x_1 ∈ range (d_n p), d_c p x_1 * (ip (atom (a_key (d_i p x_1)))) (atom (a_key (d_i q x))) -/ sum_ring
  rw [d_G, this, this, ip_comm, ite_self]
def opk (k o : ℕ) : V := ∑ t ∈ range (if o = 0 then 1 else 8), opC k o t • atom (opKey k o t)
def base (p : ℕ) : V := ∑ s ∈ range (d_vn (d_base p)), d_vc (d_base p) s • a_kf (d_vk (d_base p) s)
theorem dd_eq (H : Dict.Facts) {p : ℕ} (hp : p < d_N) (h : d_op p ≠ 6) :
    dd p = ∑ s ∈ range (d_vn (d_base p)), d_vc (d_base p) s • opk (d_vk (d_base p) s) (d_op p) := by
  have hn : d_n p = d_vn (d_base p) * d_w p := if_neg h
  simp only [opk, smul_sum, smul_smul]
  --> ⊢ dd p = ∑ s ∈ range (d_vn (d_base p)), ∑ x ∈ range (if d_op p = 0 then 1 else 8), (d_vc (d_base p) s * opC (d_vk (d_base p) s) (d_op p) x) • atom (opKey (d_vk (d_base p) s) (d_op p) x)
  rw [← sum_range_div_mod, ← d_w, ← hn]
  --> ⊢ dd p = ∑ p_1 ∈ range (d_n p), (d_vc (d_base p) (p_1 / d_w p) * opC (d_vk (d_base p) (p_1 / d_w p)) (d_op p) (p_1 % d_w p)) • atom (opKey (d_vk (d_base p) (p_1 / d_w p)) (d_op p) (p_1 % d_w p))
  refine pull1 fun s hs => ?_
  --> s : ℕ;  hs : s ∈ range (d_n p)
  --> ⊢ d_c p s • atom (a_key (d_i p s)) = (d_vc (d_base p) (s / d_w p) * opC (d_vk (d_base p) (s / d_w p)) (d_op p) (s % d_w p)) • atom (opKey (d_vk (d_base p) (s / d_w p)) (d_op p) (s % d_w p))
  have hs := mem_range.1 hs
  --> hs : s < d_n p
  have c : d_c p s = _ := (if_pos hs).trans (if_neg h)
  --> c : d_c p s = d_vc (d_base p) (s / d_w p) * opC (d_vk (d_base p) (s / d_w p)) (d_op p) (s % d_w p)
  rw [← c]
  --> ⊢ d_c p s • atom (a_key (d_i p s)) = d_c p s • atom (opKey (d_vk (d_base p) (s / d_w p)) (d_op p) (s % d_w p))
  rcases (H.1 p hp).resolve_left h s hs with k | k
  --> k : d_on p s = 0
  · simp [d_off k]
  --> k : a_key (a_idx (d_k p s)) = d_k p s
  · rw [d_i, if_pos hs, if_neg h, k, d_k]
theorem ev_pot (o : ℕ) (u : V) (x : Space) : ev (pot o u) x = (∑ c ∈ range 6, oG o c * Vc c x) * ev u x := by
  unfold pot; lin; simp only [ev_sum, ev_smul, VM, ev_slowM]; /-> ⊢ ∑ i ∈ range 6, oG o i * (Vc i x * ev u x) = (∑ c ∈ range 6, oG o c * Vc c x) * ev u x -/ sum_ring
theorem Vc4 (x : Space) : Vc 4 x = 1 := by simp [Vc, vN, vC, vA]
theorem pot0 (u : V) : pot 0 u = u := ev_ext fun x => by simp [ev_pot, oG, Vc4]
theorem atom0 (k : ℕ) : atom (8 * k) = a_kf k := by simp [atom, pot0]
theorem atom_o (k : ℕ) {o : ℕ} (h : o < 8) : atom (k * 8 + o) = pot o (a_kf k) := by
  rw [atom, show (k * 8 + o) % 8 = o by omega, show (k * 8 + o) / 8 = k by omega]
theorem dd0 (H : Dict.Facts) {p : ℕ} (hp : p < d_N) (h : d_op p = 0) : dd p = base p := by
  rw [dd_eq H hp (by omega)]; /-> ⊢ ∑ s ∈ range (d_vn (d_base p)), d_vc (d_base p) s • opk (d_vk (d_base p) s) (d_op p) = base p -/ simp [h, opk, opC, opKey, base, atom, pot0]
theorem kdec (k : ℕ) : k = 512 * (k / 512) + 64 * (k / 64 % 8) + 8 * (k / 8 % 8) + k % 8 := by
  have a := Nat.div_add_mod k 8; have b := Nat.div_add_mod (k / 8) 8; have c := Nat.div_add_mod (k / 64) 8
  --> a : 8 * (k / 8) + k % 8 = k;  b : 8 * (k / 8 / 8) + k / 8 % 8 = k / 8
  --> c : 8 * (k / 64 / 8) + k / 64 % 8 = k / 64
  simp only [Nat.div_div_eq_div_mul, Nat.reduceMul] at b c; /-> b : 8 * (k / 64) + k / 8 % 8 = k / 8;  c : 8 * (k / 512) + k / 64 % 8 = k / 64 -/ linarith
theorem kenc {k a x y z : ℕ} (h : k = 512 * a + 64 * x + 8 * y + z ∧ x < 8 ∧ y < 8 ∧ z < 8) : k / 512 = a ∧ k / 64 % 8 = x ∧ k / 8 % 8 = y ∧ k % 8 = z := by
  rw [show k / 64 = 8 * a + x by omega, show k / 8 = 8 * (8 * a + x) + y by omega]
  --> ⊢ k / 512 = a ∧ (8 * a + x) % 8 = x ∧ (8 * (8 * a + x) + y) % 8 = y ∧ k % 8 = z
  exact ⟨by omega, by omega, by omega, by omega⟩
theorem kex (k : ℕ) : ∃ a x y z, k = 512 * a + 64 * x + 8 * y + z ∧ x < 8 ∧ y < 8 ∧ z < 8 := ⟨_, _, _, _, kdec k, by omega, by omega, by omega⟩
theorem kf_of {k a : ℕ} {l : Fin 3 → ℕ} (h : k = 512 * a + 64 * l 0 + 8 * l 1 + l 2 ∧ l 0 < 8 ∧ l 1 < 8 ∧ l 2 < 8) :
    ev (a_kf k) = gto (a_sa a) (CV (a_sc a)) l := by
  simp only [a_kf, ev_mk, kenc h]; congr 1; ext i; /-> i : Fin (Nat.succ 2)  ⊢ ![l 0, l 1, l 2] i = l i -/ fin_cases i <;> rfl
theorem ev_opk {k o : ℕ} (hk : deg k < 6) (h0 : o ≠ 0) (h : o < 8) (x : Space) :
    ev (opk k o) x = (∑ c ∈ range 6, oG o c * Vc c x) * ev (a_kf k) x + oB o * lap (ev (a_kf k)) x := by
  unfold deg at hk
  --> hk : k / 64 % 8 + k / 8 % 8 + k % 8 < 6
  obtain ⟨a, l, e⟩ : ∃ (a : ℕ) (l : Fin 3 → ℕ), k = 512 * a + 64 * l 0 + 8 * l 1 + l 2 ∧ l 0 < 8 ∧ l 1 < 8 ∧ l 2 < 8 :=
    let ⟨a, x, y, z, h⟩ := kex k; ⟨a, ![x, y, z], h⟩
  obtain ⟨la, l0, l1, l2⟩ := kenc e
  --> la : k / 512 = a;  l0 : k / 64 % 8 = l 0;  l1 : k / 8 % 8 = l 1;  l2 : k % 8 = l 2
  rw [l0, l1, l2] at hk
  --> hk : l 0 + l 1 + l 2 < 6
  rw [← ev_pot]
  --> ⊢ ev (opk k o) x = ev ((pot o) (a_kf k)) x + oB o * lap (ev (a_kf k)) x
  simp only [opk, if_neg h0, ev_sum, ev_smul]
  --> ⊢ ∑ i ∈ range 8, opC k o i * ev (atom (opKey k o i)) x = ev ((pot o) (a_kf k)) x + oB o * lap (ev (a_kf k)) x
  simp only [sum_range_succ, sum_range_zero, opKey, opC, Nat.reduceEqDiff, Nat.reduceLT, if_true, if_false, atom0, atom_o k h, deg, la, l0, l1, l2, fall]
  clear la l0 l1 l2
  rw [kf_of (k := k) (l := l) e,
    kf_of (k := k + 128) (a := a) (l := Function.update l 0 (l 0 + 2)) (by simp; /-> ⊢ k + 128 = 512 * a + 64 * (l 0 + 2) + 8 * l 1 + l 2 ∧ l 0 + 2 < 8 ∧ l 1 < 8 ∧ l 2 < 8 -/ omega),
    kf_of (k := k + 16) (a := a) (l := Function.update l 1 (l 1 + 2)) (by simp; /-> ⊢ k + 16 = 512 * a + 64 * l 0 + 8 * (l 1 + 2) + l 2 ∧ l 0 < 8 ∧ l 1 + 2 < 8 ∧ l 2 < 8 -/ omega),
    kf_of (k := k + 2) (a := a) (l := Function.update l 2 (l 2 + 2)) (by simp; /-> ⊢ k + 2 = 512 * a + 64 * l 0 + 8 * l 1 + (l 2 + 2) ∧ l 0 < 8 ∧ l 1 < 8 ∧ l 2 + 2 < 8 -/ omega),
    kf_of (k := k - 64 * _) (a := a) (l := Function.update l 0 (l 0 - 2)) (by simp; /-> ⊢ k - 64 * min 2 (l 0) = 512 * a + 64 * (l 0 - 2) + 8 * l 1 + l 2 ∧ l 0 - 2 < 8 ∧ l 1 < 8 ∧ l 2 < 8 -/ omega),
    kf_of (k := k - 8 * _) (a := a) (l := Function.update l 1 (l 1 - 2)) (by simp; /-> ⊢ k - 8 * min 2 (l 1) = 512 * a + 64 * l 0 + 8 * (l 1 - 2) + l 2 ∧ l 0 < 8 ∧ l 1 - 2 < 8 ∧ l 2 < 8 -/ omega),
    kf_of (k := k - min 2 _) (a := a) (l := Function.update l 2 (l 2 - 2)) (by simp; omega), lap_gto]
  simp only [Fin.sum_univ_three]; push_cast; ring
def Qf (c : ℕ) (f g : Space → ℝ) : ℝ := cZ c / 17 * r_be * form₁ (fun x => vr ‖x - CV c‖) f g
def Af (f g : Space → ℝ) : ℝ := ∑ c ∈ range 4, Qf c f g
theorem Qf_form (c : ℕ) : IsForm Trial (Qf c) := (isL2Form_form₁ (slow_vr _).weight).toIsForm.mul _
theorem Af_form : IsForm Trial Af := by
  unfold Af; simp only [sum_range_succ, sum_range_zero, zero_add]
  --> ⊢ IsForm Trial fun f g => Qf 0 f g + Qf 1 f g + Qf 2 f g + Qf 3 f g
  exact (((Qf_form 0).add (Qf_form 1)).add (Qf_form 2)).add (Qf_form 3)
theorem ev_lin (n : ℕ) (c : ℕ → ℝ) (u : ℕ → V) : ev (∑ i ∈ range n, c i • u i) = ∑ i ∈ range n, c i • ev (u i) := by
  ext x; /-> x : Space  ⊢ ev (∑ i ∈ range n, c i • u i) x = (∑ i ∈ range n, c i • ev (u i)) x -/ simp [ev_sum, ev_smul]
theorem trial_lin (n : ℕ) (c : ℕ → ℝ) {u : ℕ → V} (h : ∀ i, Trial (ev (u i))) : Trial (ev (∑ i ∈ range n, c i • u i)) := by
  induction n with
  --> ⊢ Trial (ev (∑ i ∈ range 0, c i • u i))
  | zero => exact Trial.zero
  --> ih : Trial (ev (∑ i ∈ range n, c i • u i))  ⊢ Trial (ev (∑ i ∈ range (n + 1), c i • u i))
  | succ n ih => rw [sum_range_succ_comm]; /-> ⊢ Trial (ev (c n • u n + ∑ x ∈ range n, c x • u x)) -/ exact isSubspace_trial.closed _ _ _ (h n) ih
theorem form_lin {Q} (hQ : IsForm Trial Q) (n : ℕ) (c : ℕ → ℝ) {u : ℕ → V} (h : ∀ i, Trial (ev (u i))) {f} (hf : Trial f) :
    Q (ev (∑ i ∈ range n, c i • u i)) f = ∑ i ∈ range n, c i * Q (ev (u i)) f := by
  rw [hQ.symm _ _ (trial_lin n c h) hf]
  --> ⊢ Q f (ev (∑ i ∈ range n, c i • u i)) = ∑ i ∈ range n, c i * Q (ev (u i)) f
  induction n with
  --> ⊢ Q f (ev (∑ i ∈ range 0, c i • u i)) = ∑ i ∈ range 0, c i * Q (ev (u i)) f
  | zero => have := hQ.linear f hf 1 0 0 Trial.zero Trial.zero; simp at this; /-> this : Q f 0 = 0 -/ exact this
  | succ n ih =>
    --> ih : Q f (ev (∑ i ∈ range n, c i • u i)) = ∑ i ∈ range n, c i * Q (ev (u i)) f
    --> ⊢ Q f (ev (∑ i ∈ range (n + 1), c i • u i)) = ∑ i ∈ range (n + 1), c i * Q (ev (u i)) f
    rw [sum_range_succ_comm, sum_range_succ_comm, ← ih, hQ.symm _ _ (h n) hf]
    --> ⊢ Q f (ev (c n • u n + ∑ x ∈ range n, c x • u x)) = c n * Q f (ev (u n)) + Q f (ev (∑ i ∈ range n, c i • u i))
    exact hQ.linear f hf _ _ _ (h n) (trial_lin n c h)
theorem base_trial (p : ℕ) : Trial (ev (base p)) := trial_lin _ _ fun _ => a_kf_trial _
theorem ip_opk {k c : ℕ} (H : Rad.Facts) (hk : deg k < 6) (hc : c < 4) {f : V} (hf : Trial (ev f)) :
    ip (opk k (c + 1)) f = Qf c (ev (a_kf k)) (ev f) := by
  have := H.1.1
  --> this : 0 < r_be
  have tl : Trial (lap (ev (a_kf k))) := trial_lap_gto (a_sa_pos _)
  rw [Qf, green₁ [] (slow_vr _).weight (a_kf_trial k) hf
    ((tl.rapid.neg.div_const 2).add ((rapid_ev (a_kf k)).slow_mul (slow_vr (CV c)))).weight
    (fun _ _ => contDiff_gto.contDiffAt) (fun _ _ => rfl), ip_eq, ← integral_const_mul]
  --> ⊢ ∫ (x : Space), ev (opk k (c + 1)) x * ev f x = ∫ (a : Space), cZ c / 17 * r_be * ((-lap (ev (a_kf k)) a / 2 + vr ‖a - CV c‖ * ev (a_kf k) a) * ev f a)
  congr 1; ext x
  --> x : Space
  --> ⊢ ev (opk k (c + 1)) x * ev f x = cZ c / 17 * r_be * ((-lap (ev (a_kf k)) x / 2 + vr ‖x - CV c‖ * ev (a_kf k) x) * ev f x)
  have e : ∑ d ∈ range 6, oG (c + 1) d * Vc d x = cZ c * Vc c x + cZ c / 17 * r_e := by
    interval_cases c <;> simp [sum_range_succ, oG, Vc4]
  have e2 : Vc c x = Gr 0 ‖x - CV c‖ := by simp only [Vc, vN, vC, vA, hc, if_true, Gr]
  rw [ev_opk hk (by omega) (by omega), e, e2, oB, if_neg (by omega), if_pos (by omega), Nat.add_sub_cancel, vr]
  --> ⊢ ((cZ c * Gr 0 ‖x - CV c‖ + cZ c / 17 * r_e) * ev (a_kf k) x + -cZ c / 34 * r_be * lap (ev (a_kf k)) x) * ev f x = cZ c / 17 * r_be * ((-lap (ev (a_kf k)) x / 2 + (17 * Gr 0 ‖x - CV c‖ + r_e) / r_be * ev (a_kf k) x) * ev f x)
  field_simp; /-> ⊢ cZ c * ((Gr 0 ‖x - CV c‖ * 17 + r_e) * ev (a_kf k) x * 34 + -(17 * r_be * lap (ev (a_kf k)) x)) * ev f x * 2 = cZ c * 34 * ev f x * (-(r_be * lap (ev (a_kf k)) x) + (Gr 0 ‖x - CV c‖ * 17 + r_e) * ev (a_kf k) x * 2) -/ ring
theorem opk5 {k : ℕ} (hk : deg k < 6) : opk k 5 = ∑ c ∈ range 4, opk k (c + 1) := ev_ext fun x => by
  --> ⊢ ev (opk k 5) x = ev (∑ c ∈ range 4, opk k (c + 1)) x
  rw [ev_sum]; simp only [sum_range_succ, sum_range_zero]
  --> ⊢ ev (opk k 5) x = 0 + ev (opk k (0 + 1)) x + ev (opk k (1 + 1)) x + ev (opk k (2 + 1)) x + ev (opk k (3 + 1)) x
  simp (disch := omega) only [ev_opk hk]
  simp [sum_range_succ, oG, oB, cZ]; ring
theorem ddQ (R : Rad.Facts) (H : Dict.Facts) {p c : ℕ} (hp : p < d_N) (hc : c < 4) (h : d_op p = c + 1) {f : V} (hf : Trial (ev f)) :
    ip (dd p) f = Qf c (ev (base p)) (ev f) := by
  rw [dd_eq H hp (by omega), base, form_lin (Qf_form c) _ _ (fun _ => a_kf_trial _) hf, h]; lin
  --> ⊢ ∑ x ∈ range (d_vn (d_base p)), d_vc (d_base p) x * (ip (opk (d_vk (d_base p) x) (c + 1))) f = ∑ i ∈ range (d_vn (d_base p)), d_vc (d_base p) i * Qf c (ev (a_kf (d_vk (d_base p) i))) (ev f)
  exact pull1 fun s hs => by rw [ip_opk R (H.2.2.1 p hp s (mem_range.1 hs)) hc hf]
theorem ddA (R : Rad.Facts) (H : Dict.Facts) {p : ℕ} (hp : p < d_N) (h : d_op p = 5) {f : V} (hf : Trial (ev f)) :
    ip (dd p) f = Af (ev (base p)) (ev f) := by
  rw [dd_eq H hp (by omega), base, form_lin Af_form _ _ (fun _ => a_kf_trial _) hf, h]; lin
  --> ⊢ ∑ x ∈ range (d_vn (d_base p)), d_vc (d_base p) x * (ip (opk (d_vk (d_base p) x) 5)) f = ∑ i ∈ range (d_vn (d_base p)), d_vc (d_base p) i * Af (ev (a_kf (d_vk (d_base p) i))) (ev f)
  refine pull1 fun s hs => congrArg _ ?_
  --> s : ℕ;  hs : s ∈ range (d_vn (d_base p))
  --> ⊢ (ip (opk (d_vk (d_base p) s) 5)) f = Af (ev (a_kf (d_vk (d_base p) s))) (ev f)
  have k := H.2.2.1 p hp s (mem_range.1 hs)
  --> k : deg (d_vk (d_base p) s) < 6
  rw [opk5 k]; lin; /-> ⊢ ∑ d ∈ range 4, (ip (opk (d_vk (d_base p) s) (d + 1))) f = Af (ev (a_kf (d_vk (d_base p) s))) (ev f) -/ exact pull1 fun c hc => ip_opk R k (mem_range.1 hc) hf
theorem n_le_m : b_n ≤ d_m := by unfold d_m d_m0; /-> ⊢ b_n ≤ b_n + p_r + 4 * s_count -/ omega
theorem kf_b (H : Dict.Facts) {k : ℕ} (hk : k < b_n) : a_kf (d_vk k 0) = b_b k := by
  obtain ⟨-, -, -, -, a, b, c⟩ := H.2.2.2.1 k hk
  --> a : d_vk k 0 % 512 = b_key k % 512;  b : a_sa (d_vk k 0 / 512) = b_sa (b_key k / 512)
  --> c : a_sc (d_vk k 0 / 512) = b_sc (b_key k / 512)
  refine ev_ext fun x => ?_
  --> x : Space  ⊢ ev (a_kf (d_vk k 0)) x = ev (b_b k) x
  obtain ⟨s, u, v, w, e⟩ := kex (b_key k)
  --> s u v w : ℕ;  e : b_key k = 512 * s + 64 * u + 8 * v + w ∧ u < 8 ∧ v < 8 ∧ w < 8
  rw [kf_of (a := d_vk k 0 / 512) (l := ![u, v, w]) (by simp; omega), b, c]; /-> ⊢ gto (b_sa (b_key k / 512)) (CV (b_sc (b_key k / 512))) ![u, v, w] x = ev (b_b k) x -/ simp only [b_b, b_kf, ev_mk, kenc e]
theorem dd_b (H : Dict.Facts) {k : ℕ} (hk : k < b_n) : dd k = b_b k := by
  obtain ⟨a, b, c, d, -⟩ := H.2.2.2.1 k hk
  --> a : d_op k = 0;  b : d_base k = k;  c : d_vn k = 1;  d : d_vc k 0 = 1
  rw [dd0 H (by have := n_le_m; unfold d_N; omega) a]; /-> ⊢ base k = b_b k -/ simp [base, b, c, d, kf_b H hk]
theorem φ_dense (L : LEri.Facts) {n : ℕ} (h : p_N ≤ n) {b : ℕ → V} (hb : ∀ k < p_N, b k = b_b k) {p : ℕ} (hp : p < p_r) :
    φ p = ∑ k ∈ range n, p_C p k • b k := by
  refine ev_ext fun x => ?_
  --> x : Space  ⊢ ev (φ p) x = ev (∑ k ∈ range n, p_C p k • b k) x
  simp only [φ, p_o, ev_sum, ev_smul, p_C, sum_mul]
  --> ⊢ ∑ i ∈ range (p_n p), p_c p i * ev (b_b (p_i p i)) x = ∑ i ∈ range n, ∑ i_1 ∈ range (p_n p), (if p_i p i_1 = i then p_c p i_1 else 0) * ev (b i) x
  refine pull2 fun s hs => ?_
  --> s : ℕ;  hs : s ∈ range (p_n p)
  --> ⊢ p_c p s * ev (b_b (p_i p s)) x = ∑ j ∈ range n, (if p_i p s = j then p_c p s else 0) * ev (b j) x
  have := p_lt p hp s (mem_range.1 hs)
  --> this : p_i p s < p_N
  simp [this.trans_le h, hb _ this]

def Lf (i : ℕ) (x : Space) : ℝ := if i = 0 then 1 else if i = 1 then d_s * (x 0 - cX 5 0) else if i = 2 then d_s * (x 1 - cX 5 1) else d_s * (x 2 - cX 5 2)
def ff (i j : ℕ) (x : Space) : ℝ := d_wt i j * Lf i x * Lf j x * Real.exp (-gA 1 0 * ‖x - CV 5‖ ^ 2)
theorem slow_ff (i j : ℕ) : Slow (ff i j) := by
  have (i : ℕ) : Slow (Lf i) := by unfold Lf; /-> ⊢ Slow fun x => if i = 0 then 1 else if i = 1 then d_s * (x.ofLp 0 - cX 5 0) else if i = 2 then d_s * (x.ofLp 1 - cX 5 1) else d_s * (x.ofLp 2 - cX 5 2) -/ fun_prop
  exact (((Slow.const _).mul (this i)).mul (this j)).mul (slow_g (gA_nonneg ..) _)
def fM (i j : ℕ) : V →ₗ[ℝ] V := slowM (ff i j) (slow_ff i j)
theorem fM_kf {k i j : ℕ} (hk : deg k < 6) (hi : i < 4) (hj : j < 4) : fM i j (a_kf k) = ∑ a ∈ range 4, ∑ b ∈ range 4,
    (d_wt i j * d_L (a_sc (k / 512)) i a * d_L (a_sc (k / 512)) j b) • atom ((k + stride a + stride b) * 8 + 6) := ev_ext fun x => by
  --> ⊢ ev ((fM i j) (a_kf k)) x = ev (∑ a ∈ range 4, ∑ b ∈ range 4, (d_wt i j * d_L (a_sc (k / 512)) i a * d_L (a_sc (k / 512)) j b) • atom ((k + stride a + stride b) * 8 + 6)) x
  let M (c a : ℕ) : ℝ := if a = 0 then 1 else if a = 1 then x 0 - cX c 0 else if a = 2 then x 1 - cX c 1 else x 2 - cX c 2
  have up {k : ℕ} (hk : deg k < 7) (a : ℕ) : ((k + stride a) / 512 = k / 512 ∧ deg (k + stride a) ≤ deg k + 1) ∧
      ev (a_kf (k + stride a)) x = M (a_sc (k / 512)) a * ev (a_kf k) x := by
    unfold deg at hk
    --> hk : k / 64 % 8 + k / 8 % 8 + k % 8 < 7
    obtain ⟨s, u, v, w, e⟩ := kex k
    --> s u v w : ℕ;  e : k = 512 * s + 64 * u + 8 * v + w ∧ u < 8 ∧ v < 8 ∧ w < 8
    simp only [kenc e] at hk
    --> hk : u + v + w < 7
    refine ⟨?_, ?_⟩
    --> ⊢ (k + stride a) / 512 = k / 512 ∧ deg (k + stride a) ≤ deg k + 1
    · unfold stride deg; split_ifs
      --> h✝ : a = 0
      --> ⊢ (k + 0) / 512 = k / 512 ∧ (k + 0) / 64 % 8 + (k + 0) / 8 % 8 + (k + 0) % 8 ≤ k / 64 % 8 + k / 8 % 8 + k % 8 + 1
      · simp
      --> h✝¹ : ¬a = 0;  h✝ : a = 1
      --> ⊢ (k + 64) / 512 = k / 512 ∧ (k + 64) / 64 % 8 + (k + 64) / 8 % 8 + (k + 64) % 8 ≤ k / 64 % 8 + k / 8 % 8 + k % 8 + 1
      · simp only [kenc e, @kenc (k + 64) s (u + 1) v w (by omega), true_and]; /-> ⊢ u + 1 + v + w ≤ u + v + w + 1 -/ omega
      --> h✝² : ¬a = 0;  h✝¹ : ¬a = 1;  h✝ : a = 2
      --> ⊢ (k + 8) / 512 = k / 512 ∧ (k + 8) / 64 % 8 + (k + 8) / 8 % 8 + (k + 8) % 8 ≤ k / 64 % 8 + k / 8 % 8 + k % 8 + 1
      · simp only [kenc e, @kenc (k + 8) s u (v + 1) w (by omega), true_and]; /-> ⊢ u + (v + 1) + w ≤ u + v + w + 1 -/ omega
      --> h✝² : ¬a = 0;  h✝¹ : ¬a = 1;  h✝ : ¬a = 2
      --> ⊢ (k + 1) / 512 = k / 512 ∧ (k + 1) / 64 % 8 + (k + 1) / 8 % 8 + (k + 1) % 8 ≤ k / 64 % 8 + k / 8 % 8 + k % 8 + 1
      · simp only [kenc e, @kenc (k + 1) s u v (w + 1) (by omega), true_and]; /-> ⊢ u + v + (w + 1) ≤ u + v + w + 1 -/ omega
    --> ⊢ ev (a_kf (k + stride a)) x = M (a_sc (k / 512)) a * ev (a_kf k) x
    simp only [stride, M]; split_ifs
    --> h✝ : a = 0  ⊢ ev (a_kf (k + 0)) x = 1 * ev (a_kf k) x
    · simp
    --> h✝¹ : ¬a = 0;  h✝ : a = 1
    --> ⊢ ev (a_kf (k + 64)) x = (x.ofLp 0 - cX (a_sc (k / 512)) 0) * ev (a_kf k) x
    · rw [kf_of (a := s) (l := ![u + 1, v, w]) (by simp; /-> ⊢ k + 64 = 512 * s + 64 * (u + 1) + 8 * v + w ∧ u + 1 < 8 ∧ v < 8 ∧ w < 8 -/ omega)]
      --> ⊢ gto (a_sa s) (CV (a_sc s)) ![u + 1, v, w] x = (x.ofLp 0 - cX (a_sc (k / 512)) 0) * ev (a_kf k) x
      simp [a_kf, ev_mk, kenc e, gto, Fin.prod_univ_three, CV_apply]; /-> ⊢ (x.ofLp 0 - cX (a_sc s) 0) ^ (u + 1) * (x.ofLp 1 - cX (a_sc s) 1) ^ v * (x.ofLp 2 - cX (a_sc s) 2) ^ w * Real.exp (-(a_sa s * ‖x - CV (a_sc s)‖ ^ 2)) = (x.ofLp 0 - cX (a_sc s) 0) * ((x.ofLp 0 - cX (a_sc s) 0) ^ u * (x.ofLp 1 - cX (a_sc s) 1) ^ v * (x.ofLp 2 - cX (a_sc s) 2) ^ w * Real.exp (-(a_sa s * ‖x - CV (a_sc s)‖ ^ 2))) -/ ring
    --> h✝² : ¬a = 0;  h✝¹ : ¬a = 1;  h✝ : a = 2
    --> ⊢ ev (a_kf (k + 8)) x = (x.ofLp 1 - cX (a_sc (k / 512)) 1) * ev (a_kf k) x
    · rw [kf_of (a := s) (l := ![u, v + 1, w]) (by simp; /-> ⊢ k + 8 = 512 * s + 64 * u + 8 * (v + 1) + w ∧ u < 8 ∧ v + 1 < 8 ∧ w < 8 -/ omega)]
      --> ⊢ gto (a_sa s) (CV (a_sc s)) ![u, v + 1, w] x = (x.ofLp 1 - cX (a_sc (k / 512)) 1) * ev (a_kf k) x
      simp [a_kf, ev_mk, kenc e, gto, Fin.prod_univ_three, CV_apply]; /-> ⊢ (x.ofLp 0 - cX (a_sc s) 0) ^ u * (x.ofLp 1 - cX (a_sc s) 1) ^ (v + 1) * (x.ofLp 2 - cX (a_sc s) 2) ^ w * Real.exp (-(a_sa s * ‖x - CV (a_sc s)‖ ^ 2)) = (x.ofLp 1 - cX (a_sc s) 1) * ((x.ofLp 0 - cX (a_sc s) 0) ^ u * (x.ofLp 1 - cX (a_sc s) 1) ^ v * (x.ofLp 2 - cX (a_sc s) 2) ^ w * Real.exp (-(a_sa s * ‖x - CV (a_sc s)‖ ^ 2))) -/ ring
    --> h✝² : ¬a = 0;  h✝¹ : ¬a = 1;  h✝ : ¬a = 2
    --> ⊢ ev (a_kf (k + 1)) x = (x.ofLp 2 - cX (a_sc (k / 512)) 2) * ev (a_kf k) x
    · rw [kf_of (a := s) (l := ![u, v, w + 1]) (by simp; /-> ⊢ k + 1 = 512 * s + 64 * u + 8 * v + (w + 1) ∧ u < 8 ∧ v < 8 ∧ w + 1 < 8 -/ omega)]
      --> ⊢ gto (a_sa s) (CV (a_sc s)) ![u, v, w + 1] x = (x.ofLp 2 - cX (a_sc (k / 512)) 2) * ev (a_kf k) x
      simp [a_kf, ev_mk, kenc e, gto, Fin.prod_univ_three, CV_apply]; /-> ⊢ (x.ofLp 0 - cX (a_sc s) 0) ^ u * (x.ofLp 1 - cX (a_sc s) 1) ^ v * (x.ofLp 2 - cX (a_sc s) 2) ^ (w + 1) * Real.exp (-(a_sa s * ‖x - CV (a_sc s)‖ ^ 2)) = (x.ofLp 2 - cX (a_sc s) 2) * ((x.ofLp 0 - cX (a_sc s) 0) ^ u * (x.ofLp 1 - cX (a_sc s) 1) ^ v * (x.ofLp 2 - cX (a_sc s) 2) ^ w * Real.exp (-(a_sa s * ‖x - CV (a_sc s)‖ ^ 2))) -/ ring
  have e (a b : ℕ) : ev (atom ((k + stride a + stride b) * 8 + 6)) x =
      Real.exp (-gA 1 0 * ‖x - CV 5‖ ^ 2) * (M (a_sc (k / 512)) b * (M (a_sc (k / 512)) a * ev (a_kf k) x)) := by
    have u := up (k := k) (by omega) a
    --> u : ((k + stride a) / 512 = k / 512 ∧ deg (k + stride a) ≤ deg k + 1) ∧ ev (a_kf (k + stride a)) x = M (a_sc (k / 512)) a * ev (a_kf k) x
    rw [atom_o _ (by omega), ev_pot, (up (by omega) b).2, u.2, u.1.1]
    --> ⊢ (∑ c ∈ range 6, oG 6 c * Vc c x) * … = Real.exp (-gA 1 0 * ‖x - CV 5‖ ^ 2) * (M (a_sc (k / 512)) b * (M (a_sc (k / 512)) a * ev (a_kf k) x))
    congr 1; simp [sum_range_succ, oG]; /-> ⊢ Vc 5 x = Real.exp (-(gA 1 0 * ‖x - CV 5‖ ^ 2)) -/ simp [Vc, vN, vC, vA]
  have l {i : ℕ} (hi : i < 4) : Lf i x = ∑ a ∈ range 4, d_L (a_sc (k / 512)) i a * M (a_sc (k / 512)) a := by
    interval_cases i <;> simp [Lf, sum_range_succ, d_L, M, dX_eq] <;> ring
  simp only [ev_sum, ev_smul, e, fM, ev_slowM, ff, l hi, l hj]; /-> ⊢ ((d_wt i j * ∑ a ∈ range 4, d_L (a_sc (k / 512)) i a * M (a_sc (k / 512)) a) * ∑ a ∈ range 4, d_L (a_sc (k / 512)) j a * M (a_sc (k / 512)) a) * Real.exp (-gA 1 0 * ‖x - CV 5‖ ^ 2) * ev (a_kf k) x = ∑ x_1 ∈ range 4, ∑ i_1 ∈ range 4, d_wt i j * d_L (a_sc (k / 512)) i x_1 * d_L (a_sc (k / 512)) j i_1 * (Real.exp (-gA 1 0 * ‖x - CV 5‖ ^ 2) * (M (a_sc (k / 512)) i_1 * (M (a_sc (k / 512)) x_1 * ev (a_kf k) x))) -/ sum_ring
theorem dd_xi (L : LEri.Facts) (H : Dict.Facts) {q : ℕ} (hq : q < p_r) :
    dd (b_n + q) = ∑ i ∈ range 4, ∑ j ∈ range 4, ∑ p ∈ range p_r, d_A i j p q • fM i j (φ p) := by
  obtain ⟨a, b⟩ := H.2.2.2.2.1.1 q hq
  --> a : d_op (b_n + q) = 6;  b : d_base (b_n + q) = q
  have hn : d_n (b_n + q) = d_nE := if_pos a
  trans ∑ k ∈ range p_N, ∑ a ∈ range 4, ∑ b ∈ range 4, d_xc q k a b • atom (d_xk k a b)
  --> ⊢ dd (b_n + q) = ∑ k ∈ range p_N, ∑ a ∈ range 4, ∑ b ∈ range 4, d_xc q k a b • atom (d_xk k a b)
  · rw [dd, pull1 (G := fun s => ∑ k ∈ range p_N, ∑ a ∈ range 4, ∑ b ∈ range 4, (if a_idx (d_xk k a b) = s then d_xc q k a b else 0) • atom (a_key s))
      fun s hs => by simp only [d_c, d_i, mem_range.1 hs, a, b, if_true, sum_smul]]
    --> ⊢ ∑ i ∈ range (d_n (b_n + q)), ∑ k ∈ range p_N, ∑ a ∈ range 4, ∑ b ∈ range 4, (if a_idx (d_xk k a b) = i then d_xc q k a b else 0) • atom (a_key i) = …
    refine (pull4 fun _ _ => rfl).trans (pull1 fun k hk => pull1 fun a ha => pull1 fun b hb => ?_)
    --> k : ℕ;  hk : k ∈ range p_N;  a : ℕ;  ha : a ∈ range 4;  b : ℕ;  hb : b ∈ range 4
    --> ⊢ ∑ i ∈ range (d_n (b_n + q)), … = d_xc q k a b • atom (d_xk k a b)
    have := H.2.1 k (mem_range.1 hk) a (mem_range.1 ha) b (mem_range.1 hb)
    --> this : a_idx (d_xk k a b) < d_nE ∧ a_key (a_idx (d_xk k a b)) = d_xk k a b
    simp [hn, this]
  --> ⊢ ∑ k ∈ range p_N, ∑ a ∈ range 4, ∑ b ∈ range 4, d_xc q k a b • atom (d_xk k a b) = …
  trans ∑ i ∈ range 4, ∑ j ∈ range 4, ∑ p ∈ range p_r, d_A i j p q • ∑ k ∈ range p_N, p_C p k • ∑ a ∈ range 4, ∑ b ∈ range 4,
    (d_wt i j * d_L (a_sc (d_vk k 0 / 512)) i a * d_L (a_sc (d_vk k 0 / 512)) j b) • atom (d_xk k a b)
  --> ⊢ … = ∑ i ∈ range 4, ∑ j ∈ range 4, ∑ p ∈ range p_r, d_A i j p q • ∑ k ∈ range p_N, p_C p k • ∑ a ∈ range 4, ∑ b ∈ range 4, (d_wt i j * d_L (a_sc (d_vk k 0 / 512)) i a * d_L (a_sc (d_vk k 0 / 512)) j b) • atom (d_xk k a b)
  · simp only [d_xc, d_AC]; /-> ⊢ ∑ k ∈ range p_N, ∑ a ∈ range 4, ∑ b ∈ range 4, (∑ i ∈ range 4, ∑ j ∈ range 4, (∑ p ∈ range p_r, d_A i j p q * p_C p k) * …) • atom (d_xk k a b) = ∑ i ∈ range 4, ∑ j ∈ range 4, ∑ p ∈ range p_r, d_A i j p q • ∑ k ∈ range p_N, p_C p k • ∑ a ∈ range 4, ∑ b ∈ range 4, (d_wt i j * d_L (a_sc (d_vk k 0 / 512)) i a * d_L (a_sc (d_vk k 0 / 512)) j b) • atom (d_xk k a b) -/ sum_ring
  --> ⊢ ∑ i ∈ range 4, ∑ j ∈ range 4, ∑ p ∈ range p_r, d_A i j p q • ∑ k ∈ range p_N, p_C p k • ∑ a ∈ range 4, ∑ b ∈ range 4, (d_wt i j * d_L (a_sc (d_vk k 0 / 512)) i a * d_L (a_sc (d_vk k 0 / 512)) j b) • atom (d_xk k a b) = …
  refine pull1 fun i hi => pull1 fun j hj => pull1 fun p hp => congrArg _ ?_
  --> i : ℕ;  hi : i ∈ range 4;  j : ℕ;  hj : j ∈ range 4;  p : ℕ;  hp : p ∈ range p_r
  --> ⊢ … = (fM i j) (φ p)
  rw [φ_dense L le_rfl (fun _ _ => rfl) (mem_range.1 hp), map_sum]
  --> ⊢ … = ∑ x ∈ range p_N, (fM i j) (p_C p x • b_b x)
  refine pull1 fun k hk => ?_
  --> k : ℕ;  hk : k ∈ range p_N  ⊢ … = (fM i j) (p_C p k • b_b k)
  have hk := (mem_range.1 hk).trans_le (sizes L).1
  --> hk : k < b_n
  obtain ⟨-, b, c, -⟩ := H.2.2.2.1 k hk
  --> b : d_base k = k;  c : d_vn k = 1
  have := H.2.2.1 k (by have := n_le_m; unfold d_N; omega) 0 (by rw [b, c]; /-> ⊢ 0 < 1 -/ omega)
  --> this : deg (d_vk (d_base k) 0) < 6
  rw [b] at this
  --> this : deg (d_vk k 0) < 6
  rw [map_smul, ← kf_b H hk, fM_kf this (mem_range.1 hi) (mem_range.1 hj)]; /-> ⊢ … = p_C p k • ∑ a ∈ range 4, ∑ b ∈ range 4, (d_wt i j * d_L (a_sc (d_vk k 0 / 512)) i a * d_L (a_sc (d_vk k 0 / 512)) j b) • atom ((d_vk k 0 + stride a + stride b) * 8 + 6) -/ rfl

theorem bS_eq (k l : ℕ) : b_S k l = ip (b_b k) (b_b l) := by
  have e (k : ℕ) : ev (b_b k) = gto (b_sa (b_key k / 512)) (CV (b_sc (b_key k / 512))) fun x => b_dig k x := by
    simp only [b_b, b_kf, ev_mk]; congr 1; ext i; /-> i : Fin (Nat.succ 2)  ⊢ ![b_key k / 64 % 8, b_key k / 8 % 8, b_key k % 8] i = b_dig k ↑i -/ fin_cases i <;> rfl
  rw [ip_eq, e, e, gto_overlap (add_pos (b_sa_pos _) (b_sa_pos _)), b_S, prod_range]; /-> ⊢ ∏ i, qm_overlap (b_sa (b_key k / 512)) (cX (b_sc (b_key k / 512)) ↑i) (b_dig k ↑i) (b_sa (b_key l / 512)) (cX (b_sc (b_key l / 512)) ↑i) (b_dig l ↑i) = ∏ k_1, qm_overlap (b_sa (b_key k / 512)) ((CV (b_sc (b_key k / 512))).ofLp k_1) (b_dig k ↑k_1) (b_sa (b_key l / 512)) ((CV (b_sc (b_key l / 512))).ofLp k_1) (b_dig l ↑k_1) -/ rfl
theorem d_all_eq (E : ℝ) : d_all E = d_total E := by
  unfold d_all
  extract_lets -merge -underBinder zfR0 zfR za_PR za_PT za_P za_NR za_NT za_N za_fast za_FR za_FT za_F za_JR za_JT za_J za_WR za_WT za_W za_ord za_dir za_fold za_gram zd_St zd_G1 zd_G zd_neg zd_N0 zd_NL zd_NX zd_GU zd_CU zd_De zd_B zd_total
  --> zfR0 : ℕ → ℕ → ℝ;  zfR : ℕ → ℕ → ℕ → ℝ;  za_PR : ℕ → ℕ → ℝ;  za_PT : ℕ → ℝ;  za_P za_NR : ℕ → ℕ → ℝ
  --> za_NT : ℕ → ℝ;  za_N : ℕ → ℕ → ℝ;  za_fast : ℕ → ℕ → ℕ → ℝ;  za_FR : ℕ → ℕ → ℝ;  za_FT : ℕ → ℝ
  --> za_F za_JR : ℕ → ℕ → ℝ;  za_JT : ℕ → ℝ;  za_J za_WR : ℕ → ℕ → ℝ;  za_WT : ℕ → ℝ;  za_W : ℕ → ℕ → ℝ
  --> za_ord : ℕ → ℕ → ℕ → ℝ;  za_dir za_fold za_gram zd_St zd_G1 zd_G : ℕ → ℕ → ℝ;  zd_neg : ℕ → ℕ → ℕ → ℝ
  --> zd_N0 zd_NL zd_NX zd_GU zd_CU zd_De zd_B : ℕ → ℕ → ℝ;  zd_total : ℝ → ℝ  ⊢ zd_total E = d_total E
  have e : zfR0 = fR0 := rfl
  clear_value zfR0; subst e
  have e : zfR = fR := rfl
  clear_value zfR; subst e
  have e : za_PR = a_PR := rfl
  clear_value za_PR; subst e
  have e : za_PT = a_PT := rfl
  clear_value za_PT; subst e
  have e : za_P = a_P := rfl
  clear_value za_P; subst e
  have e : za_NR = a_NR := rfl
  clear_value za_NR; subst e
  have e : za_NT = a_NT := rfl
  clear_value za_NT; subst e
  have e : za_N = a_N := rfl
  clear_value za_N; subst e
  have e : za_fast = a_fast := rfl
  clear_value za_fast; subst e
  have e : za_FR = a_FR := rfl
  clear_value za_FR; subst e
  have e : za_FT = a_FT := rfl
  clear_value za_FT; subst e
  have e : za_F = a_F := rfl
  clear_value za_F; subst e
  have e : za_JR = a_JR := rfl
  clear_value za_JR; subst e
  have e : za_JT = a_JT := rfl
  clear_value za_JT; subst e
  have e : za_J = a_J := rfl
  clear_value za_J; subst e
  have e : za_WR = a_WR := rfl
  clear_value za_WR; subst e
  have e : za_WT = a_WT := rfl
  clear_value za_WT; subst e
  have e : za_W = a_W := rfl
  clear_value za_W; subst e
  have e : za_ord = a_ord := rfl
  clear_value za_ord; subst e
  have e : za_dir = a_dir := rfl
  clear_value za_dir; subst e
  have e : za_fold = a_fold := rfl
  clear_value za_fold; subst e
  have e : za_gram = a_gram := rfl
  clear_value za_gram; subst e
  have e : zd_St = d_St := rfl
  clear_value zd_St; subst e
  have e : zd_G1 = d_G1 := rfl
  clear_value zd_G1; subst e
  have e : zd_G = d_G := rfl
  clear_value zd_G; subst e
  have e : zd_neg = d_neg := rfl
  clear_value zd_neg; subst e
  have e : zd_N0 = d_N0 := rfl
  clear_value zd_N0; subst e
  have e : zd_NL = d_NL := rfl
  clear_value zd_NL; subst e
  have e : zd_NX = d_NX := rfl
  clear_value zd_NX; subst e
  have e : zd_GU = d_GU := rfl
  clear_value zd_GU; subst e
  have e : zd_CU = d_CU := rfl
  clear_value zd_CU; subst e
  have e : zd_De = d_De := rfl
  clear_value zd_De; subst e
  have e : zd_B = d_B := rfl
  clear_value zd_B; subst e
  have e : zd_total = d_total := rfl
  clear_value zd_total; subst e
  --> ⊢ d_total E = d_total E
  rfl
theorem frob {n : ℕ} (B : ℕ → ℕ → ℝ) (w : ℕ → ℝ) (hw : ∀ i, 0 < w i)
    (h : ∑ i ∈ range n, ∑ j ∈ range n, ((B i j + B j i) / 2 * w i * w j - if i = j then 1 else 0) ^ 2 ≤ 1) : psd n B := fun x => by
  have a := (quad_sq_le (n := n) (A := fun i j => (B i j + B j i) / 2 * w i * w j - if i = j then 1 else 0) fun i => x i / w i).trans
    (mul_le_of_le_one_left (sq_nonneg _) h)
  --> a : (quad n (fun i j => (B i j + B j i) / 2 * w i * w j - if i = j then 1 else 0) fun i => x i / w i) ^ 2 ≤ (∑ i ∈ range n, (x i / w i) ^ 2) ^ 2
  have b := (abs_le_of_sq_le_sq' a (by positivity)).1
  --> b : -∑ i ∈ range n, (x i / w i) ^ 2 ≤ quad n (fun i j => (B i j + B j i) / 2 * w i * w j - if i = j then 1 else 0) fun i => x i / w i
  have c : quad n (fun i j => (B i j + B j i) / 2 * w i * w j) (fun i => x i / w i) = quad n (fun i j => 1 / 2 * (B i j + B j i)) x :=
    pull1 fun i _ => pull1 fun j _ => by have := hw i; have := hw j; /-> i : ℕ;  x✝¹ : i ∈ range n;  j : ℕ;  x✝ : j ∈ range n;  this✝ : 0 < w i;  this : 0 < w j  ⊢ (fun i => x i / w i) i * (fun i j => (B i j + B j i) / 2 * w i * w j) i j * (fun i => x i / w i) j = x i * (fun i j => 1 / 2 * (B i j + B j i)) i j * x j -/ field_simp
  rw [quad_sub, quad_diagonal, c, quad_mul, quad_add, quad_transpose (A := B)] at b
  --> b : -∑ i ∈ range n, (x i / w i) ^ 2 ≤ 1 / 2 * (quad n B x + quad n B x) - ∑ i ∈ range n, 1 * (x i / w i) ^ 2
  simp only [one_mul] at b
  --> b : -∑ i ∈ range n, (x i / w i) ^ 2 ≤ 1 / 2 * (quad n B x + quad n B x) - ∑ i ∈ range n, (x i / w i) ^ 2
  change 0 ≤ quad n B x; linarith
theorem d_psd (H : Dict.Facts) : psd d_m d_B ∧ ∀ c < 4, psd s_count (d_neg c) := by
  have h := fact% H d_all
  --> h : d_all 0 ≤ 1
  rw [d_all_eq, d_total, zero_add] at h
  --> h : ∑ i ∈ range d_m, ∑ j ∈ range d_m, ((d_B i j + d_B j i) / 2 * posi (d_fw i) * posi (d_fw j) - if i = j then 1 else 0) ^ 2 + ∑ c ∈ range 4, ∑ i ∈ range s_count, ∑ j ∈ range s_count, ((d_neg c i j + d_neg c j i) / 2 * 10 * 10 - if i = j then 1 else 0) ^ 2 ≤ 1
  refine ⟨frob d_B (fun i => posi (d_fw i)) (fun _ => posi_pos _) (le_trans (le_add_of_nonneg_right (by positivity)) h), fun c hc =>
    frob (d_neg c) (fun _ => 10) (fun _ => by norm_num) (le_trans ?_ ((le_add_of_nonneg_left (by positivity)).trans h))⟩
  --> c : ℕ;  hc : c < 4
  --> ⊢ ∑ i ∈ range s_count, ∑ j ∈ range s_count, ((d_neg c i j + d_neg c j i) / 2 * 10 * 10 - if i = j then 1 else 0) ^ 2 ≤ ∑ c ∈ range 4, ∑ i ∈ range s_count, ∑ j ∈ range s_count, ((d_neg c i j + d_neg c j i) / 2 * 10 * 10 - if i = j then 1 else 0) ^ 2
  exact single_le_sum (f := fun c => ∑ i ∈ range s_count, ∑ j ∈ range s_count, ((d_neg c i j + d_neg c j i) / 2 * 10 * 10 - if i = j then 1 else 0) ^ 2)
    (fun _ _ => by positivity) (mem_range.2 hc)
theorem ip_self (u : V) : 0 ≤ ip u u := by rw [ip_eq]; /-> ⊢ 0 ≤ ∫ (x : Space), ev u x * ev u x -/ exact integral_nonneg fun _ => mul_self_nonneg _
theorem cZ_pos (c : ℕ) : 0 < cZ c := by unfold cZ; split_ifs <;> norm_num
theorem twin (H : Dict.Facts) {p : ℕ} (h0 : d_m0 ≤ p) (h : p < d_m + d_K) : dd (p + d_sh) = base p := by
  obtain ⟨a, b⟩ := (H.2.2.2.2.1.2.2.2 p h).resolve_left (by omega)
  --> a : d_op (p + d_sh) = 0;  b : d_base (p + d_sh) = d_base p
  rw [dd0 H (by unfold d_N; omega) a, base, b, base]
theorem crude (R : Rad.Facts) (O : One.Facts) (H : Dict.Facts) {f : V} (hf : Trial (ev f)) :
    0 ≤ Af (ev f) (ev f) + ∑ i ∈ range (4 * s_count), ip (dd (d_m0 + i)) f ^ 2 := by
  have := sum_range_div_mod 4 s_count fun c i => ip (dd (d_m0 + (c * s_count + i))) f ^ 2
  --> this : ∑ p ∈ range (4 * s_count), (ip (dd (d_m0 + (p / s_count * s_count + p % s_count)))) f ^ 2 = ∑ i ∈ range 4, ∑ j ∈ range s_count, (ip (dd (d_m0 + (i * s_count + j)))) f ^ 2
  simp only [Nat.div_add_mod'] at this
  --> this : ∑ x ∈ range (4 * s_count), (ip (dd (d_m0 + x))) f ^ 2 = …
  rw [this, Af, ← sum_add_distrib]
  --> ⊢ 0 ≤ ∑ x ∈ range 4, (Qf x (ev f) (ev f) + ∑ j ∈ range s_count, (ip (dd (d_m0 + (x * s_count + j)))) f ^ 2)
  refine sum_nonneg fun c hc => ?_
  --> c : ℕ;  hc : c ∈ range 4
  --> ⊢ 0 ≤ Qf c (ev f) (ev f) + ∑ j ∈ range s_count, (ip (dd (d_m0 + (c * s_count + j)))) f ^ 2
  have hc := mem_range.1 hc
  --> hc : c < 4
  have lt {i : ℕ} (hi : i < s_count) : d_m0 + (c * s_count + i) < d_m := by unfold d_m; /-> ⊢ d_m0 + (c * s_count + i) < d_m0 + 4 * s_count -/ interval_cases c <;> omega
  have q {i : ℕ} (hi : i < s_count) {f : V} (hf : Trial (ev f)) := ddQ R H (by have := lt hi; unfold d_N; omega) hc (H.2.2.2.2.1.2.1 c hc i hi) hf
  --> q : ∀ {i : ℕ}, i < s_count → ∀ {f : ↥V}, Trial (ev f) → (ip (dd (d_m0 + (c * s_count + i)))) f = Qf c (ev (base (d_m0 + (c * s_count + i)))) (ev f)
  have ix : IndexLE Trial (fun f => Qf c f f) s_count := (count R (CV c)).mono fun f hf =>
    ⟨hf, mul_nonneg (by have := cZ_pos c; have := R.1.1; /-> hf✝ : Trial (ev f✝);  this✝¹ : ∑ x ∈ range (4 * s_count), (ip (dd (d_m0 + x))) f✝ ^ 2 = ∑ i ∈ range 4, ∑ j ∈ range s_count, (ip (dd (d_m0 + (i * s_count + j)))) f✝ ^ 2;  f : Space → ℝ;  hf : Trial f;  this✝ : 0 < cZ c;  this : 0 < r_be  ⊢ 0 ≤ cZ c / 17 * r_be -/ positivity)⟩
  refine ((Qf_form c).finite_rank_le ix (u := fun i => ev (base (d_m0 + (c * s_count + i)))) (d := fun _ => 1)
    (fun _ _ => base_trial _) (fun _ _ => one_pos) (psd_congr ((d_psd H).2 c hc) fun i hi j hj => ?_) _ hf).trans_eq
    (congrArg _ (pull1 fun i hi => by rw [q (mem_range.1 hi) hf, div_one]))
  --> i : ℕ;  hi : i < s_count;  j : ℕ;  hj : j < s_count
  --> ⊢ d_neg c i j = -Qf c (ev (base (d_m0 + (c * s_count + i)))) (ev (base (d_m0 + (c * s_count + j)))) - if i = j then 1 else 0
  rw [d_neg, d_G_eq O, twin H (by omega) (by have := lt hj; omega), q hi (base_trial _)]
theorem resid (R : Rad.Facts) (O : One.Facts) (H : Dict.Facts) {f : V} (hf : Trial (ev f)) (x : ℕ → ℝ) :
    0 ≤ Af (ev f) (ev f) + r_de * ip f f + 2 * ∑ i ∈ range d_m, x i * ip (dd i) f + quad (d_m + d_K) d_N0 x +
      ∑ i ∈ range (4 * s_count), (ip (dd (d_m0 + i)) f - ∑ k ∈ range d_K, d_GU (d_m0 + i) k * x (d_m + k)) ^ 2 := by
  have hd : 0 < r_de := posi_pos _
  let u := ∑ k ∈ range d_K, x (d_m + k) • base (d_m + k)
  let g := ∑ p ∈ range (d_m + d_K), x p • dd p
  have hu : Trial (ev u) := trial_lin _ _ fun _ => base_trial _
  have gu (p : ℕ) : ip (dd p) u = ∑ k ∈ range d_K, d_GU p k * x (d_m + k) := by
    simp only [u]; lin
    --> ⊢ ∑ x_1 ∈ range d_K, x (d_m + x_1) * (ip (dd p)) (base (d_m + x_1)) = ∑ k ∈ range d_K, d_GU p k * x (d_m + k)
    exact pull1 fun k hk => by rw [d_GU, d_G_eq O, twin H (by unfold d_m; omega) (by simpa using hk), mul_comm]
  have au {f : V} (hf : Trial (ev f)) : Af (ev u) (ev f) = ∑ k ∈ range d_K, x (d_m + k) * ip (dd (d_m + k)) f := by
    rw [form_lin Af_form _ _ (fun _ => base_trial _) hf]
    --> ⊢ ∑ i ∈ range d_K, x (d_m + i) * Af (ev (base (d_m + i))) (ev f) = …
    exact pull1 fun k hk => by have hk := mem_range.1 hk; /-> k : ℕ;  hk✝ : k ∈ range d_K;  hk : k < d_K  ⊢ x (d_m + k) * Af (ev (base (d_m + k))) (ev f) = x (d_m + k) * (ip (dd (d_m + k))) f -/ rw [ddA R H (by unfold d_N; omega) (H.2.2.2.2.1.2.2.1 k hk) hf]
  have hs : Trial (ev ((-1 : ℝ) • u + f)) := isSubspace_trial.closed _ _ _ hu hf
  have ex {h} (hh : Trial h) : Af h (ev ((-1 : ℝ) • u + f)) = -1 * Af h (ev u) + Af h (ev f) := Af_form.linear h hh _ _ _ hu hf
  have a := crude R O H hs
  --> a : 0 ≤ Af (ev (-1 • u + f)) (ev (-1 • u + f)) + ∑ i ∈ range (4 * s_count), (ip (dd (d_m0 + i))) (-1 • u + f) ^ 2
  rw [ex hs, Af_form.symm _ _ hs hu, Af_form.symm _ _ hs hf, ex hu, ex hf, Af_form.symm _ _ hf hu, au hf] at a
  --> a : 0 ≤ -1 * (-1 * Af (ev u) (ev u) + ∑ k ∈ range d_K, x (d_m + k) * (ip (dd (d_m + k))) f) + (-1 * ∑ k ∈ range d_K, x (d_m + k) * (ip (dd (d_m + k))) f + Af (ev f) (ev f)) + …
  simp only [map_add, map_smul, smul_eq_mul, neg_one_mul, neg_add_eq_sub, gu] at a
  --> a : 0 ≤ Af (ev f) (ev f) - … - (… - Af (ev u) (ev u)) + ∑ x_1 ∈ range (4 * s_count), ((ip (dd (d_m0 + x_1))) f - ∑ k ∈ range d_K, d_GU (d_m0 + x_1) k * x (d_m + k)) ^ 2
  have b : 0 ≤ r_de * ip f f + 2 * ip g f + ip g g / r_de := by
    refine (div_nonneg (ip_self (r_de • f + g)) hd.le).trans_eq ?_
    --> ⊢ (ip (r_de • f + g)) (r_de • f + g) / r_de = r_de * (ip f) f + 2 * (ip g) f + (ip g) g / r_de
    simp only [map_add, map_smul, LinearMap.add_apply, LinearMap.smul_apply, smul_eq_mul, ip_comm f g]; field_simp; /-> ⊢ r_de * (r_de * (ip f) f + (ip g) f) + (r_de * (ip g) f + (ip g) g) = r_de * (r_de * (ip f) f + (ip g) f * 2) + (ip g) g -/ ring
  have c : ip g f = ∑ p ∈ range (d_m + d_K), x p * ip (dd p) f := by simp only [g]; /-> ⊢ (ip (∑ p ∈ range (d_m + d_K), x p • dd p)) f = ∑ p ∈ range (d_m + d_K), x p * (ip (dd p)) f -/ lin
  have d : quad (d_m + d_K) d_N0 x = ip g g / r_de + Af (ev u) (ev u) := by
    unfold d_N0; rw [quad_add]; congr 1
    --> ⊢ quad (d_m + d_K) (fun p q => d_G p q / r_de) x = (ip g) g / r_de
    · simp only [quad, d_G_eq O, g]; lin; /-> ⊢ ∑ x_1 ∈ range (d_m + d_K), ∑ x_2 ∈ range (d_m + d_K), x x_1 * ((ip (dd x_1)) (dd x_2) / r_de) * x x_2 = (∑ x_1 ∈ range (d_m + d_K), x x_1 * ∑ x_2 ∈ range (d_m + d_K), x x_2 * (ip (dd x_2)) (dd x_1)) / r_de -/ sum_ring
    --> ⊢ quad (d_m + d_K) (fun p q => if d_m ≤ p ∧ d_m ≤ q then d_G p (q + d_sh) else 0) x = Af (ev u) (ev u)
    · rw [au hu, quad, sum_range_add, sum_eq_zero (s := range d_m) fun i hi => by simp [(mem_range.1 hi).not_ge], zero_add]
      --> ⊢ ∑ x_1 ∈ range d_K, ∑ j ∈ range (d_m + d_K), (x (d_m + x_1) * if d_m ≤ d_m + x_1 ∧ d_m ≤ j then d_G (d_m + x_1) (j + d_sh) else 0) * x j = ∑ k ∈ range d_K, x (d_m + k) * (ip (dd (d_m + k))) u
      refine pull1 fun k _ => ?_
      --> k : ℕ;  x✝ : k ∈ range d_K
      --> ⊢ ∑ j ∈ range (d_m + d_K), (x (d_m + k) * if d_m ≤ d_m + k ∧ d_m ≤ j then d_G (d_m + k) (j + d_sh) else 0) * x j = x (d_m + k) * (ip (dd (d_m + k))) u
      rw [sum_range_add, sum_eq_zero (s := range d_m) fun i hi => by simp [(mem_range.1 hi).not_ge], zero_add]
      --> ⊢ ∑ x_1 ∈ range d_K, (x (d_m + k) * if d_m ≤ d_m + k ∧ d_m ≤ d_m + x_1 then d_G (d_m + k) (d_m + x_1 + d_sh) else 0) * x (d_m + x_1) = x (d_m + k) * (ip (dd (d_m + k))) u
      simp only [gu, d_GU, Nat.le_add_right, and_self, if_true]; /-> ⊢ ∑ x_1 ∈ range d_K, x (d_m + k) * d_G (d_m + k) (d_m + x_1 + d_sh) * x (d_m + x_1) = x (d_m + k) * ∑ k_1 ∈ range d_K, d_G (d_m + k) (d_m + k_1 + d_sh) * x (d_m + k_1) -/ sum_ring
  rw [sum_range_add] at c
  --> c : (ip g) f = ∑ x_1 ∈ range d_m, x x_1 * (ip (dd x_1)) f + ∑ x_1 ∈ range d_K, x (d_m + x_1) * (ip (dd (d_m + x_1))) f
  linarith
theorem quad_lower (O : One.Facts) (n : ℕ) (x : ℕ → ℝ) : quad n d_N0 x = ∑ p ∈ range n, x p * ∑ q ∈ range (p + 1), d_NL p q * x q := by
  induction n with
  --> ⊢ quad 0 d_N0 x = ∑ p ∈ range 0, x p * ∑ q ∈ range (p + 1), d_NL p q * x q
  | zero => simp [quad]
  | succ n ih =>
    --> ih : quad n d_N0 x = ∑ p ∈ range n, x p * ∑ q ∈ range (p + 1), d_NL p q * x q
    --> ⊢ quad (n + 1) d_N0 x = ∑ p ∈ range (n + 1), x p * ∑ q ∈ range (p + 1), d_NL p q * x q
    rw [sum_range_succ, ← ih]
    --> ⊢ quad (n + 1) d_N0 x = quad n d_N0 x + x n * ∑ q ∈ range (n + 1), d_NL n q * x q
    have : x n * ∑ q ∈ range n, d_NL n q * x q = ∑ q ∈ range n, (x n * d_N0 n q * x q + x q * d_N0 q n * x n) := by
      rw [mul_sum]; exact pull1 fun q hq => by 
        --> q : ℕ;  hq : q ∈ range n  ⊢ x n * (d_NL n q * x q) = x n * d_N0 n q * x q + x q * d_N0 q n * x n
        rw [d_NL, if_pos (mem_range.1 hq), d_N0, d_N0, show d_G q n = d_G n q by rw [d_G_eq O, d_G_eq O, ip_comm]]
        --> ⊢ x n * ((2 * d_G n q / r_de + if d_m ≤ n ∧ d_m ≤ q then d_G n (q + d_sh) + d_G q (n + d_sh) else 0) * x q) = x n * (d_G n q / r_de + if d_m ≤ n ∧ d_m ≤ q then d_G n (q + d_sh) else 0) * x q + x q * (d_G n q / r_de + if d_m ≤ q ∧ d_m ≤ n then d_G q (n + d_sh) else 0) * x n
        simp only [and_comm (a := d_m ≤ q)]; /-> ⊢ … = … + x q * (d_G n q / r_de + if d_m ≤ n ∧ d_m ≤ q then d_G q (n + d_sh) else 0) * x n -/ split_ifs <;> ring
    simp only [quad, sum_range_succ, sum_add_distrib, mul_add, this]; simp [d_NL]; /-> ⊢ ∑ x_1 ∈ range n, ∑ j ∈ range n, x x_1 * d_N0 x_1 j * x j + ∑ j ∈ range n, x n * d_N0 n j * x j + (∑ x_1 ∈ range n, x x_1 * d_N0 x_1 n * x n + x n * d_N0 n n * x n) = ∑ x_1 ∈ range n, ∑ j ∈ range n, x x_1 * d_N0 x_1 j * x j + (∑ j ∈ range n, x n * d_N0 n j * x j + ∑ x_1 ∈ range n, x x_1 * d_N0 x_1 n * x n + x n * (d_N0 n n * x n)) -/ ring
theorem one_low (R : Rad.Facts) (O : One.Facts) (H : Dict.Facts) {f : V} (hf : Trial (ev f)) :
    quad d_m d_H (fun i => ip (dd i) f) ≤ Af (ev f) (ev f) + r_de * ip f f := by
  obtain ⟨w, hw⟩ : ∃ w : ℕ → ℝ, ∀ j, ∑ i ∈ range d_m, d_J i j * ip (dd i) f = w j := ⟨_, fun _ => rfl⟩
  have a := resid R O H hf fun p => ∑ j ∈ range d_m, w j * d_X j p
  --> a : 0 ≤ (Af (ev f) (ev f) + r_de * (ip f) f + 2 * ∑ i ∈ range d_m, (∑ j ∈ range d_m, w j * d_X j i) * (ip (dd i)) f + quad (d_m + d_K) d_N0 fun p => ∑ j ∈ range d_m, w j * d_X j p) + ∑ i ∈ range (4 * s_count), ((ip (dd (d_m0 + i))) f - ∑ k ∈ range d_K, d_GU (d_m0 + i) k * ∑ j ∈ range d_m, w j * d_X j (d_m + k)) ^ 2
  have b := (d_psd H).1; unfold d_B at b; replace b := quad_le b w
  --> b : quad d_m (fun i j => ∑ p ∈ range (d_m + d_K), d_X i p * d_NX j p + ∑ k ∈ range (4 * s_count), d_CU i (d_m0 + k) * d_CU j (d_m0 + k) + ∑ k ∈ range (4 * s_count), d_De i k * d_De j k) w ≤ quad d_m (fun i j => if i = j then 1 else 0) w
  have c : quad (d_m + d_K) d_N0 (fun p => ∑ j ∈ range d_m, w j * d_X j p) =
      quad d_m (fun i j => ∑ p ∈ range (d_m + d_K), d_X i p * d_NX j p) w := by
    rw [quad_lower O, quad_sum]; refine pull1 fun p _ => ?_
    --> p : ℕ;  x✝ : p ∈ range (d_m + d_K)
    --> ⊢ (∑ j ∈ range d_m, w j * d_X j p) * ∑ q ∈ range (p + 1), d_NL p q * ∑ j ∈ range d_m, w j * d_X j q = quad d_m (fun i j => d_X i p * d_NX j p) w
    simp only [quad, d_NX]; /-> ⊢ … = ∑ i ∈ range d_m, ∑ j ∈ range d_m, w i * (d_X i p * ∑ q ∈ range (p + 1), d_NL p q * d_X j q) * w j -/ sum_ring
  have d (i : ℕ) : ∑ k ∈ range d_K, d_GU (d_m0 + i) k * ∑ j ∈ range d_m, w j * d_X j (d_m + k) = ∑ j ∈ range d_m, d_CU j (d_m0 + i) * w j := by
    simp only [d_CU, show ¬ d_m0 + i < d_m0 by omega, if_false]; /-> ⊢ … = ∑ x ∈ range d_m, (∑ k ∈ range d_K, d_GU (d_m0 + i) k * d_X x (d_m + k)) * w x -/ sum_ring
  have sp (F : ℕ → ℝ) (h : ∀ i < d_m0, F i = 0) : ∑ i ∈ range d_m, F i = ∑ i ∈ range (4 * s_count), F (d_m0 + i) := by
    rw [d_m, sum_range_add, sum_eq_zero fun i hi => h i (mem_range.1 hi), zero_add]
  have e : ∑ j ∈ range d_m, w j * w j = ∑ i ∈ range d_m, ip (dd i) f * ∑ j ∈ range d_m, (if i < d_m0 then 0 else d_CUd j (i - d_m0)) * w j -
      ∑ i ∈ range d_m, (∑ j ∈ range d_m, w j * d_X j i) * ip (dd i) f := by
    conv_lhs => enter [2, j, 2]; rw [← hw]
    --> ⊢ ∑ j ∈ range d_m, w j * ∑ i ∈ range d_m, d_J i j * (ip (dd i)) f = …
    simp only [d_J, sub_mul, sum_sub_distrib, mul_sub]; /-> ⊢ ∑ x ∈ range d_m, w x * ∑ x_1 ∈ range d_m, (if x_1 < d_m0 then 0 else d_CUd x (x_1 - d_m0)) * (ip (dd x_1)) f - ∑ x ∈ range d_m, w x * ∑ x_1 ∈ range d_m, d_X x x_1 * (ip (dd x_1)) f = … -/ congr 1 <;> sum_ring
  rw [sp (fun i => ip (dd i) f * _) fun i hi => by simp [hi]] at e
  --> e : ∑ j ∈ range d_m, w j * w j = ∑ i ∈ range (4 * s_count), (ip (dd (d_m0 + i))) f * ∑ j ∈ range d_m, (if d_m0 + i < d_m0 then 0 else d_CUd j (d_m0 + i - d_m0)) * w j - …
  simp only [show ∀ i, ¬ d_m0 + i < d_m0 by omega, if_false, Nat.add_sub_cancel_left] at e
  --> e : ∑ j ∈ range d_m, w j * w j = ∑ x ∈ range (4 * s_count), (ip (dd (d_m0 + x))) f * ∑ x_1 ∈ range d_m, d_CUd x_1 x * w x_1 - …
  have g : ∑ i ∈ range (4 * s_count), 2 * (ip (dd (d_m0 + i)) f * ∑ j ∈ range d_m, d_CUd j i * w j) ≤ ∑ i ∈ range (4 * s_count),
      (2 * (ip (dd (d_m0 + i)) f * ∑ j ∈ range d_m, d_CU j (d_m0 + i) * w j) + 0.000001 * (ip (dd (d_m0 + i)) f * ip (dd (d_m0 + i)) f) +
      (∑ j ∈ range d_m, d_De j i * w j) * ∑ j ∈ range d_m, d_De j i * w j) := sum_le_sum fun i _ => by
    --> i : ℕ;  x✝ : i ∈ range (4 * s_count)
    --> ⊢ 2 * ((ip (dd (d_m0 + i))) f * ∑ j ∈ range d_m, d_CUd j i * w j) ≤ 2 * ((ip (dd (d_m0 + i))) f * ∑ j ∈ range d_m, d_CU j (d_m0 + i) * w j) + 1e-6 * ((ip (dd (d_m0 + i))) f * (ip (dd (d_m0 + i))) f) + (∑ j ∈ range d_m, d_De j i * w j) * ∑ j ∈ range d_m, d_De j i * w j
    have : ∑ j ∈ range d_m, d_CUd j i * w j = ∑ j ∈ range d_m, d_CU j (d_m0 + i) * w j - (∑ j ∈ range d_m, d_De j i * w j) / 1000 := by
      simp only [d_De, sum_div, ← sum_sub_distrib]; /-> ⊢ ∑ j ∈ range d_m, d_CUd j i * w j = ∑ x ∈ range d_m, (d_CU x (d_m0 + i) * w x - 1000 * (d_CU x (d_m0 + i) - d_CUd x i) * w x / 1000) -/ sum_perm
    rw [this]; /-> ⊢ 2 * ((ip (dd (d_m0 + i))) f * (… - (∑ j ∈ range d_m, d_De j i * w j) / 1000)) ≤ 2 * ((ip (dd (d_m0 + i))) f * ∑ j ∈ range d_m, d_CU j (d_m0 + i) * w j) + … + … -/ linarith [sq_nonneg (ip (dd (d_m0 + i)) f / 1000 + ∑ j ∈ range d_m, d_De j i * w j)]
  simp only [sum_add_distrib, ← mul_sum] at g
  --> g : 2 * ∑ i ∈ range (4 * s_count), (ip (dd (d_m0 + i))) f * ∑ j ∈ range d_m, d_CUd j i * w j ≤ 2 * ∑ i ∈ range (4 * s_count), (ip (dd (d_m0 + i))) f * … + 1e-6 * ∑ i ∈ range (4 * s_count), (ip (dd (d_m0 + i))) f * (ip (dd (d_m0 + i))) f + ∑ x ∈ range (4 * s_count), (∑ j ∈ range d_m, d_De j x * w j) * ∑ j ∈ range d_m, d_De j x * w j
  rw [quad_add, quad_add, ← c, quad_diagonal, quad_sum, quad_sum] at b
  --> b : (quad (d_m + d_K) d_N0 fun p => ∑ j ∈ range d_m, w j * d_X j p) + ∑ a ∈ range (4 * s_count), quad d_m (fun i j => d_CU i (d_m0 + a) * d_CU j (d_m0 + a)) w + ∑ a ∈ range (4 * s_count), quad d_m (fun i j => d_De i a * d_De j a) w ≤ ∑ i ∈ range d_m, 1 * w i ^ 2
  unfold d_H; rw [quad_sub, quad_diagonal, quad_sum, sp (fun i => _ * ip (dd i) f ^ 2) fun i hi => by simp [hi]]
  --> ⊢ (∑ a ∈ range d_m, quad d_m (fun i k => d_J i a * d_J k a) fun i => (ip (dd i)) f) - ∑ i ∈ range (4 * s_count), (if d_m0 + i < d_m0 then 0 else 1.000001) * (ip (dd (d_m0 + i))) f ^ 2 ≤ Af (ev f) (ev f) + r_de * (ip f) f
  simp only [quad_outer, hw, show ∀ i, ¬ d_m0 + i < d_m0 by omega, if_false, one_mul, sq, ← mul_sum] at b ⊢
  --> b : … + ∑ x ∈ range (4 * s_count), (∑ i ∈ range d_m, d_CU i (d_m0 + x) * w i) * ∑ i ∈ range d_m, d_CU i (d_m0 + x) * w i + ∑ x ∈ range (4 * s_count), (∑ i ∈ range d_m, d_De i x * w i) * ∑ i ∈ range d_m, d_De i x * w i ≤ ∑ x ∈ range d_m, w x * w x
  --> ⊢ ∑ x ∈ range d_m, w x * w x - 1.000001 * ∑ i ∈ range (4 * s_count), (ip (dd (d_m0 + i))) f * (ip (dd (d_m0 + i))) f ≤ Af (ev f) (ev f) + r_de * (ip f) f
  simp only [d, sub_sq, sum_add_distrib, sum_sub_distrib, mul_assoc (2 : ℝ), ← mul_sum _ _ (2 : ℝ)] at a
  --> a : 0 ≤ … + (∑ x ∈ range (4 * s_count), (ip (dd (d_m0 + x))) f ^ 2 - 2 * ∑ i ∈ range (4 * s_count), (ip (dd (d_m0 + i))) f * ∑ j ∈ range d_m, d_CU j (d_m0 + i) * w j + ∑ x ∈ range (4 * s_count), (∑ j ∈ range d_m, d_CU j (d_m0 + x) * w j) ^ 2)
  simp only [sq] at a
  --> a : 0 ≤ … + (∑ x ∈ range (4 * s_count), (ip (dd (d_m0 + x))) f * (ip (dd (d_m0 + x))) f - … + ∑ x ∈ range (4 * s_count), … * ∑ j ∈ range d_m, d_CU j (d_m0 + x) * w j)
  linarith

def vOne (x : Space) : ℝ := ∑ c ∈ range 4, cZ c * (Gs 4 (x - CV c) - yuk (x - CV c))
@[fun_prop] theorem weight_vOne : Weight vOne := by unfold vOne; /-> ⊢ Weight fun x => ∑ c ∈ range 4, cZ c * (Gs 4 (x - CV c) - yuk (x - CV c)) -/ fun_prop
theorem one_body (R : Rad.Facts) (O : One.Facts) (H : Dict.Facts) {f : Space → ℝ} (hf : Test f) :
    quad d_m d_H (fun i => ∫ x, ev (dd i) x * f x) ≤ form₁ vOne f f + (17 * r_cV + r_e + r_de) * ∫ x, f x ^ 2 := by
  have a := one_low R O H (f := mkR f hf.rapid) hf.trial
  --> a : (quad d_m d_H fun i => (ip (dd i)) (mkR f ⋯)) ≤ Af (ev (mkR f ⋯)) (ev (mkR f ⋯)) + r_de * (ip (mkR f ⋯)) (mkR f ⋯)
  simp only [ip_eq, ev_mk, ← sq] at a
  --> a : (quad d_m d_H fun i => ∫ (x : Space), ev (dd i) x * f x) ≤ Af f f + r_de * ∫ (x : Space), f x ^ 2
  have hb := R.1.1
  --> hb : 0 < r_be
  have b (c : ℕ) := sing_le R hf (CV c)
  --> b : ∀ (c : ℕ), ∫ (x : Space), sing (x - CV c) * f x ^ 2 ≤ r_bw * ∫ (x : Space), gradSq f x
  have q (c : ℕ) : Qf c f f = cZ c / 17 * (r_be * ((∫ x, gradSq f x) / 2) + (17 * (∫ x, Gs 0 (x - CV c) * f x ^ 2) + r_e * ∫ x, f x ^ 2)) := by
    rw [Qf, form₁_self (slow_vr _).weight hf.trial, mul_assoc, mul_add]; congr 2
    --> ⊢ r_be * ∫ (x : Space), vr ‖x - CV c‖ * f x ^ 2 = … + r_e * ∫ (x : Space), f x ^ 2
    simp only [← integral_const_mul]; rw [← integral_add (by fun_prop) (by fun_prop)]
    --> ⊢ ∫ (a : Space), r_be * (vr ‖a - CV c‖ * f a ^ 2) = ∫ (a : Space), 17 * (Gs 0 (a - CV c) * f a ^ 2) + r_e * f a ^ 2
    congr 1; ext x; simp only [vr, Gs]; /-> x : Space  ⊢ r_be * ((17 * Gr 0 ‖x - CV c‖ + r_e) / r_be * f x ^ 2) = 17 * (Gr 0 ‖x - CV c‖ * f x ^ 2) + r_e * f x ^ 2 -/ field_simp
  rw [form₁_self weight_vOne hf.trial]
  --> ⊢ … ≤ ((∫ (x : Space), gradSq f x) / 2 + ∫ (x : Space), vOne x * f x ^ 2) + …
  simp only [vOne, sum_mul, mul_assoc, sub_mul]
  --> ⊢ … ≤ ((∫ (x : Space), gradSq f x) / 2 + ∫ (x : Space), ∑ x_1 ∈ range 4, cZ x_1 * (Gs 4 (x - CV x_1) * f x ^ 2 - yuk (x - CV x_1) * f x ^ 2)) + …
  simp only [sing, sub_mul, add_mul] at b
  --> b : ∀ (c : ℕ), ∫ (x : Space), yuk (x - CV c) * f x ^ 2 - Gs 4 (x - CV c) * f x ^ 2 + Gs 0 (x - CV c) * f x ^ 2 - r_cV * f x ^ 2 ≤ r_bw * ∫ (x : Space), gradSq f x
  simp (disch := fun_prop) only [integral_finsetSum, integral_sub, integral_add, integral_const_mul] at b ⊢
  --> b : ∀ (c : ℕ), (((∫ (a : Space), yuk (a - CV c) * f a ^ 2) - ∫ (a : Space), Gs 4 (a - CV c) * f a ^ 2) + ∫ (a : Space), Gs 0 (a - CV c) * f a ^ 2) - r_cV * ∫ (a : Space), f a ^ 2 ≤ r_bw * ∫ (x : Space), gradSq f x
  --> ⊢ … ≤ (∫ (x : Space), gradSq f x) / 2 + ∑ x ∈ range 4, cZ x * ((∫ (a : Space), Gs 4 (a - CV x) * f a ^ 2) - ∫ (a : Space), yuk (a - CV x) * f a ^ 2) + …
  simp only [Af, q, sum_range_succ, sum_range_zero, cZ, Nat.reduceEqDiff, if_true, if_false, r_be] at a ⊢
  --> ⊢ … ≤ (∫ (x : Space), gradSq f x) / 2 + (0 + 7 * ((∫ (a : Space), Gs 4 (a - CV 0) * f a ^ 2) - ∫ (a : Space), yuk (a - CV 0) * f a ^ 2) + 4 * ((∫ (a : Space), Gs 4 (a - CV 1) * f a ^ 2) - ∫ (a : Space), yuk (a - CV 1) * f a ^ 2) + 3 * ((∫ (a : Space), Gs 4 (a - CV 2) * f a ^ 2) - ∫ (a : Space), yuk (a - CV 2) * f a ^ 2) + 3 * ((∫ (a : Space), Gs 4 (a - CV 3) * f a ^ 2) - ∫ (a : Space), yuk (a - CV 3) * f a ^ 2)) + …
  linarith [b 0, b 1, b 2, b 3]
end S
end
end

-- Module Car
section
noncomputable section
namespace S
open QM Finset Numerics
def linOf (F : (Space → ℝ) → Module.End ℝ Fock) (h : ∀ (Φ : Fock) (u : Fin 2 → V) (c : Fin 2 → ℝ),
    F (fun y => ∑ a, c a * ev (u a) y) Φ = ∑ a, c a • F (ev (u a)) Φ) : V →ₗ[ℝ] Module.End ℝ Fock where
  toFun u := F (ev u)
  map_add' u v := LinearMap.ext fun Φ => by have := h Φ ![u, v] ![1, 1]; simp at this; /-> this : (F fun y => ev u y + ev v y) Φ = (F (ev u)) Φ + (F (ev v)) Φ  ⊢ (F (ev (u + v))) Φ = (F (ev u) + F (ev v)) Φ -/ exact this
  map_smul' c u := LinearMap.ext fun Φ => by have := h Φ ![u, u] ![c, 0]; simp at this; /-> this : (F fun y => c * ev u y) Φ = c • (F (ev u)) Φ  ⊢ (F (ev (c • u))) Φ = ((RingHom.id ℝ) c • F (ev u)) Φ -/ exact this
def an (σ : ℕ) := linOf (Fock.destroy σ) fun Φ u c => Fock.destroy_sum σ Φ (fun a _ => rapid_ev (u a)) c
def cr (σ : ℕ) := linOf (Fock.create σ) fun Φ u c => Fock.create_sum σ Φ (fun a _ => rapid_ev (u a)) c
def dt : Fock →ₗ[ℝ] Fock →ₗ[ℝ] ℝ := innerₗ Fock
theorem dt_comm (x y : Fock) : dt x y = dt y x := real_inner_comm y x
theorem dt_self (x : Fock) : 0 ≤ dt x x := real_inner_self_nonneg (x := x)
theorem dt_psd {n : ℕ} {M : ℕ → ℕ → ℝ} (h : psd n M) (u : ℕ → Fock) : 0 ≤ ∑ i ∈ range n, ∑ j ∈ range n, M i j * dt (u i) (u j) :=
  Fock.sum_inner_nonneg h u
theorem adj (σ : ℕ) (u : V) (x y : Fock) : dt (cr σ u x) y = dt x (an σ u y) := Fock.inner_create ..
theorem adj' (σ : ℕ) (u : V) (x y : Fock) : dt x (cr σ u y) = dt (an σ u x) y := by rw [dt_comm, adj, dt_comm]
theorem anan (σ τ : ℕ) (u v : V) (x : Fock) : an σ u (an τ v x) = -an τ v (an σ u x) := Fock.destroy_destroy ..
def sp (σ τ : ℕ) (u v : V) : ℝ := if σ = τ then ip u v else 0
theorem sp_comm (σ τ : ℕ) (u v : V) : sp σ τ u v = sp τ σ v u := by simp only [sp, eq_comm (a := σ), ip_comm u]
theorem ancr (σ τ : ℕ) (u v : V) (x : Fock) : an σ u (cr τ v x) = sp σ τ u v • x - cr τ v (an σ u x) := by
  rw [sp, ip_eq]; /-> ⊢ ((an σ) u) (((cr τ) v) x) = (if σ = τ then ∫ (x : Space), ev u x * ev v x else 0) • x - ((cr τ) v) (((an σ) u) x) -/ exact Fock.destroy_create σ τ x (rapid_ev u) (rapid_ev v)
macro "lin2" : tactic => `(tactic| simp only [map_sum, map_smul, LinearMap.sum_apply, LinearMap.smul_apply, smul_eq_mul,
  map_add, map_sub, map_neg, LinearMap.add_apply, LinearMap.sub_apply, LinearMap.neg_apply])
theorem crcr (σ τ : ℕ) (u v : V) (x y : Fock) : dt (cr σ u x) (cr τ v y) = sp σ τ u v * dt x y - dt (an τ v x) (an σ u y) := by
  rw [adj, ancr, map_sub, map_smul, adj']; /-> ⊢ sp σ τ u v • (dt x) y - (dt (((an τ) v) x)) (((an σ) u) y) = … -/ rfl
theorem cr_le (σ : ℕ) (u : V) (x : Fock) : dt (cr σ u x) (cr σ u x) ≤ ip u u * dt x x := by
  rw [crcr, sp, if_pos rfl]; /-> ⊢ (ip u) u * (dt x) x - (dt (((an σ) u) x)) (((an σ) u) x) ≤ (ip u) u * (dt x) x -/ linarith [dt_self (an σ u x)]
theorem an_le (σ : ℕ) (u : V) (x : Fock) : dt (an σ u x) (an σ u x) ≤ ip u u * dt x x := by
  have := dt_self (cr σ u x); rw [crcr, sp, if_pos rfl] at this; /-> this : 0 ≤ (ip u) u * (dt x) x - (dt (((an σ) u) x)) (((an σ) u) x) -/ linarith
variable (Ψ : Fock)
def ga : V →ₗ[ℝ] V →ₗ[ℝ] ℝ := ∑ σ ∈ range 2, dt.compl₁₂ ((an σ).flip Ψ) ((an σ).flip Ψ)
theorem ga_eq (u v : V) : ga Ψ u v = ∑ σ ∈ range 2, dt (an σ u Ψ) (an σ v Ψ) := by unfold ga; lin; /-> ⊢ ∑ d ∈ range 2, ((dt.compl₁₂ ((an d).flip Ψ) ((an d).flip Ψ)) u) v = … -/ rfl
def DD (p q : V) : V →ₗ[ℝ] V →ₗ[ℝ] ℝ := ∑ σ ∈ range 2, ∑ τ ∈ range 2,
  ((an τ).flip ∘ₗ (an σ).flip Ψ).compr₂ (dt (an τ q (an σ p Ψ)))
theorem DD_eq (p q r s : V) : DD Ψ p q r s = ∑ σ ∈ range 2, ∑ τ ∈ range 2, dt (an τ q (an σ p Ψ)) (an τ s (an σ r Ψ)) := by
  unfold DD; lin; /-> ⊢ ∑ x ∈ range 2, ∑ d ∈ range 2, ((((an d).flip ∘ₗ (an x).flip Ψ).compr₂ (dt (((an d) q) (((an x) p) Ψ)))) r) s = … -/ rfl
theorem an_def (σ : ℕ) (u : V) : an σ u = Fock.destroy σ (ev u) := rfl
theorem cr_def (σ : ℕ) (u : V) : cr σ u = Fock.create σ (ev u) := rfl
theorem dt_def (x y : Fock) : dt x y = inner ℝ x y := rfl
attribute [irreducible] an cr dt ga DD
theorem sum2 {M : Type*} [AddCommMonoid M] (f : ℕ → M) : ∑ i ∈ range 2, f i = f 0 + f 1 := by simp [sum_range_succ]
theorem ga_comm (u v : V) : ga Ψ u v = ga Ψ v u := by simp only [ga_eq, dt_comm]
theorem ga_self (u : V) : 0 ≤ ga Ψ u u := by rw [ga_eq]; /-> ⊢ 0 ≤ ∑ σ ∈ range 2, (dt (((an σ) u) Ψ)) (((an σ) u) Ψ) -/ exact sum_nonneg fun _ _ => dt_self _
theorem DD_comm (p q r s : V) : DD Ψ p q r s = DD Ψ r s p q := by simp only [DD_eq, dt_comm]
theorem DD_swap (p q r s : V) : DD Ψ p q r s = DD Ψ q p s r := by
  rw [DD_eq, DD_eq]; refine pull2 fun σ _ => pull1 fun τ _ => ?_
  --> σ : ℕ;  x✝¹ : σ ∈ range 2;  τ : ℕ;  x✝ : τ ∈ range 2
  --> ⊢ (dt (((an τ) q) (((an σ) p) Ψ))) (((an τ) s) (((an σ) r) Ψ)) = (dt (((an σ) p) (((an τ) q) Ψ))) (((an σ) r) (((an τ) s) Ψ))
  rw [anan τ σ q, anan τ σ s]; lin2; /-> ⊢ - -… = (dt (((an σ) p) (((an τ) q) Ψ))) (((an σ) r) (((an τ) s) Ψ)) -/ ring
def Ev (p q : V) : Fock := cr 0 p (an 0 q Ψ) + cr 1 p (an 1 q Ψ)
def GS (p q r s : V) : ℝ := dt (Ev Ψ p q) (Ev Ψ r s)
def GT (p q r s : V) : ℝ := 2 * ∑ σ ∈ range 2, ∑ τ ∈ range 2, dt (cr σ p (an τ q Ψ)) (cr σ r (an τ s Ψ)) - GS Ψ p q r s
def QQ (p q r s : V) : ℝ := ∑ σ ∈ range 2, ∑ τ ∈ range 2, dt (cr σ p (cr τ q Ψ)) (cr σ r (cr τ s Ψ))
theorem Ev_mean (p q : V) : dt Ψ (Ev Ψ p q) = ga Ψ p q := by simp only [Ev, map_add, adj', ga_eq, sum2]
theorem GS_eq (p q r s : V) : GS Ψ p q r s = ip p r * ga Ψ q s + DD Ψ q r p s := by
  unfold GS Ev; lin2
  --> ⊢ (dt (((cr 0) p) (((an 0) q) Ψ))) (((cr 0) r) (((an 0) s) Ψ)) + (dt (((cr 1) p) (((an 1) q) Ψ))) (((cr 0) r) (((an 0) s) Ψ)) + ((dt (((cr 0) p) (((an 0) q) Ψ))) (((cr 1) r) (((an 1) s) Ψ)) + (dt (((cr 1) p) (((an 1) q) Ψ))) (((cr 1) r) (((an 1) s) Ψ))) = …
  simp only [crcr, ga_eq, DD_eq, sum2, sp, anan _ _ p s]; simp; ring
theorem GT_eq (p q r s : V) : GT Ψ p q r s = 3 * ip p r * ga Ψ q s - 2 * DD Ψ q r s p - DD Ψ q r p s := by
  rw [GT, GS_eq, DD_eq Ψ q r s p]
  --> ⊢ 2 * ∑ σ ∈ range 2, ∑ τ ∈ range 2, (dt (((cr σ) p) (((an τ) q) Ψ))) (((cr σ) r) (((an τ) s) Ψ)) - ((ip p) r * ((ga Ψ) q) s + ((DD Ψ q r) p) s) = 3 * (ip p) r * ((ga Ψ) q) s - 2 * ∑ σ ∈ range 2, ∑ τ ∈ range 2, (dt (((an τ) r) (((an σ) q) Ψ))) (((an τ) p) (((an σ) s) Ψ)) - ((DD Ψ q r) p) s
  simp only [crcr, ga_eq, sum2, sp]; simp; ring
theorem QQ_eq (h : dt Ψ Ψ = 1) (p q r s : V) : QQ Ψ p q r s = (4 * ip p r * ip q s - 2 * ip p s * ip q r) - 2 * ip p r * ga Ψ q s
    - 2 * ip q s * ga Ψ p r + ip p s * ga Ψ q r + ip q r * ga Ψ p s + DD Ψ p q r s := by
  rw [DD_comm, ga_comm Ψ q, ga_comm Ψ q, ga_comm Ψ p, ga_comm Ψ p]
  --> ⊢ QQ Ψ p q r s = … - 2 * (ip p) r * ((ga Ψ) s) q - 2 * (ip q) s * ((ga Ψ) r) p + (ip p) s * ((ga Ψ) r) q + (ip q) r * ((ga Ψ) s) p + ((DD Ψ r s) p) q
  unfold QQ; simp only [crcr, ancr, map_sub, map_neg, neg_neg, map_smul, LinearMap.sub_apply, LinearMap.neg_apply, LinearMap.smul_apply, smul_eq_mul]
  --> ⊢ ∑ x ∈ range 2, ∑ x_1 ∈ range 2, (sp x x p r * (sp x_1 x_1 q s * (dt Ψ) Ψ - (dt (((an x_1) s) Ψ)) (((an x_1) q) Ψ)) - (sp x x_1 p s * (sp x x_1 r q * (dt Ψ) Ψ - (dt (((cr x_1) q) (((an x) r) Ψ))) Ψ) - (sp x x_1 r q * (dt Ψ) (((cr x_1) s) (((an x) p) Ψ)) - (sp x_1 x_1 q s * (dt (((an x) r) Ψ)) (((an x) p) Ψ) - (dt (((an x_1) s) (((an x) r) Ψ))) (((an x_1) q) (((an x) p) Ψ)))))) = …
  simp only [adj, adj', h, ga_eq, DD_eq, sum2, sp]
  simp [ip_comm r]; ring

def sum4 (o r : ℕ) (F : ℕ → ℕ → ℕ → ℕ → ℝ) : ℝ := ∑ p ∈ range o, ∑ q ∈ range r, ∑ s ∈ range o, ∑ t ∈ range r, F p q s t
section
variable (f : ℕ → V) (o r : ℕ) (x y : ℕ → ℕ → ℝ)
def Bv (σ τ : ℕ) : Fock := ∑ p ∈ range o, ∑ q ∈ range r, x p q • cr σ (f p) (an τ (f q) Ψ)
def Es : Fock := ∑ p ∈ range o, ∑ q ∈ range r, x p q • Ev Ψ (f p) (f q)
theorem Es_eq : Es Ψ f o r x = Bv Ψ f o r x 0 0 + Bv Ψ f o r x 1 1 := by simp only [Es, Bv, Ev, smul_add, sum_add_distrib]
theorem dt4 (u : ℕ → ℕ → Fock) : dt (∑ p ∈ range o, ∑ q ∈ range r, x p q • u p q) (∑ p ∈ range o, ∑ q ∈ range r, x p q • u p q) =
    sum4 o r fun p q s t => x p q * x s t * dt (u p q) (u s t) := by unfold sum4; lin; /-> ⊢ ∑ x_1 ∈ range o, ∑ x_2 ∈ range r, x x_1 x_2 * ∑ x_3 ∈ range o, ∑ x_4 ∈ range r, x x_3 x_4 * (dt (u x_3 x_4)) (u x_1 x_2) = ∑ x_1 ∈ range o, ∑ x_2 ∈ range r, ∑ x_3 ∈ range o, ∑ x_4 ∈ range r, x x_1 x_2 * x x_3 x_4 * (dt (u x_1 x_2)) (u x_3 x_4) -/ sum_ring
theorem sum4_add (F G) : (sum4 o r fun p q s t => F p q s t + G p q s t) = sum4 o r F + sum4 o r G := by simp only [sum4, sum_add_distrib]
theorem sum4_sub (F G) : (sum4 o r fun p q s t => F p q s t - G p q s t) = sum4 o r F - sum4 o r G := by simp only [sum4, sum_sub_distrib]
theorem sum4_mul (c : ℝ) (F) : (sum4 o r fun p q s t => c * F p q s t) = c * sum4 o r F := by simp only [sum4, mul_sum]
theorem sum4_sum (n : ℕ) (F : ℕ → ℕ → ℕ → ℕ → ℕ → ℝ) : (sum4 o r fun p q s t => ∑ i ∈ range n, F i p q s t) = ∑ i ∈ range n, sum4 o r (F i) :=
  (pull5 fun _ _ => rfl).symm
theorem sum4_congr {o r F G} (h : ∀ p < o, ∀ q < r, ∀ s < o, ∀ t < r, F p q s t = G p q s t) : sum4 o r F = sum4 o r G :=
  pull1 fun p a => pull1 fun q b => pull1 fun s c => pull1 fun t d => h p (mem_range.1 a) q (mem_range.1 b) s (mem_range.1 c) t (mem_range.1 d)
theorem singlet (h : dt Ψ Ψ = 1) (l : ℝ) : dt (Es Ψ f o r x + l • Ψ) (Es Ψ f o r x + l • Ψ) =
    (sum4 o r fun p q s t => x p q * x s t * GS Ψ (f p) (f q) (f s) (f t)) + 2 * ∑ p ∈ range o, ∑ q ∈ range r, l * x p q * ga Ψ (f p) (f q) + l * l := by
  have : l * dt Ψ (Es Ψ f o r x) = ∑ p ∈ range o, ∑ q ∈ range r, l * x p q * ga Ψ (f p) (f q) := by
    unfold Es; lin; simp only [Ev_mean]; /-> ⊢ l * ∑ x_1 ∈ range o, ∑ x_2 ∈ range r, x x_1 x_2 * ((ga Ψ) (f x_1)) (f x_2) = … -/ sum_ring
  unfold GS; rw [← this, ← dt4, ← Es]; lin2; rw [h, dt_comm _ Ψ]; /-> ⊢ (dt (Es Ψ f o r x)) (Es Ψ f o r x) + l * (dt Ψ) (Es Ψ f o r x) + l * ((dt Ψ) (Es Ψ f o r x) + l * 1) = (dt (Es Ψ f o r x)) (Es Ψ f o r x) + 2 * (l * (dt Ψ) (Es Ψ f o r x)) + l * l -/ ring
theorem triplet : (sum4 o r fun p q s t => x p q * x s t * GT Ψ (f p) (f q) (f s) (f t)) =
    2 * ∑ σ ∈ range 2, ∑ τ ∈ range 2, dt (Bv Ψ f o r x σ τ) (Bv Ψ f o r x σ τ) - dt (Es Ψ f o r x) (Es Ψ f o r x) := by
  simp only [Bv, Es, dt4, sum2, ← sum4_add, ← sum4_mul, ← sum4_sub, GT, GS]; apply sum4_congr; intros; /-> a✝³ : p✝ < o;  a✝² : q✝ < r;  a✝¹ : s✝ < o;  a✝ : t✝ < r  ⊢ (long) -/ ring
theorem triplet_pos : 0 ≤ sum4 o r fun p q s t => x p q * x s t * GT Ψ (f p) (f q) (f s) (f t) := by
  have := dt_self (Bv Ψ f o r x 0 0 - Bv Ψ f o r x 1 1)
  --> this : 0 ≤ (dt (Bv Ψ f o r x 0 0 - Bv Ψ f o r x 1 1)) (Bv Ψ f o r x 0 0 - Bv Ψ f o r x 1 1)
  revert this; rw [triplet, Es_eq]; simp only [sum2]; lin2; intro
  --> this✝ : 0 ≤ (dt (Bv Ψ f o r x 0 0)) (Bv Ψ f o r x 0 0) - (dt (Bv Ψ f o r x 1 1)) (Bv Ψ f o r x 0 0) - ((dt (Bv Ψ f o r x 0 0)) (Bv Ψ f o r x 1 1) - (dt (Bv Ψ f o r x 1 1)) (Bv Ψ f o r x 1 1))
  --> ⊢ 0 ≤ 2 * ((dt (Bv Ψ f o r x 0 0)) (Bv Ψ f o r x 0 0) + (dt (Bv Ψ f o r x 0 1)) (Bv Ψ f o r x 0 1) + ((dt (Bv Ψ f o r x 1 0)) (Bv Ψ f o r x 1 0) + (dt (Bv Ψ f o r x 1 1)) (Bv Ψ f o r x 1 1))) - ((dt (Bv Ψ f o r x 0 0)) (Bv Ψ f o r x 0 0) + (dt (Bv Ψ f o r x 1 1)) (Bv Ψ f o r x 0 0) + ((dt (Bv Ψ f o r x 0 0)) (Bv Ψ f o r x 1 1) + (dt (Bv Ψ f o r x 1 1)) (Bv Ψ f o r x 1 1)))
  linarith [dt_self (Bv Ψ f o r x 0 1), dt_self (Bv Ψ f o r x 1 0)]
def Qv (σ τ : ℕ) : Fock := ∑ p ∈ range o, ∑ q ∈ range r, x p q • cr σ (f p) (cr τ (f q) Ψ)
theorem QQ_sum : (sum4 o r fun p q s t => x p q * x s t * QQ Ψ (f p) (f q) (f s) (f t)) =
    ∑ σ ∈ range 2, ∑ τ ∈ range 2, dt (Qv Ψ f o r x σ τ) (Qv Ψ f o r x σ τ) := by
  simp only [Qv, dt4, sum2, ← sum4_add, QQ, mul_add]
end

theorem wcs (n : ℕ) (c w : ℕ → ℝ) (v : ℕ → Fock) (hw : ∀ i, 0 < w i) :
    dt (∑ i ∈ range n, c i • v i) (∑ i ∈ range n, c i • v i) ≤ (∑ i ∈ range n, c i ^ 2 / w i) * ∑ i ∈ range n, w i * dt (v i) (v i) := by
  simp only [dt_def, real_inner_self_eq_norm_sq]
  --> ⊢ ‖∑ i ∈ range n, c i • v i‖ ^ 2 ≤ (∑ i ∈ range n, c i ^ 2 / w i) * ∑ x ∈ range n, w x * ‖v x‖ ^ 2
  refine (pow_le_pow_left₀ (norm_nonneg _) (norm_sum_le ..) 2).trans
    (sum_sq_le_sum_mul_sum_of_sq_le_mul _ (fun i _ => by have := hw i; positivity) (fun i _ => by have := hw i; positivity) fun i _ => le_of_eq ?_)
  --> i : ℕ;  x✝ : i ∈ range n  ⊢ ‖c i • v i‖ ^ 2 = c i ^ 2 / w i * (w i * ‖v i‖ ^ 2)
  have := hw i
  --> this : 0 < w i
  rw [norm_smul, mul_pow, Real.norm_eq_abs, sq_abs]; /-> ⊢ c i ^ 2 * ‖v i‖ ^ 2 = c i ^ 2 / w i * (w i * ‖v i‖ ^ 2) -/ field_simp

theorem T2 (s1 s2 s3 s4 s5 s6 : ℕ) (u1 u2 u3 u4 u5 u6 : V) :
    dt (cr s1 u1 (an s2 u2 (an s3 u3 Ψ))) (cr s4 u4 (an s5 u5 (an s6 u6 Ψ))) =
    -dt (cr s3 u3 (cr s2 u2 (an s1 u1 Ψ))) (cr s6 u6 (cr s5 u5 (an s4 u4 Ψ)))
    + sp s1 s4 u1 u4 * dt (an s2 u2 (an s3 u3 Ψ)) (an s5 u5 (an s6 u6 Ψ))
    - (sp s3 s6 u3 u6 * sp s2 s5 u2 u5 - sp s3 s5 u3 u5 * sp s2 s6 u2 u6) * dt (an s1 u1 Ψ) (an s4 u4 Ψ)
    + sp s2 s5 u2 u5 * dt (cr s3 u3 (an s1 u1 Ψ)) (cr s6 u6 (an s4 u4 Ψ)) - sp s2 s6 u2 u6 * dt (cr s3 u3 (an s1 u1 Ψ)) (cr s5 u5 (an s4 u4 Ψ))
    - sp s3 s5 u3 u5 * dt (cr s2 u2 (an s1 u1 Ψ)) (cr s6 u6 (an s4 u4 Ψ)) + sp s3 s6 u3 u6 * dt (cr s2 u2 (an s1 u1 Ψ)) (cr s5 u5 (an s4 u4 Ψ)) := by
  rw [crcr s1 s4, anan s4 s2, anan s4 s3, anan s1 s5, anan s1 s6]
  --> ⊢ … - (dt (-((an s2) u2) (-((an s3) u3) (((an s4) u4) Ψ)))) (-((an s5) u5) (-((an s6) u6) (((an s1) u1) Ψ))) = -(dt (((cr s3) u3) (((cr s2) u2) (((an s1) u1) Ψ)))) (((cr s6) u6) (((cr s5) u5) (((an s4) u4) Ψ))) + sp s1 s4 u1 u4 * (dt (((an s2) u2) (((an s3) u3) Ψ))) (((an s5) u5) (((an s6) u6) Ψ)) - … + … - … - … + …
  generalize an s1 u1 Ψ = x; generalize an s4 u4 Ψ = y
  --> x y : Fock
  --> ⊢ … - (dt (-((an s2) u2) (-((an s3) u3) y))) (-((an s5) u5) (-((an s6) u6) x)) = -(dt (((cr s3) u3) (((cr s2) u2) x))) (((cr s6) u6) (((cr s5) u5) y)) + … - … * (dt x) y + sp s2 s5 u2 u5 * (dt (((cr s3) u3) x)) (((cr s6) u6) y) - sp s2 s6 u2 u6 * (dt (((cr s3) u3) x)) (((cr s5) u5) y) - sp s3 s5 u3 u5 * (dt (((cr s2) u2) x)) (((cr s6) u6) y) + sp s3 s6 u3 u6 * (dt (((cr s2) u2) x)) (((cr s5) u5) y)
  simp only [crcr, ancr, map_sub, map_neg, neg_neg, map_smul, LinearMap.sub_apply, LinearMap.neg_apply, LinearMap.smul_apply, smul_eq_mul]
  simp only [adj, adj', sp_comm s6 s2, dt_comm (an s2 u2 (an s3 u3 y))]; ring
end S
end
end

-- Module Anti
section
noncomputable section
namespace S
open QM Finset Numerics
variable (Ψ : Fock) (f : ℕ → V)
abbrev s8 := sum4 8 8
theorem s8_l (F : ℕ → ℕ → ℕ → ℕ → ℝ) : s8 (fun i j k l => F j i k l) = s8 F := by unfold s8 sum4; /-> ⊢ ∑ p ∈ range 8, ∑ q ∈ range 8, ∑ s ∈ range 8, ∑ t ∈ range 8, (fun i j k l => F j i k l) p q s t = ∑ p ∈ range 8, ∑ q ∈ range 8, ∑ s ∈ range 8, ∑ t ∈ range 8, F p q s t -/ sum_perm
theorem s8_r (F : ℕ → ℕ → ℕ → ℕ → ℝ) : s8 (fun i j k l => F i j l k) = s8 F := by unfold s8 sum4; /-> ⊢ ∑ p ∈ range 8, ∑ q ∈ range 8, ∑ s ∈ range 8, ∑ t ∈ range 8, (fun i j k l => F i j l k) p q s t = ∑ p ∈ range 8, ∑ q ∈ range 8, ∑ s ∈ range 8, ∑ t ∈ range 8, F p q s t -/ sum_perm
theorem s8_lr (F : ℕ → ℕ → ℕ → ℕ → ℝ) : s8 (fun i j k l => F j i l k) = s8 F := by unfold s8 sum4; /-> ⊢ ∑ p ∈ range 8, ∑ q ∈ range 8, ∑ s ∈ range 8, ∑ t ∈ range 8, (fun i j k l => F j i l k) p q s t = ∑ p ∈ range 8, ∑ q ∈ range 8, ∑ s ∈ range 8, ∑ t ∈ range 8, F p q s t -/ sum_perm
theorem s8_t (F : ℕ → ℕ → ℕ → ℕ → ℝ) : s8 (fun i j k l => F k l i j) = s8 F := by unfold s8 sum4; /-> ⊢ ∑ p ∈ range 8, ∑ q ∈ range 8, ∑ s ∈ range 8, ∑ t ∈ range 8, (fun i j k l => F k l i j) p q s t = ∑ p ∈ range 8, ∑ q ∈ range 8, ∑ s ∈ range 8, ∑ t ∈ range 8, F p q s t -/ sum_perm
theorem sym_t {F G : ℕ → ℕ → ℕ → ℕ → ℝ} (h : s8 (fun i j k l => F i j k l + F k l i j) = s8 fun i j k l => G i j k l + G k l i j) : s8 F = s8 G := by
  have a := s8_t F; have b := s8_t G; unfold s8 at *; rw [sum4_add, sum4_add] at h; /-> h : (sum4 8 8 F + sum4 8 8 fun i j k l => F k l i j) = sum4 8 8 G + sum4 8 8 fun i j k l => G k l i j;  a : (sum4 8 8 fun i j k l => F k l i j) = sum4 8 8 F;  b : (sum4 8 8 fun i j k l => G k l i j) = sum4 8 8 G  ⊢ sum4 8 8 F = sum4 8 8 G -/ linarith
theorem sym_l {F G : ℕ → ℕ → ℕ → ℕ → ℝ} (h : s8 (fun i j k l => F i j k l + F j i k l) = s8 fun i j k l => G i j k l + G j i k l) : s8 F = s8 G := by
  have a := s8_l F; have b := s8_l G; unfold s8 at *; rw [sum4_add, sum4_add] at h; /-> h : (sum4 8 8 F + sum4 8 8 fun i j => F j i) = sum4 8 8 G + sum4 8 8 fun i j => G j i;  a : (sum4 8 8 fun i j k l => F j i k l) = sum4 8 8 F;  b : (sum4 8 8 fun i j k l => G j i k l) = sum4 8 8 G  ⊢ sum4 8 8 F = sum4 8 8 G -/ linarith
theorem sym_lr {F G : ℕ → ℕ → ℕ → ℕ → ℝ} (h : s8 (fun i j k l => F i j k l + F j i l k) = s8 fun i j k l => G i j k l + G j i l k) : s8 F = s8 G := by
  have a := s8_lr F; have b := s8_lr G; unfold s8 at *; rw [sum4_add, sum4_add] at h; /-> h : (sum4 8 8 F + sum4 8 8 fun i j k l => F j i l k) = sum4 8 8 G + sum4 8 8 fun i j k l => G j i l k;  a : (sum4 8 8 fun i j k l => F j i l k) = sum4 8 8 F;  b : (sum4 8 8 fun i j k l => G j i l k) = sum4 8 8 G  ⊢ sum4 8 8 F = sum4 8 8 G -/ linarith
def xv (σ : ℕ) (o o' t : V) (l : ℝ) : Fock := ∑ τ ∈ range 2, cr τ t (an τ o' (an σ o Ψ)) - l • an σ o Ψ
def xd (σ : ℕ) (o o' t : V) (l : ℝ) : Fock := ∑ τ ∈ range 2, cr σ o (cr τ o' (an τ t Ψ)) - l • cr σ o Ψ
def yv (σ τ : ℕ) (o t t' : V) (l : ℝ) : Fock := cr σ o (an τ t Ψ) - (if σ = τ then (1 : ℝ) else 0) • (Ev Ψ o t' - l • Ψ)
theorem T21 (s1 s2 s3 s6 : ℕ) (u1 u2 u3 u6 : V) : dt (cr s1 u1 (an s2 u2 (an s3 u3 Ψ))) (an s6 u6 Ψ) =
    -dt (cr s3 u3 (cr s2 u2 (an s1 u1 Ψ))) (cr s6 u6 Ψ) + sp s3 s6 u3 u6 * dt (cr s2 u2 (an s1 u1 Ψ)) Ψ
    - sp s2 s6 u2 u6 * dt (cr s3 u3 (an s1 u1 Ψ)) Ψ := by
  rw [crcr, ancr]; lin2; simp only [adj]
  --> ⊢ (dt (((an s2) u2) (((an s3) u3) Ψ))) (((an s1) u1) (((an s6) u6) Ψ)) = -(sp s3 s6 u3 u6 * (dt (((an s1) u1) Ψ)) (((an s2) u2) Ψ) - (sp s6 s2 u6 u2 * (dt (((an s1) u1) Ψ)) (((an s3) u3) Ψ) - (dt (((an s6) u6) (((an s1) u1) Ψ))) (((an s2) u2) (((an s3) u3) Ψ)))) + sp s3 s6 u3 u6 * (dt (((an s1) u1) Ψ)) (((an s2) u2) Ψ) - sp s2 s6 u2 u6 * (dt (((an s1) u1) Ψ)) (((an s3) u3) Ψ)
  rw [anan s1 s6, dt_comm (an s2 _ _), sp_comm s6]; lin2; /-> ⊢ -… = -(… - (… - (dt (((an s6) u6) (((an s1) u1) Ψ))) (((an s2) u2) (((an s3) u3) Ψ)))) + sp s3 s6 u3 u6 * (dt (((an s1) u1) Ψ)) (((an s2) u2) Ψ) - sp s2 s6 u2 u6 * (dt (((an s1) u1) Ψ)) (((an s3) u3) Ψ) -/ ring
theorem T12 (s1 s2 s3 s6 : ℕ) (u1 u2 u3 u6 : V) : dt (an s6 u6 Ψ) (cr s1 u1 (an s2 u2 (an s3 u3 Ψ))) =
    -dt (cr s6 u6 Ψ) (cr s3 u3 (cr s2 u2 (an s1 u1 Ψ))) + sp s6 s3 u6 u3 * dt Ψ (cr s2 u2 (an s1 u1 Ψ))
    - sp s6 s2 u6 u2 * dt Ψ (cr s3 u3 (an s1 u1 Ψ)) := by
  rw [dt_comm, T21, dt_comm Ψ, dt_comm Ψ, dt_comm (cr s6 _ _), sp_comm s6, sp_comm s6]
def tauv (σ : ℕ) (t : ℕ → ℕ → V) (l : ℕ → ℝ) : Fock := ∑ i ∈ range 8, ∑ j ∈ range 8, xv Ψ σ (f i) (f j) (t i j) (l i)
def Yv (σ τ : ℕ) (t : ℕ → ℕ → V) (l : ℕ → ℝ) (j : ℕ) : Fock := ∑ i ∈ range 8, yv Ψ σ τ (f i) (t i j) (t j i) (l j)
def Th (t u : ℕ → ℕ → V) : ℝ := s8 fun i j k l => ip (f i) (f k) * ip (f j) (f l) * (2 * ga Ψ (t i j) (u k l) - ga Ψ (t i j) (u l k))
theorem anti1 (h : dt Ψ Ψ = 1) (t : ℕ → ℕ → V) (m : ℕ → ℝ) : ∑ σ ∈ range 2, dt (tauv Ψ f σ t m) (tauv Ψ f σ t m) ≤
    (s8 fun i j k l => ip (t i j) (t k l) * DD Ψ (f i) (f j) (f k) (f l)) - Th Ψ f t t +
    ∑ σ ∈ range 2, ∑ τ ∈ range 2, ∑ j ∈ range 8, ∑ l ∈ range 8, ip (f j) (f l) * dt (Yv Ψ f σ τ t m j) (Yv Ψ f σ τ t m l) := by
  have e (u : ℕ → ℕ → Fock) : dt (∑ i ∈ range 8, ∑ j ∈ range 8, u i j) (∑ i ∈ range 8, ∑ j ∈ range 8, u i j) = s8 fun i j k l => dt (u i j) (u k l) := by
    unfold s8 sum4; lin; /-> ⊢ ∑ x ∈ range 8, ∑ x_1 ∈ range 8, ∑ x_2 ∈ range 8, ∑ d ∈ range 8, (dt (u x_2 d)) (u x x_1) = ∑ x ∈ range 8, ∑ x_1 ∈ range 8, ∑ x_2 ∈ range 8, ∑ x_3 ∈ range 8, (dt (u x x_1)) (u x_2 x_3) -/ sum_perm
  have e2 (u : ℕ → ℕ → Fock) : ∑ j ∈ range 8, ∑ l ∈ range 8, ip (f j) (f l) * dt (∑ i ∈ range 8, u j i) (∑ i ∈ range 8, u l i) =
      s8 fun i j k l => ip (f j) (f l) * dt (u j i) (u l k) := by unfold s8 sum4; lin; /-> ⊢ ∑ x ∈ range 8, ∑ x_1 ∈ range 8, (ip (f x)) (f x_1) * ∑ x_2 ∈ range 8, ∑ d ∈ range 8, (dt (u x d)) (u x_1 x_2) = ∑ x ∈ range 8, ∑ x_1 ∈ range 8, ∑ x_2 ∈ range 8, ∑ x_3 ∈ range 8, (ip (f x_1)) (f x_3) * (dt (u x_1 x)) (u x_3 x_2) -/ sum_ring
  refine (le_add_of_nonneg_right (sum_nonneg (s := range 2) fun σ _ =>
    dt_self (∑ i ∈ range 8, ∑ j ∈ range 8, xd Ψ σ (f i) (f j) (t i j) (m i)))).trans_eq ?_
  --> ⊢ … + ∑ i ∈ range 2, (dt (∑ i_1 ∈ range 8, ∑ j ∈ range 8, xd Ψ i (f i_1) (f j) (t i_1 j) (m i_1))) (∑ i_1 ∈ range 8, ∑ j ∈ range 8, xd Ψ i (f i_1) (f j) (t i_1 j) (m i_1)) = …
  simp only [Yv, e2]
  --> ⊢ … = … + ∑ x ∈ range 2, ∑ τ ∈ range 2, s8 fun i j k l => (ip (f j)) (f l) * (dt (yv Ψ x τ (f i) (t i j) (t j i) (m j))) (yv Ψ x τ (f k) (t k l) (t l k) (m l))
  simp only [tauv, e, sum2, Th, s8, ← sum4_add, ← sum4_sub]
  refine sym_lr (sym_l (sum4_congr fun i _ j _ k _ l _ => ?_))
  --> i : ℕ;  x✝³ : i < 8;  j : ℕ;  x✝² : j < 8;  k : ℕ;  x✝¹ : k < 8;  l : ℕ;  x✝ : l < 8  ⊢ (long)
  have c (σ : ℕ) (u v : V) : dt (cr σ u Ψ) (cr σ v Ψ) = ip u v - dt (an σ u Ψ) (an σ v Ψ) := by
    rw [crcr, h, dt_comm]; /-> ⊢ sp σ σ u v * 1 - (dt (((an σ) u) Ψ)) (((an σ) v) Ψ) = (ip u) v - (dt (((an σ) u) Ψ)) (((an σ) v) Ψ) -/ simp [sp]
  simp only [xv, xd, yv, Ev, sum2, if_true, zero_ne_one, one_ne_zero, if_false, zero_smul, one_smul, sub_zero]
  lin2
  simp only [T2, T21, T12, c, h, sp, if_true, zero_ne_one, one_ne_zero, if_false, DD_eq, ga_eq, sum2]
  ring1
theorem gramK {M : Type*} [AddCommGroup M] [Module ℝ M] (B : M →ₗ[ℝ] M →ₗ[ℝ] ℝ) (hs : ∀ u v, B u v = B v u) (hp : ∀ u, 0 ≤ B u u) :
    PosKernel fun u v => B u v := ⟨hs, fun n c x => (hp (∑ i, c i • x i)).trans_eq (by
  --> ⊢ (B (∑ i, c i • x i)) (∑ i, c i • x i) = ∑ i, ∑ j, c i * (B (x i)) (x j) * c j
  lin; simp only [mul_sum]; /-> ⊢ ∑ x_1, ∑ i, c x_1 * (c i * (B (x i)) (x x_1)) = ∑ i, ∑ j, c i * (B (x i)) (x j) * c j -/ exact sum_congr rfl fun _ _ => sum_congr rfl fun _ _ => by rw [hs]; /-> x✝³ : Fin n;  x✝² : x✝³ ∈ univ;  x✝¹ : Fin n;  x✝ : x✝¹ ∈ univ  ⊢ c x✝³ * (c x✝¹ * (B (x x✝³)) (x x✝¹)) = c x✝³ * (B (x x✝³)) (x x✝¹) * c x✝¹ -/ ring)⟩
theorem ipK : PosKernel fun u v => ip u v := gramK ip ip_comm fun u => by rw [ip_eq]; exact integral_nonneg fun _ => mul_self_nonneg _
theorem Th_pos (t : ℕ → ℕ → V) : 0 ≤ Th Ψ f t t := by
  have k (u : ℕ → ℕ → V) : 0 ≤ s8 fun i j k l => ip (f i) (f k) * ip (f j) (f l) * ga Ψ (u i j) (u k l) := by
    have := (((ipK.comp fun p : ℕ × ℕ => f p.1).mul (ipK.comp fun p : ℕ × ℕ => f p.2)).mul
      ((gramK (ga Ψ) (ga_comm Ψ) (ga_self Ψ)).comp fun p : ℕ × ℕ => u p.1 p.2)).sum_nonneg (range 8 ×ˢ range 8) (fun _ => 1) id
    --> this : 0 ≤ ∑ i ∈ range 8 ×ˢ range 8, ∑ j ∈ range 8 ×ˢ range 8, 1 * ((ip (f (id i).1)) (f (id j).1) * (ip (f (id i).2)) (f (id j).2) * ((ga Ψ) (u (id i).1 (id i).2)) (u (id j).1 (id j).2)) * 1
    simp only [sum_product, one_mul, mul_one, id] at this; /-> this : 0 ≤ ∑ x ∈ range 8, ∑ x_1 ∈ range 8, ∑ x_2 ∈ range 8, ∑ x_3 ∈ range 8, (ip (f x)) (f x_2) * (ip (f x_1)) (f x_3) * ((ga Ψ) (u x x_1)) (u x_2 x_3) -/ exact this
  refine (add_nonneg (k t) (mul_nonneg (by norm_num : (0 : ℝ) ≤ 1 / 2) (k fun i j => t i j - t j i))).trans_eq ?_
  --> ⊢ ((s8 fun i j k l => (ip (f i)) (f k) * (ip (f j)) (f l) * ((ga Ψ) (t i j)) (t k l)) + 1 / 2 * s8 fun i j k l => (ip (f i)) (f k) * (ip (f j)) (f l) * ((ga Ψ) (t i j - t j i)) (t k l - t l k)) = Th Ψ f t t
  simp only [s8, ← sum4_mul, ← sum4_add]
  --> ⊢ (sum4 8 8 fun p q s t_1 => (ip (f p)) (f s) * (ip (f q)) (f t_1) * ((ga Ψ) (t p q)) (t s t_1) + 1 / 2 * ((ip (f p)) (f s) * (ip (f q)) (f t_1) * ((ga Ψ) (t p q - t q p)) (t s t_1 - t t_1 s))) = Th Ψ f t t
  refine sym_lr (sum4_congr fun i _ j _ k _ l _ => ?_); lin2; /-> i : ℕ;  x✝³ : i < 8;  j : ℕ;  x✝² : j < 8;  k : ℕ;  x✝¹ : k < 8;  l : ℕ;  x✝ : l < 8  ⊢ (long) -/ ring
theorem Th_add (t u : ℕ → ℕ → V) : Th Ψ f (fun i j => t i j + u i j) (fun i j => t i j + u i j) = Th Ψ f t t + 2 * Th Ψ f t u + Th Ψ f u u := by
  simp only [Th, s8, ← sum4_mul, ← sum4_add]
  refine sym_lr (sym_t (sum4_congr fun i _ j _ k _ l _ => ?_)); lin2
  --> i : ℕ;  x✝³ : i < 8;  j : ℕ;  x✝² : j < 8;  k : ℕ;  x✝¹ : k < 8;  l : ℕ;  x✝ : l < 8  ⊢ (long)
  simp only [ip_comm (f k), ip_comm (f l), ga_comm Ψ (u _ _) (t _ _)]; ring
theorem Yq_le (t : ℕ → ℕ → V) (j : ℕ) (w : ℕ → ℝ) (hw : ∀ i, 0 < w i) (h1 : ∑ i ∈ range 8, 1 / w i ≤ 1) :
    ∑ σ ∈ range 2, ∑ τ ∈ range 2, dt (Yv Ψ f σ τ t 0 j) (Yv Ψ f σ τ t 0 j) ≤
    ∑ i ∈ range 8, w i * ip (f i) (f i) * (3 * ga Ψ (t i j) (t i j) - 4 * ga Ψ (t i j) (t j i) + 4 * ga Ψ (t j i) (t j i)) := by
  have a (v : ℕ → Fock) : dt (∑ i ∈ range 8, v i) (∑ i ∈ range 8, v i) ≤ ∑ i ∈ range 8, w i * dt (v i) (v i) := by
    have := wcs 8 (fun _ => 1) w v hw; simp only [one_smul, one_pow] at this
    --> this : (dt (∑ x ∈ range 8, v x)) (∑ x ∈ range 8, v x) ≤ (∑ x ∈ range 8, 1 / w x) * ∑ i ∈ range 8, w i * (dt (v i)) (v i)
    exact this.trans (mul_le_of_le_one_left (sum_nonneg fun i _ => mul_nonneg (hw i).le (dt_self _)) h1)
  refine (sum_le_sum fun σ _ => sum_le_sum fun τ _ => a _).trans ?_
  --> ⊢ ∑ i ∈ range 2, ∑ i_1 ∈ range 2, ∑ i_2 ∈ range 8, w i_2 * (dt (yv Ψ i i_1 (f i_2) (t i_2 j) (t j i_2) (0 j))) (yv Ψ i i_1 (f i_2) (t i_2 j) (t j i_2) (0 j)) ≤ …
  simp only [sum2, ← sum_add_distrib, ← mul_add, mul_assoc]
  refine sum_le_sum fun i _ => mul_le_mul_of_nonneg_left ?_ (hw i).le
  --> i : ℕ;  x✝ : i ∈ range 8
  --> ⊢ (dt (yv Ψ 0 0 (f i) (t i j) (t j i) (0 j))) (yv Ψ 0 0 (f i) (t i j) (t j i) (0 j)) + (dt (yv Ψ 0 1 (f i) (t i j) (t j i) (0 j))) (yv Ψ 0 1 (f i) (t i j) (t j i) (0 j)) + ((dt (yv Ψ 1 0 (f i) (t i j) (t j i) (0 j))) (yv Ψ 1 0 (f i) (t i j) (t j i) (0 j)) + (dt (yv Ψ 1 1 (f i) (t i j) (t j i) (0 j))) (yv Ψ 1 1 (f i) (t i j) (t j i) (0 j))) ≤ (ip (f i)) (f i) * …
  generalize t i j = x; generalize t j i = y; generalize f i = o
  --> x y o : ↥V
  --> ⊢ (dt (yv Ψ 0 0 o x y (0 j))) (yv Ψ 0 0 o x y (0 j)) + (dt (yv Ψ 0 1 o x y (0 j))) (yv Ψ 0 1 o x y (0 j)) + ((dt (yv Ψ 1 0 o x y (0 j))) (yv Ψ 1 0 o x y (0 j)) + (dt (yv Ψ 1 1 o x y (0 j))) (yv Ψ 1 1 o x y (0 j))) ≤ (ip o) o * (3 * ((ga Ψ) x) x - 4 * ((ga Ψ) x) y + 4 * ((ga Ψ) y) y)
  have b (σ τ : ℕ) (u : V) := cr_le σ o (an τ u Ψ)
  --> b : ∀ (σ τ : ℕ) (u : ↥V), (dt (((cr σ) o) (((an τ) u) Ψ))) (((cr σ) o) (((an τ) u) Ψ)) ≤ (ip o) o * (dt (((an τ) u) Ψ)) (((an τ) u) Ψ)
  have c (σ τ : ℕ) := dt_self (cr σ o (an σ (x - y) Ψ) + cr τ o (an τ y Ψ))
  --> c : ∀ (σ τ : ℕ), 0 ≤ (dt (((cr σ) o) (((an σ) (x - y)) Ψ) + ((cr τ) o) (((an τ) y) Ψ))) (((cr σ) o) (((an σ) (x - y)) Ψ) + ((cr τ) o) (((an τ) y) Ψ))
  have d (σ : ℕ) := b σ σ (x - y)
  --> d : ∀ (σ : ℕ), (dt (((cr σ) o) (((an σ) (x - y)) Ψ))) (((cr σ) o) (((an σ) (x - y)) Ψ)) ≤ (ip o) o * (dt (((an σ) (x - y)) Ψ)) (((an σ) (x - y)) Ψ)
  revert c d
  --> ⊢ (∀ (σ τ : ℕ), 0 ≤ (dt (((cr σ) o) (((an σ) (x - y)) Ψ) + ((cr τ) o) (((an τ) y) Ψ))) (((cr σ) o) (((an σ) (x - y)) Ψ) + ((cr τ) o) (((an τ) y) Ψ))) → (∀ (σ : ℕ), (dt (((cr σ) o) (((an σ) (x - y)) Ψ))) (((cr σ) o) (((an σ) (x - y)) Ψ)) ≤ (ip o) o * (dt (((an σ) (x - y)) Ψ)) (((an σ) (x - y)) Ψ)) → …
  simp only [yv, Ev, ga_eq, sum2, if_true, zero_ne_one, one_ne_zero, if_false, zero_smul, one_smul, sub_zero, Pi.zero_apply]; lin2
  intro c d; simp only [dt_comm (an _ y Ψ) (an _ x Ψ)] at d
  linarith [b 0 1 x, b 1 0 x, c 0 1, c 1 0, d 0, d 1, b 0 0 y, b 1 1 y]
def comb (n : ℕ) (x : ℕ → ℝ) (e : ℕ → V) : V := ∑ p ∈ range n, x p • e p
theorem Yp_eq (h : dt Ψ Ψ = 1) (r : ℕ) (U : ℕ → ℕ → ℕ → ℝ) (m : ℕ → ℝ) (j : ℕ) :
    ∑ σ ∈ range 2, ∑ τ ∈ range 2, dt (Yv Ψ f σ τ (fun i j => comb r (U i j) f) m j) (Yv Ψ f σ τ (fun i j => comb r (U i j) f) m j) =
    1 / 2 * (sum4 8 r fun i p k q => U i j p * U k j q * GT Ψ (f i) (f p) (f k) (f q)) +
    2 * ((sum4 8 r fun i p k q => (U i j p / 2 - U j i p) * (U k j q / 2 - U j k q) * GS Ψ (f i) (f p) (f k) (f q)) +
      2 * ∑ i ∈ range 8, ∑ p ∈ range r, 8 * m j * (U i j p / 2 - U j i p) * ga Ψ (f i) (f p) + 8 * m j * (8 * m j)) := by
  rw [← singlet Ψ f 8 r (fun i p => U i j p / 2 - U j i p) h, triplet Ψ f 8 r fun i p => U i j p]
  --> ⊢ … = 1 / 2 * (2 * ∑ σ ∈ range 2, ∑ τ ∈ range 2, (dt (Bv Ψ f 8 r (fun i p => U i j p) σ τ)) (Bv Ψ f 8 r (fun i p => U i j p) σ τ) - (dt (Es Ψ f 8 r fun i p => U i j p)) (Es Ψ f 8 r fun i p => U i j p)) + 2 * (dt ((Es Ψ f 8 r fun i p => U i j p / 2 - U j i p) + (8 * m j) • Ψ)) ((Es Ψ f 8 r fun i p => U i j p / 2 - U j i p) + (8 * m j) • Ψ)
  have a (σ τ : ℕ) : Yv Ψ f σ τ (fun i j => comb r (U i j) f) m j = Bv Ψ f 8 r (fun i p => U i j p) σ τ -
      (if σ = τ then (1 : ℝ) else 0) • (Es Ψ f 8 r (fun i p => U j i p) - (8 * m j) • Ψ) := by
    simp only [Yv, yv, sum_sub_distrib, ← smul_sum]; congr 2
    --> ⊢ (fun x => ((cr σ) (f x)) (((an τ) (comb r (U x j) f)) Ψ)) = fun p => ∑ q ∈ range r, (fun i p => U i j p) p q • ((cr σ) (f p)) (((an τ) (f q)) Ψ)
    · unfold comb; /-> ⊢ (fun x => ((cr σ) (f x)) (((an τ) (∑ p ∈ range r, U x j p • f p)) Ψ)) = … -/ lin
    --> ⊢ ∑ x ∈ range 8, Ev Ψ (f x) (comb r (U j x) f) - m j • ∑ x ∈ range 8, Ψ = (Es Ψ f 8 r fun i p => U j i p) - (8 * m j) • Ψ
    · congr 1
      --> ⊢ ∑ x ∈ range 8, Ev Ψ (f x) (comb r (U j x) f) = Es Ψ f 8 r fun i p => U j i p
      · simp only [Es, Ev, comb]; lin; /-> ⊢ ∑ x ∈ range 8, (∑ x_1 ∈ range r, U j x x_1 • ((cr 0) (f x)) (((an 0) (f x_1)) Ψ) + ∑ x_1 ∈ range r, U j x x_1 • ((cr 1) (f x)) (((an 1) (f x_1)) Ψ)) = ∑ p ∈ range 8, ∑ q ∈ range r, U j p q • (((cr 0) (f p)) (((an 0) (f q)) Ψ) + ((cr 1) (f p)) (((an 1) (f q)) Ψ)) -/ simp only [smul_add, sum_add_distrib]
      --> ⊢ m j • ∑ x ∈ range 8, Ψ = (8 * m j) • Ψ
      · simp only [sum_const, card_range]; /-> ⊢ m j • 8 • Ψ = (8 * m j) • Ψ -/ module
  have b : Es Ψ f 8 r (fun i p => U i j p / 2 - U j i p) = (1 / 2 : ℝ) • Es Ψ f 8 r (fun i p => U i j p) - Es Ψ f 8 r fun i p => U j i p := by
    simp only [Es, smul_sum, ← sum_sub_distrib]; /-> ⊢ ∑ x ∈ range 8, ∑ x_1 ∈ range r, (U x j x_1 / 2 - U j x x_1) • Ev Ψ (f x) (f x_1) = ∑ x ∈ range 8, ∑ x_1 ∈ range r, ((1 / 2) • U x j x_1 • Ev Ψ (f x) (f x_1) - U j x x_1 • Ev Ψ (f x) (f x_1)) -/ exact pull1 fun _ _ => pull1 fun _ _ => by module
  rw [b, Es_eq Ψ f 8 r fun i p => U i j p]
  simp only [a, sum2, if_true, zero_ne_one, one_ne_zero, if_false]; lin2; ring
theorem anti2 (h : dt Ψ Ψ = 1) (t u : ℕ → ℕ → V) (m : ℕ → ℝ) {κ η : ℝ} (hκ : 0 < κ) (hη : 0 < η)
    (hS : psd 8 fun i j => (if i = j then κ else 0) - ip (f i) (f j)) (w : ℕ → ℕ → ℝ) (hw : ∀ i j, 0 < w i j) (h1 : ∀ j < 8, ∑ i ∈ range 8, 1 / w i j ≤ 1) :
    ∑ σ ∈ range 2, dt (tauv Ψ f σ (fun i j => t i j + u i j) m) (tauv Ψ f σ (fun i j => t i j + u i j) m) ≤
    (s8 fun i j k l => (ip (t i j) (t k l) + (2 * ip (t i j) (u k l) + ip (u i j) (u k l))) * DD Ψ (f i) (f j) (f k) (f l)) - (2 * Th Ψ f t u + Th Ψ f u u) +
    (κ * (1 + η) * ∑ j ∈ range 8, ∑ σ ∈ range 2, ∑ τ ∈ range 2, dt (Yv Ψ f σ τ u m j) (Yv Ψ f σ τ u m j) +
    κ * (1 + 1 / η) * ∑ j ∈ range 8, ∑ i ∈ range 8, w i j * ip (f i) (f i) * (3 * ga Ψ (t i j) (t i j) - 4 * ga Ψ (t i j) (t j i) + 4 * ga Ψ (t j i) (t j i))) := by
  refine (anti1 Ψ f h _ m).trans (add_le_add (sub_le_sub (le_of_eq ?_) ?_) ?_)
  --> ⊢ (s8 fun i j k l => (ip (t i j + u i j)) (t k l + u k l) * ((DD Ψ (f i) (f j)) (f k)) (f l)) = s8 …
  · refine sym_t (sum4_congr fun i _ j _ k _ l _ => ?_); lin2
    --> i : ℕ;  x✝³ : i < 8;  j : ℕ;  x✝² : j < 8;  k : ℕ;  x✝¹ : k < 8;  l : ℕ;  x✝ : l < 8
    --> ⊢ ((ip (t i j)) (t k l) + (ip (u i j)) (t k l) + ((ip (t i j)) (u k l) + (ip (u i j)) (u k l))) * ((DD Ψ (f i) (f j)) (f k)) (f l) + ((ip (t k l)) (t i j) + (ip (u k l)) (t i j) + ((ip (t k l)) (u i j) + (ip (u k l)) (u i j))) * ((DD Ψ (f k) (f l)) (f i)) (f j) = … + ((ip (t k l)) (t i j) + (2 * (ip (t k l)) (u i j) + (ip (u k l)) (u i j))) * ((DD Ψ (f k) (f l)) (f i)) (f j)
    rw [DD_comm Ψ (f k)]; simp only [ip_comm (u _ _) (t _ _)]; /-> ⊢ ((ip (t i j)) (t k l) + (ip (t k l)) (u i j) + …) * ((DD Ψ (f i) (f j)) (f k)) (f l) + ((ip (t k l)) (t i j) + (ip (t i j)) (u k l) + …) * ((DD Ψ (f i) (f j)) (f k)) (f l) = … + … * ((DD Ψ (f i) (f j)) (f k)) (f l) -/ ring
  --> ⊢ 2 * Th Ψ f t u + Th Ψ f u u ≤ Th Ψ f (fun i j => t i j + u i j) fun i j => t i j + u i j
  · rw [Th_add]; /-> ⊢ 2 * Th Ψ f t u + Th Ψ f u u ≤ Th Ψ f t t + 2 * Th Ψ f t u + Th Ψ f u u -/ linarith [Th_pos Ψ f t]
  --> ⊢ ∑ σ ∈ range 2, ∑ τ ∈ range 2, ∑ j ∈ range 8, ∑ l ∈ range 8, (ip (f j)) (f l) * (dt (Yv Ψ f σ τ (fun i j => t i j + u i j) m j)) (Yv Ψ f σ τ (fun i j => t i j + u i j) m l) ≤ … + …
  have b := mul_le_mul_of_nonneg_left (sum_le_sum fun j hj => Yq_le Ψ f t j (w · j) (hw · j) (h1 j (mem_range.1 hj))) (by positivity : 0 ≤ κ * (1 + 1 / η))
  --> b : κ * (1 + 1 / η) * ∑ i ∈ range 8, ∑ σ ∈ range 2, ∑ τ ∈ range 2, (dt (Yv Ψ f σ τ t 0 i)) (Yv Ψ f σ τ t 0 i) ≤ κ * (1 + 1 / η) * ∑ i ∈ range 8, ∑ i_1 ∈ range 8, w i_1 i * (ip (f i_1)) (f i_1) * (3 * ((ga Ψ) (t i_1 i)) (t i_1 i) - 4 * ((ga Ψ) (t i_1 i)) (t i i_1) + 4 * ((ga Ψ) (t i i_1)) (t i i_1))
  refine le_trans ?_ (add_le_add le_rfl b)
  --> ⊢ … ≤ … + κ * (1 + 1 / η) * ∑ i ∈ range 8, ∑ σ ∈ range 2, ∑ τ ∈ range 2, (dt (Yv Ψ f σ τ t 0 i)) (Yv Ψ f σ τ t 0 i)
  have a (σ τ : ℕ) : ∑ j ∈ range 8, ∑ l ∈ range 8, ip (f j) (f l) * dt (Yv Ψ f σ τ (fun i j => t i j + u i j) m j) (Yv Ψ f σ τ (fun i j => t i j + u i j) m l) ≤
      κ * (1 + η) * ∑ j ∈ range 8, dt (Yv Ψ f σ τ u m j) (Yv Ψ f σ τ u m j) + κ * (1 + 1 / η) * ∑ j ∈ range 8, dt (Yv Ψ f σ τ t 0 j) (Yv Ψ f σ τ t 0 j) := by
    have := dt_psd hS (Yv Ψ f σ τ (fun i j => t i j + u i j) m)
    --> this : 0 ≤ ∑ i ∈ range 8, ∑ j ∈ range 8, ((if i = j then κ else 0) - (ip (f i)) (f j)) * (dt (Yv Ψ f σ τ (fun i j => t i j + u i j) m i)) (Yv Ψ f σ τ (fun i j => t i j + u i j) m j)
    simp only [sub_mul, sum_sub_distrib, sub_nonneg] at this
    --> this : ∑ x ∈ range 8, ∑ x_1 ∈ range 8, (ip (f x)) (f x_1) * (dt (Yv Ψ f σ τ (fun i j => t i j + u i j) m x)) (Yv Ψ f σ τ (fun i j => t i j + u i j) m x_1) ≤ ∑ x ∈ range 8, ∑ x_1 ∈ range 8, (if x = x_1 then κ else 0) * (dt (Yv Ψ f σ τ (fun i j => t i j + u i j) m x)) (Yv Ψ f σ τ (fun i j => t i j + u i j) m x_1)
    refine this.trans ?_
    --> ⊢ ∑ x ∈ range 8, ∑ x_1 ∈ range 8, (if x = x_1 then κ else 0) * (dt (Yv Ψ f σ τ (fun i j => t i j + u i j) m x)) (Yv Ψ f σ τ (fun i j => t i j + u i j) m x_1) ≤ …
    rw [mul_sum, mul_sum, ← sum_add_distrib]; refine sum_le_sum fun j hj => ?_
    --> j : ℕ;  hj : j ∈ range 8
    --> ⊢ ∑ x ∈ range 8, (if j = x then κ else 0) * (dt (Yv Ψ f σ τ (fun i j => t i j + u i j) m j)) … ≤ κ * (1 + η) * … + κ * (1 + 1 / η) * …
    have e : Yv Ψ f σ τ (fun i j => t i j + u i j) m j = Yv Ψ f σ τ t 0 j + Yv Ψ f σ τ u m j := by
      simp only [Yv, ← sum_add_distrib]; refine pull1 fun _ _ => ?_
      --> x✝ : x✝¹ ∈ range 8
      --> ⊢ yv Ψ σ τ (f x✝¹) (t x✝¹ j + u x✝¹ j) (t j x✝¹ + u j x✝¹) (m j) = yv Ψ σ τ (f x✝¹) (t x✝¹ j) (t j x✝¹) (0 j) + yv Ψ σ τ (f x✝¹) (u x✝¹ j) (u j x✝¹) (m j)
      simp only [yv, Ev, Pi.zero_apply]; lin2; module
    simp only [ite_mul, zero_mul, sum_ite_eq, hj, if_true]; rw [e]
    --> ⊢ κ * (dt (Yv Ψ f σ τ t 0 j + Yv Ψ f σ τ u m j)) (Yv Ψ f σ τ t 0 j + Yv Ψ f σ τ u m j) ≤ …
    generalize Yv Ψ f σ τ t 0 j = x; generalize Yv Ψ f σ τ u m j = y
    --> x y : Fock  ⊢ κ * (dt (x + y)) (x + y) ≤ κ * (1 + η) * (dt y) y + κ * (1 + 1 / η) * (dt x) x
    refine sub_nonneg.1 ((mul_nonneg (div_pos hκ hη).le (dt_self (x - η • y))).trans_eq ?_)
    --> ⊢ κ / η * (dt (x - η • y)) (x - η • y) = … - κ * (dt (x + y)) (x + y)
    lin2; field_simp; /-> ⊢ (dt x) x - η * (dt y) x - η * ((dt x) y - η * (dt y) y) = η * (dt y) y * (1 + η) + (dt x) x * (η + 1) - η * ((dt x) x + (dt y) x + ((dt x) y + (dt y) y)) -/ ring
  simp only [sum2, sum_add_distrib]; linarith [a 0 0, a 0 1, a 1 0, a 1 1]

theorem hole (h : dt Ψ Ψ = 1) (la : ℕ → ℕ → ℝ) (hl : ∀ i j, la j i = la i j) (n : ℕ) (g : ℕ → ℝ) (u : ℕ → V) {Δ : ℝ} (hΔ : 0 < Δ) :
    0 ≤ ∑ i ∈ range 8, ∑ j ∈ range 8, la i j * ∑ m ∈ range n, g m * DD Ψ (f i) (f j) (u m) (u m)
      + Δ / 2 * (s8 fun i j k l => la i j * la k l * QQ Ψ (f i) (f j) (f k) (f l))
      + 2 * ∑ m ∈ range n, ∑ i ∈ range 8, (g m * ∑ j ∈ range 8, la i j * ip (u m) (f j)) * (ip (u m) (f i) - ga Ψ (u m) (f i))
      + (∑ m ∈ range n, ∑ k ∈ range n, g m * g k * ip (u m) (u k) ^ 2) / Δ
      + ∑ m ∈ range n, ∑ k ∈ range n, ((if m = k then ∑ a ∈ range n, g a ^ 2 else 0) - 2 * g m * g k) * ip (u m) (u k) / (2 * Δ) * ga Ψ (u m) (u k) := by
  let Y (σ τ : ℕ) := ∑ m ∈ range n, g m • cr σ (u m) (cr τ (u m) Ψ)
  have a (σ τ : ℕ) := dt_self (Δ • Qv Ψ f 8 8 la σ τ + Y σ τ)
  --> a : ∀ (σ τ : ℕ), 0 ≤ (dt (Δ • Qv Ψ f 8 8 la σ τ + Y σ τ)) (Δ • Qv Ψ f 8 8 la σ τ + Y σ τ)
  have b : ∑ σ ∈ range 2, ∑ τ ∈ range 2, dt (Qv Ψ f 8 8 la σ τ) (Y σ τ) = ∑ i ∈ range 8, ∑ j ∈ range 8, la i j * ∑ m ∈ range n, g m * DD Ψ (f i) (f j) (u m) (u m)
      + 2 * ∑ m ∈ range n, ∑ i ∈ range 8, (g m * ∑ j ∈ range 8, la i j * ip (u m) (f j)) * (ip (u m) (f i) - ga Ψ (u m) (f i)) := by
    trans ∑ i ∈ range 8, ∑ j ∈ range 8, ∑ m ∈ range n, la i j * g m * QQ Ψ (f i) (f j) (u m) (u m)
    --> ⊢ … = ∑ i ∈ range 8, ∑ j ∈ range 8, ∑ m ∈ range n, la i j * g m * QQ Ψ (f i) (f j) (u m) (u m)
    · simp only [Qv, Y, QQ]; lin; /-> ⊢ ∑ x ∈ range 2, ∑ x_1 ∈ range 2, ∑ x_2 ∈ range n, g x_2 * ∑ x_3 ∈ range 8, ∑ x_4 ∈ range 8, la x_3 x_4 * (dt (((cr x) (f x_3)) (((cr x_1) (f x_4)) Ψ))) (((cr x) (u x_2)) (((cr x_1) (u x_2)) Ψ)) = ∑ i ∈ range 8, ∑ j ∈ range 8, ∑ m ∈ range n, la i j * g m * ∑ σ ∈ range 2, ∑ τ ∈ range 2, (dt (((cr σ) (f i)) (((cr τ) (f j)) Ψ))) (((cr σ) (u m)) (((cr τ) (u m)) Ψ)) -/ sum_ring
    --> ⊢ ∑ i ∈ range 8, ∑ j ∈ range 8, ∑ m ∈ range n, la i j * g m * QQ Ψ (f i) (f j) (u m) (u m) = …
    trans ∑ i ∈ range 8, ∑ j ∈ range 8, ∑ m ∈ range n, (la i j * g m * DD Ψ (f i) (f j) (u m) (u m) +
      (g m * la i j * ip (u m) (f j) * (ip (u m) (f i) - ga Ψ (u m) (f i)) + g m * la j i * ip (u m) (f i) * (ip (u m) (f j) - ga Ψ (u m) (f j))))
    --> ⊢ … = ∑ i ∈ range 8, ∑ j ∈ range 8, ∑ m ∈ range n, (la i j * g m * ((DD Ψ (f i) (f j)) (u m)) (u m) + (g m * la i j * (ip (u m)) (f j) * … + g m * la j i * (ip (u m)) (f i) * ((ip (u m)) (f j) - ((ga Ψ) (u m)) (f j))))
    · refine pull1 fun i _ => pull1 fun j _ => pull1 fun m _ => ?_
      --> i : ℕ;  x✝² : i ∈ range 8;  j : ℕ;  x✝¹ : j ∈ range 8;  m : ℕ;  x✝ : m ∈ range n
      --> ⊢ la i j * g m * QQ Ψ (f i) (f j) (u m) (u m) = la i j * g m * ((DD Ψ (f i) (f j)) (u m)) (u m) + (g m * la i j * (ip (u m)) (f j) * ((ip (u m)) (f i) - ((ga Ψ) (u m)) (f i)) + g m * la j i * (ip (u m)) (f i) * ((ip (u m)) (f j) - ((ga Ψ) (u m)) (f j)))
      rw [QQ_eq Ψ h, hl i j]; simp only [ip_comm (u m), ga_comm Ψ (u m)]; ring
    simp only [sum_add_distrib, two_mul]
    refine congrArg₂ _ ?_ (congrArg₂ _ ?_ ?_) <;> sum_ring
  have d : ∑ m ∈ range n, ∑ k ∈ range n, g m * g k * DD Ψ (u m) (u m) (u k) (u k) ≤ (∑ a ∈ range n, g a ^ 2) * ∑ m ∈ range n, ip (u m) (u m) * ga Ψ (u m) (u m) := by
    let X (σ τ : ℕ) := ∑ m ∈ range n, g m • an τ (u m) (an σ (u m) Ψ)
    have z (σ : ℕ) : X σ σ = 0 := sum_eq_zero fun m _ => by
      --> σ m : ℕ;  x✝ : m ∈ range n  ⊢ g m • ((an σ) (u m)) (((an σ) (u m)) Ψ) = 0
      have := anan σ σ (u m) (u m) Ψ
      --> this : ((an σ) (u m)) (((an σ) (u m)) Ψ) = -((an σ) (u m)) (((an σ) (u m)) Ψ)
      linear_combination (norm := module) (g m / 2) • this
    have l (σ τ : ℕ) : dt (X σ τ) (X σ τ) ≤ (∑ a ∈ range n, g a ^ 2) * ∑ m ∈ range n, ip (u m) (u m) * dt (an σ (u m) Ψ) (an σ (u m) Ψ) := by
      refine (wcs n g (fun _ => 1) _ fun _ => one_pos).trans ?_
      --> ⊢ (∑ i ∈ range n, g i ^ 2 / 1) * ∑ i ∈ range n, 1 * (dt (((an τ) (u i)) (((an σ) (u i)) Ψ))) (((an τ) (u i)) (((an σ) (u i)) Ψ)) ≤ …
      simp only [div_one, one_mul]; gcongr; /-> x : ℕ;  a✝ : x ∈ range n  ⊢ (dt (((an τ) (u x)) (((an σ) (u x)) Ψ))) (((an τ) (u x)) (((an σ) (u x)) Ψ)) ≤ (ip (u x)) (u x) * (dt (((an σ) (u x)) Ψ)) (((an σ) (u x)) Ψ) -/ exact an_le ..
    refine le_of_eq_of_le (b := ∑ σ ∈ range 2, ∑ τ ∈ range 2, dt (X σ τ) (X σ τ)) (by simp only [DD_eq, X]; lin; sum_ring) ?_
    --> ⊢ ∑ σ ∈ range 2, ∑ τ ∈ range 2, (dt (X σ τ)) (X σ τ) ≤ …
    simp only [ga_eq, sum2, z, map_zero, mul_add, sum_add_distrib]; /-> ⊢ 0 + (dt (X 1 0)) (X 1 0) + ((dt (X 0 1)) (X 0 1) + 0) ≤ (∑ a ∈ range n, g a ^ 2) * ∑ x ∈ range n, (ip (u x)) (u x) * (dt (((an 0) (u x)) Ψ)) (((an 0) (u x)) Ψ) + (∑ a ∈ range n, g a ^ 2) * ∑ x ∈ range n, (ip (u x)) (u x) * (dt (((an 1) (u x)) Ψ)) (((an 1) (u x)) Ψ) -/ linarith [l 0 1, l 1 0]
  have c : ∑ σ ∈ range 2, ∑ τ ∈ range 2, dt (Y σ τ) (Y σ τ) + (∑ a ∈ range n, g a ^ 2) * ∑ m ∈ range n, ip (u m) (u m) * ga Ψ (u m) (u m) =
      ∑ m ∈ range n, ∑ k ∈ range n, g m * g k * DD Ψ (u m) (u m) (u k) (u k) + 2 * Δ * ((∑ m ∈ range n, ∑ k ∈ range n, g m * g k * ip (u m) (u k) ^ 2) / Δ
      + ∑ m ∈ range n, ∑ k ∈ range n, ((if m = k then ∑ a ∈ range n, g a ^ 2 else 0) - 2 * g m * g k) * ip (u m) (u k) / (2 * Δ) * ga Ψ (u m) (u k)) := by
    generalize ∑ a ∈ range n, g a ^ 2 = N
    --> N : ℝ
    --> ⊢ … + N * … = … + 2 * Δ * (… + ∑ m ∈ range n, ∑ k ∈ range n, ((if m = k then N else 0) - 2 * g m * g k) * (ip (u m)) (u k) / (2 * Δ) * ((ga Ψ) (u m)) (u k))
    have e1 : ∑ σ ∈ range 2, ∑ τ ∈ range 2, dt (Y σ τ) (Y σ τ) = ∑ m ∈ range n, ∑ k ∈ range n, g m * g k * QQ Ψ (u m) (u m) (u k) (u k) := by
      simp only [Y, QQ]; lin; /-> ⊢ ∑ x ∈ range 2, ∑ x_1 ∈ range 2, ∑ x_2 ∈ range n, g x_2 * ∑ x_3 ∈ range n, g x_3 * (dt (((cr x) (u x_3)) (((cr x_1) (u x_3)) Ψ))) (((cr x) (u x_2)) (((cr x_1) (u x_2)) Ψ)) = ∑ m ∈ range n, ∑ k ∈ range n, g m * g k * ∑ σ ∈ range 2, ∑ τ ∈ range 2, (dt (((cr σ) (u m)) (((cr τ) (u m)) Ψ))) (((cr σ) (u k)) (((cr τ) (u k)) Ψ)) -/ sum_ring
    have e2 : N * ∑ m ∈ range n, ip (u m) (u m) * ga Ψ (u m) (u m) = ∑ m ∈ range n, ∑ k ∈ range n, (if m = k then N else 0) * (ip (u m) (u k) * ga Ψ (u m) (u k)) := by
      rw [mul_sum]; /-> ⊢ ∑ i ∈ range n, N * ((ip (u i)) (u i) * ((ga Ψ) (u i)) (u i)) = … -/ exact pull1 fun m hm => by simp [mem_range.1 hm]
    rw [e1, e2]; simp only [sum_div, ← sum_add_distrib, mul_sum]
    --> ⊢ ∑ x ∈ range n, ∑ x_1 ∈ range n, (g x * g x_1 * QQ Ψ (u x) (u x) (u x_1) (u x_1) + (if x = x_1 then N else 0) * ((ip (u x)) (u x_1) * ((ga Ψ) (u x)) (u x_1))) = ∑ x ∈ range n, ∑ x_1 ∈ range n, (g x * g x_1 * ((DD Ψ (u x) (u x)) (u x_1)) (u x_1) + 2 * Δ * (g x * g x_1 * (ip (u x)) (u x_1) ^ 2 / Δ + ((if x = x_1 then N else 0) - 2 * g x * g x_1) * (ip (u x)) (u x_1) / (2 * Δ) * ((ga Ψ) (u x)) (u x_1)))
    refine pull1 fun _ _ => pull1 fun _ _ => ?_
    --> x✝² : x✝³ ∈ range n;  x✝ : x✝¹ ∈ range n
    --> ⊢ g x✝³ * g x✝¹ * QQ Ψ (u x✝³) (u x✝³) (u x✝¹) (u x✝¹) + (if x✝³ = x✝¹ then N else 0) * ((ip (u x✝³)) (u x✝¹) * ((ga Ψ) (u x✝³)) (u x✝¹)) = g x✝³ * g x✝¹ * ((DD Ψ (u x✝³) (u x✝³)) (u x✝¹)) (u x✝¹) + 2 * Δ * (g x✝³ * g x✝¹ * (ip (u x✝³)) (u x✝¹) ^ 2 / Δ + ((if x✝³ = x✝¹ then N else 0) - 2 * g x✝³ * g x✝¹) * (ip (u x✝³)) (u x✝¹) / (2 * Δ) * ((ga Ψ) (u x✝³)) (u x✝¹))
    rw [QQ_eq Ψ h]; field_simp; ring
  rw [s8, QQ_sum]
  --> ⊢ 0 ≤ … + Δ / 2 * ∑ σ ∈ range 2, ∑ τ ∈ range 2, (dt (Qv Ψ f 8 8 la σ τ)) (Qv Ψ f 8 8 la σ τ) + … + … + …
  refine le_of_mul_le_mul_left ?_ (show 0 < 2 * Δ by positivity)
  --> ⊢ 2 * Δ * 0 ≤ 2 * Δ * (… + …)
  clear_value Y
  revert a; lin2; simp only [dt_comm (Y _ _) (Qv ..)]; intro a
  --> a : ∀ (σ τ : ℕ), 0 ≤ Δ * (Δ * (dt (Qv Ψ f 8 8 la σ τ)) (Qv Ψ f 8 8 la σ τ) + (dt (Qv Ψ f 8 8 la σ τ)) (Y σ τ)) + (Δ * (dt (Qv Ψ f 8 8 la σ τ)) (Y σ τ) + (dt (Y σ τ)) (Y σ τ))
  simp only [sum2] at b c ⊢
  --> b : (dt (Qv Ψ f 8 8 la 0 0)) (Y 0 0) + (dt (Qv Ψ f 8 8 la 0 1)) (Y 0 1) + ((dt (Qv Ψ f 8 8 la 1 0)) (Y 1 0) + (dt (Qv Ψ f 8 8 la 1 1)) (Y 1 1)) = …
  --> c : (dt (Y 0 0)) (Y 0 0) + (dt (Y 0 1)) (Y 0 1) + ((dt (Y 1 0)) (Y 1 0) + (dt (Y 1 1)) (Y 1 1)) + … = …
  --> ⊢ 2 * Δ * 0 ≤ 2 * Δ * (… + Δ / 2 * ((dt (Qv Ψ f 8 8 la 0 0)) (Qv Ψ f 8 8 la 0 0) + (dt (Qv Ψ f 8 8 la 0 1)) (Qv Ψ f 8 8 la 0 1) + ((dt (Qv Ψ f 8 8 la 1 0)) (Qv Ψ f 8 8 la 1 0) + (dt (Qv Ψ f 8 8 la 1 1)) (Qv Ψ f 8 8 la 1 1))) + … + … + …)
  have b := congrArg (Δ * ·) b
  --> b : Δ * (… + …) = Δ * (… + …)
  linarith [a 0 0, a 0 1, a 1 0, a 1 1]
end S
end
end

-- Module Tau
def Tau.Facts : Prop :=
  (∀ «i» : ℕ, «i» < (8 : ℕ) → (∀ «j» : ℕ, «j» < (8 : ℕ) → (∀ «k» : ℕ, «k» < (Numerics.«b_n») → ((∀ «s» : ℕ, «s» < (Numerics.«t_n» «i» «j» «k») → ((Numerics.«t_i» «i» «j» «k» «s») < (Numerics.«b_n»))) ∧ (∀ «l» : ℕ, «l» < (Numerics.«b_n») → ((((Numerics.«t_T» «i» «j» «k» «l») … (the rest restates the numerics in Lean)
section
noncomputable section
namespace S
open QM Finset Numerics
structure HT : Prop where
  R : Rad.Facts
  L : LEri.Facts
  O : One.Facts
  D : Dict.Facts
  T : Tau.Facts
def bq (k : ℕ) : V := b_b k - ∑ p ∈ range p_r, t_pi k p • φ p
/-- A matrix paired with a kernel. -/
def pr (n m : ℕ) (A K : ℕ → ℕ → ℝ) : ℝ := ∑ k ∈ range n, ∑ l ∈ range m, A k l * K k l
section
variable (n m : ℕ) (A B K : ℕ → ℕ → ℝ)
theorem pr_add : pr n m (fun k l => A k l + B k l) K = pr n m A K + pr n m B K := by simp only [pr, add_mul, sum_add_distrib]
theorem pr_sub : pr n m (fun k l => A k l - B k l) K = pr n m A K - pr n m B K := by simp only [pr, sub_mul, sum_sub_distrib]
theorem pr_mul (c : ℝ) : pr n m (fun k l => c * A k l) K = c * pr n m A K := by simp only [pr, mul_sum, mul_assoc]
theorem pr_sum (c : ℕ) (A : ℕ → ℕ → ℕ → ℝ) : pr n m (fun k l => ∑ i ∈ range c, A i k l) K = ∑ i ∈ range c, pr n m (A i) K := by unfold pr; sum_ring
end
macro "rsimp" "[" ts:Lean.Parser.Tactic.simpLemma,* "]" : tactic => `(tactic| simp (disch := first | assumption | omega) only [$ts,*])
theorem range_congr {M : Type*} [AddCommMonoid M] {n : ℕ} {f g : ℕ → M} (h : ∀ i, i < n → f i = g i) : (range n).sum f = (range n).sum g :=
  sum_congr rfl fun i hi => h i (mem_range.1 hi)
attribute [local congr high] range_congr
section
variable (H : HT) {i j k l p q : ℕ}
include H
theorem SC_eq (hk : k < b_n) (hp : p < p_r) : t_SC k p = ip (b_b k) (φ p) := by
  rw [φ_dense H.L le_rfl (fun _ _ => rfl) hp]; lin; /-> ⊢ t_SC k p = ∑ i ∈ range p_N, p_C p i * (ip (b_b k)) (b_b i) -/ simp only [t_SC, bS_eq]
theorem tS_eq (hp : p < p_r) (hq : q < p_r) : t_S p q = ip (φ p) (φ q) := by
  rw [φ_dense H.L le_rfl (fun _ _ => rfl) hp]; lin
  --> ⊢ t_S p q = ∑ i ∈ range p_N, p_C p i * (ip (b_b i)) (φ q)
  exact range_congr fun k h => by rw [SC_eq H (h.trans_le (sizes H.L).1) hq]
theorem tS8 (hp : p < 8) (hq : q < 8) : t_S p q = ip (φ p) (φ q) := tS_eq H (hp.trans_le (sizes H.L).2) (hq.trans_le (sizes H.L).2)
theorem Sbp_eq (hk : k < b_n) (hp : p < p_r) : t_Sbp k p = ip (bq k) (φ p) := by
  unfold bq t_Sbp; lin2; /-> ⊢ t_SC k p - ∑ q ∈ range p_r, t_pi k q * t_S q p = (ip (b_b k)) (φ p) - ∑ i ∈ range p_r, t_pi k i * (ip (φ i)) (φ p) -/ rsimp [SC_eq H, tS_eq H]
theorem Sb_eq (hk : k < b_n) (hl : l < b_n) : t_Sb k l = ip (bq k) (bq l) := by
  unfold t_Sb; rsimp [SC_eq H, Sbp_eq H, bS_eq]
  --> ⊢ (ip (b_b k)) (b_b l) - ∑ i ∈ range p_r, t_pi k i * (ip (b_b l)) (φ i) - ∑ i ∈ range p_r, t_pi l i * (ip (bq k)) (φ i) = (ip (bq k)) (bq l)
  rw [bq.eq_1 l]; lin2; congr 1; unfold bq; lin2; /-> ⊢ … = (ip (b_b k)) (b_b l) - ∑ i ∈ range p_r, t_pi k i * (ip (φ i)) (b_b l) -/ simp only [ip_comm (b_b l)]
theorem rowT (hi : i < 8) (hj : j < 8) (hk : k < b_n) (f : ℕ → ℝ) :
    ∑ s ∈ range (t_n i j k), t_T i j k (t_i i j k s) * f (t_i i j k s) = ∑ l ∈ range b_n, t_T i j k l * f l :=
  have h := H.T.1 i hi j hj k hk
  sparse_mul ⟨h.1, fun l hl => (h.2 l hl).imp (·.1) id⟩ f
theorem colT (hi : i < 8) (hj : j < 8) (hk : k < b_n) (f : ℕ → ℝ) :
    ∑ s ∈ range (t_n j i k), t_T i j (t_i j i k s) k * f (t_i j i k s) = ∑ l ∈ range b_n, t_T i j l k * f l :=
  have h := H.T.1 j hj i hi k hk
  sparse_mul (T := fun l => t_T i j l k) ⟨h.1, fun l hl => (h.2 l hl).imp (·.2.1) id⟩ f
theorem tU_eq (hi : i < 8) (hj : j < 8) (hk : k < b_n) : t_U i j p k = ∑ l ∈ range b_n, t_g i j k l * t_pi l p :=
  have h := H.T.1 i hi j hj k hk
  sparse_mul ⟨h.1, fun l hl => (h.2 l hl).imp (·.2.2) id⟩ (t_pi · p)
theorem rows (hi : i < 8) (hj : j < 8) (X f : ℕ → ℝ) (h0 : ∀ k, t_n i j k = 0 ∧ t_n j i k = 0 → X k = 0 := by intro k h; simp [t_Y, t_TP, t_TS, t_U, h.1, h.2]) :
    ∑ s ∈ range (t_rn i j), X (t_ri i j s) * f (t_ri i j s) = ∑ k ∈ range b_n, X k * f k :=
  have h := H.T.2.1 i hi j hj
  sparse_mul ⟨h.1, fun l hl => (h.2 l hl).imp (h0 l) id⟩ f
end
def Rm (Y : ℕ → ℝ) (k : ℕ) : ℝ := ∑ m ∈ range b_n, Y m * t_R k m
def PR (X Y : ℕ → ℝ) : ℝ := ∑ k ∈ range b_n, X k * Rm Y k
def Tc (i j l : ℕ) (k : ℕ) : ℝ := t_T i j k l
def tt (k i j : ℕ) : V := comb b_n (fun l => Tc i j l k) bq + comb p_r (fun p => t_U i j p k) φ
def dot (ρ X : ℕ → ℝ) : ℝ := ∑ k ∈ range b_n, ρ k * X k
def Dφ (Ψ : Fock) (p q r s : ℕ) : ℝ := DD Ψ (φ p) (φ q) (φ r) (φ s)
def gφ (Ψ : Fock) (p q : ℕ) : ℝ := ga Ψ (φ p) (φ q)
def gbφ (Ψ : Fock) (p q : ℕ) : ℝ := ga Ψ (bq p) (φ q)
def gbb (Ψ : Fock) (p q : ℕ) : ℝ := ga Ψ (bq p) (bq q)
def F4 (o r : ℕ) (G : V → V → V → V → ℝ) (M : ℕ → ℕ → ℕ → ℕ → ℝ) : ℝ := sum4 o r fun p q s t => M p q s t * G (φ p) (φ q) (φ s) (φ t)
def tauk (Ψ : Fock) (σ k : ℕ) : Fock := tauv Ψ φ σ (tt k) (t_l · k)
section
variable (H : HT) {i j k l p q a b : ℕ}
include H
theorem RT_eq (hi : i < 8) (hj : j < 8) (hl : l < b_n) : t_RT i j l = Rm (Tc i j l) := funext fun k => colT H hi hj hl (t_R k)
theorem RU_eq (hi : i < 8) (hj : j < 8) : t_RU i j p = Rm (t_U i j p) := funext fun k => rows H hi hj (t_U i j p) (t_R k)
theorem RY_eq (hi : i < 8) (hj : j < 8) : t_RY i j p = Rm (t_Y i j p) := funext fun k => by
  --> ⊢ t_RY i j p k = Rm (t_Y i j p) k
  rw [t_RY, RU_eq H hi hj, RU_eq H hj hi]; simp only [Rm, t_Y, sum_div, ← sum_sub_distrib]; /-> ⊢ ∑ x ∈ range b_n, (t_U i j p x * t_R k x / 2 - t_U j i p x * t_R k x) = ∑ m ∈ range b_n, (t_U i j p m / 2 - t_U j i p m) * t_R k m -/ sum_perm
theorem E2_eq (hi : i < 8) (hj : j < 8) (ha : a < 8) (hb : b < 8) : t_E2 i j a b =
    pr b_n b_n (fun l m => PR (Tc i j l) (Tc a b m)) (fun l m => ip (bq l) (bq m)) + (2 * pr b_n p_r (fun l m => PR (Tc i j l) (t_U a b m)) (fun l m => ip (bq l) (φ m))
    + pr p_r p_r (fun l m => PR (t_U i j l) (t_U a b m)) (fun l m => ip (φ l) (φ m))) := by
  have e1 (l : ℕ) := rows H hi hj (t_TS i j l) (t_RT a b l)
  --> e1 : ∀ (l : ℕ), ∑ s ∈ range (t_rn i j), t_TS i j l (t_ri i j s) * t_RT a b l (t_ri i j s) = ∑ k ∈ range b_n, t_TS i j l k * t_RT a b l k
  have e2 (l : ℕ) := rows H hi hj (t_TP i j l) (t_RU a b l)
  --> e2 : ∀ (l : ℕ), ∑ s ∈ range (t_rn i j), t_TP i j l (t_ri i j s) * t_RU a b l (t_ri i j s) = ∑ k ∈ range b_n, t_TP i j l k * t_RU a b l k
  have e3 (l k : ℕ) (hk : k < b_n) := rowT H hi hj hk (t_Sb · l)
  --> e3 : ∀ (l k : ℕ), k < b_n → ∑ s ∈ range (t_n i j k), t_T i j k (t_i i j k s) * t_Sb (t_i i j k s) l = ∑ l_1 ∈ range b_n, t_T i j k l_1 * t_Sb l_1 l
  have e4 (l k : ℕ) (hk : k < b_n) := rowT H hi hj hk (t_Sbp · l)
  --> e4 : ∀ (l k : ℕ), k < b_n → ∑ s ∈ range (t_n i j k), t_T i j k (t_i i j k s) * t_Sbp (t_i i j k s) l = ∑ l_1 ∈ range b_n, t_T i j k l_1 * t_Sbp l_1 l
  simp only [t_E2, e1, e2]; rsimp [t_TS, t_TP, e3, e4]
  --> ⊢ ∑ i_1 ∈ range b_n, ∑ i_2 ∈ range b_n, (∑ l ∈ range b_n, t_T i j i_2 l * t_Sb l i_1) * t_RT a b i_1 i_2 + ∑ i_1 ∈ range p_r, ∑ i_2 ∈ range b_n, (2 * ∑ l ∈ range b_n, t_T i j i_2 l * t_Sbp l i_1 + ∑ q ∈ range p_r, t_U i j q i_2 * t_S q i_1) * t_RU a b i_1 i_2 = …
  rsimp [RT_eq H, RU_eq H, Sb_eq H, Sbp_eq H, tS_eq H, add_mul, sum_add_distrib, pr, PR]
  simp only [show ∀ l k, Tc i j l k = t_T i j k l from fun _ _ => rfl]
  refine congrArg₂ _ ?_ (congrArg₂ _ ?_ ?_) <;> sum_ring
theorem RW_eq (hi : i < 8) (hj : j < 8) (X : ℕ → ℝ) : ∑ k ∈ range b_n, X k * t_RW i j q k =
    ∑ a ∈ range 8, ∑ b ∈ range 8, ip (φ i) (φ a) * ip (φ j) (φ b) * (2 * PR X (t_U a b q) - PR X (t_U b a q)) := by
  rsimp [t_RW, RU_eq H, tS8 H, PR, mul_sum, ← sum_sub_distrib]; /-> ⊢ ∑ i_1 ∈ range b_n, ∑ i_2 ∈ range 8, ∑ i_3 ∈ range 8, X i_1 * ((ip (φ i)) (φ i_2) * ((ip (φ j)) (φ i_3) * (2 * Rm (t_U i_2 i_3 q) i_1 - Rm (t_U i_3 i_2 q) i_1))) = ∑ i_1 ∈ range 8, ∑ i_2 ∈ range 8, ∑ i_3 ∈ range b_n, (ip (φ i)) (φ i_1) * (ip (φ j)) (φ i_2) * (2 * (X i_3 * Rm (t_U i_1 i_2 q) i_3) - X i_3 * Rm (t_U i_2 i_1 q) i_3) -/ sum_perm
theorem tau_le (Ψ : Fock) (h : dt Ψ Ψ = 1) : ∑ σ ∈ range 2, pr b_n b_n t_R (fun k l => dt (tauk Ψ σ k) (tauk Ψ σ l)) ≤
    F4 8 8 (fun a b c d => DD Ψ a b c d) t_E2 - (2 * pr b_n p_r t_cp (gbφ Ψ) + pr p_r p_r t_hP (gφ Ψ)) +
    (t_k1 * (1 / 2 * F4 8 p_r (GT Ψ) t_Ct + 2 * (F4 8 p_r (GS Ψ) t_Cs + 2 * pr 8 p_r t_Cv (gφ Ψ) + t_Cc)) + t_k2 * pr b_n b_n t_Co (gbb Ψ)) := by
  obtain ⟨L, hL⟩ := psd_factor H.T.2.2.1 fun i _ j _ => by simp only [t_R, tr_comm i]
  --> L : ℕ → Fin b_n → ℝ;  hL : ∀ i < b_n, ∀ j < b_n, t_R i j = ∑ a, L i a * L j a
  obtain ⟨av, hav⟩ : ∃ av : ((ℕ → ℝ) → ℝ) → ℝ, ∀ f, av f = ∑ ν, f (L · ν) := ⟨_, fun _ => rfl⟩
  have a1 (f g : (ℕ → ℝ) → ℝ) : av (fun ρ => f ρ + g ρ) = av f + av g := by simp only [hav, sum_add_distrib]
  have a2 (f g : (ℕ → ℝ) → ℝ) : av (fun ρ => f ρ - g ρ) = av f - av g := by simp only [hav, sum_sub_distrib]
  have a3 (c : ℝ) (f : (ℕ → ℝ) → ℝ) : av (fun ρ => c * f ρ) = c * av f := by simp only [hav, mul_sum]
  have a4 (c : ℝ) (f : (ℕ → ℝ) → ℝ) : av (fun ρ => f ρ * c) = av f * c := by simp only [hav, sum_mul]
  have a5 (n : ℕ) (f : ℕ → (ℕ → ℝ) → ℝ) : av (fun ρ => ∑ i ∈ range n, f i ρ) = ∑ i ∈ range n, av (f i) := by simp only [hav]; /-> ⊢ (∑ ν, ∑ i ∈ range n, f i fun x => L x ν) = ∑ i ∈ range n, ∑ ν, f i fun x => L x ν -/ exact sum_comm
  have a0 {k l : ℕ} (hk : k < b_n) (hl : l < b_n) : av (fun ρ => ρ k * ρ l) = t_R k l := by rw [hav]; /-> ⊢ ∑ ν, (fun x => L x ν) k * (fun x => L x ν) l = t_R k l -/ exact (hL k hk l hl).symm
  have a8 (K : ℕ → ℕ → ℝ) : av (fun ρ => pr b_n b_n (fun k l => ρ k * ρ l) K) = pr b_n b_n t_R K := by unfold pr; /-> ⊢ (av fun ρ => ∑ k ∈ range b_n, ∑ l ∈ range b_n, (fun k l => ρ k * ρ l) k l * K k l) = ∑ k ∈ range b_n, ∑ l ∈ range b_n, t_R k l * K k l -/ rsimp [a5, a4, a0]
  have a6 (X Y : ℕ → ℝ) : av (fun ρ => dot ρ X * dot ρ Y) = PR X Y := by
    refine Eq.trans (congrArg av (funext fun ρ => ?_)) ((a8 fun k l => X k * Y l).trans ?_) <;> simp only [dot, pr, PR, Rm] <;> sum_ring
  have a7 (B : V →ₗ[ℝ] V →ₗ[ℝ] ℝ) (n m : ℕ) (X Y : ℕ → ℕ → ℝ) (e f : ℕ → V) :
      av (fun ρ => B (comb n (fun l => dot ρ (X l)) e) (comb m (fun l => dot ρ (Y l)) f)) = pr n m (fun k l => PR (X k) (Y l)) fun k l => B (e k) (f l) := by
    trans av fun ρ => pr n m (fun k l => dot ρ (X k) * dot ρ (Y l)) fun k l => B (e k) (f l)
    --> ⊢ … = av fun ρ => pr n m (fun k l => dot ρ (X k) * dot ρ (Y l)) fun k l => (B (e k)) (f l)
    · congr 1; ext ρ; unfold comb pr; lin; /-> ρ : ℕ → ℝ  ⊢ ∑ i ∈ range m, dot ρ (Y i) * ∑ i_1 ∈ range n, dot ρ (X i_1) * (B (e i_1)) (f i) = ∑ i ∈ range n, ∑ i_1 ∈ range m, dot ρ (X i) * dot ρ (Y i_1) * (B (e i)) (f i_1) -/ sum_ring
    --> ⊢ (av fun ρ => pr n m (fun k l => dot ρ (X k) * dot ρ (Y l)) fun k l => (B (e k)) (f l)) = …
    · simp only [pr, a5, a4, a6]
  have a9 (o r : ℕ) (f : ℕ → ℕ → ℕ → ℕ → (ℕ → ℝ) → ℝ) : av (fun ρ => sum4 o r fun a b c d => f a b c d ρ) = sum4 o r fun a b c d => av (f a b c d) := by
    simp only [sum4, a5]
  have mono {f g : (ℕ → ℝ) → ℝ} (h : ∀ ρ, f ρ ≤ g ρ) : av f ≤ av g := by simp only [hav]; /-> ⊢ (∑ ν, f fun x => L x ν) ≤ ∑ ν, g fun x => L x ν -/ exact sum_le_sum fun _ _ => h _
  have main := mono fun ρ => anti2 Ψ φ h (fun i j => comb b_n (fun l => dot ρ (Tc i j l)) bq) (fun i j => comb p_r (fun p => dot ρ (t_U i j p)) φ)
    (fun i => dot ρ (t_l i)) (posi_pos (t_par 4)) (posi_pos (t_par 5)) (psd_congr H.T.2.2.2.1 fun i hi j hj => by rw [tS8 H hi hj])
    (fun i j => posi (t_om i j)) (fun _ _ => posi_pos _) H.T.2.2.2.2.1
  refine le_of_eq_of_le ?_ (main.trans_eq ?_) <;> clear main
  --> ⊢ … = av fun ρ => ∑ σ ∈ range 2, (dt (tauv Ψ φ σ (fun i j => comb b_n (fun l => dot ρ (Tc i j l)) bq + comb p_r (fun p => dot ρ (t_U i j p)) φ) fun i => dot ρ (t_l i))) (tauv Ψ φ σ (fun i j => comb b_n (fun l => dot ρ (Tc i j l)) bq + comb p_r (fun p => dot ρ (t_U i j p)) φ) fun i => dot ρ (t_l i))
  · rw [a5]; refine pull1 fun σ _ => ?_
    --> σ : ℕ;  x✝ : σ ∈ range 2  ⊢ (pr b_n b_n t_R …) = av fun ρ => …
    rw [← a8]; congr 1; ext ρ
    --> ρ : ℕ → ℝ  ⊢ (pr b_n b_n (fun k l => ρ k * ρ l) …) = …
    have : tauv Ψ φ σ (fun i j => comb b_n (fun l => dot ρ (Tc i j l)) bq + comb p_r (fun p => dot ρ (t_U i j p)) φ) (fun i => dot ρ (t_l i)) =
        ∑ k ∈ range b_n, ρ k • tauk Ψ σ k := by
      simp only [tauk, tauv, smul_sum]
      --> ⊢ ∑ i ∈ range 8, ∑ i_1 ∈ range 8, xv Ψ σ (φ i) (φ i_1) (comb b_n (fun l => dot ρ (Tc i i_1 l)) bq + comb p_r (fun p => dot ρ (t_U i i_1 p)) φ) (dot ρ (t_l i)) = ∑ i ∈ range b_n, ∑ i_1 ∈ range 8, ∑ x ∈ range 8, ρ i • xv Ψ σ (φ i_1) (φ x) (tt i i_1 x) (t_l i_1 i)
      refine pull2 fun i _ => pull2 fun j _ => ?_
      --> i : ℕ;  x✝¹ : i ∈ range 8;  j : ℕ;  x✝ : j ∈ range 8
      --> ⊢ xv Ψ σ (φ i) (φ j) (comb b_n (fun l => dot ρ (Tc i j l)) bq + comb p_r (fun p => dot ρ (t_U i j p)) φ) (dot ρ (t_l i)) = ∑ j_1 ∈ range b_n, ρ j_1 • xv Ψ σ (φ i) (φ j) (tt j_1 i j) (t_l i j_1)
      have e : comb b_n (fun l => dot ρ (Tc i j l)) bq + comb p_r (fun p => dot ρ (t_U i j p)) φ = ∑ k ∈ range b_n, ρ k • tt k i j := by
        simp only [tt, smul_add, sum_add_distrib, comb, dot]; /-> ⊢ ∑ p ∈ range b_n, (∑ k ∈ range b_n, ρ k * Tc i j p k) • bq p + ∑ p ∈ range p_r, (∑ k ∈ range b_n, ρ k * t_U i j p k) • φ p = ∑ x ∈ range b_n, ρ x • ∑ i_1 ∈ range b_n, Tc i j i_1 x • bq i_1 + ∑ x ∈ range b_n, ρ x • ∑ i_1 ∈ range p_r, t_U i j i_1 x • φ i_1 -/ congr 1 <;> sum_ring
      rw [e]; simp only [xv, smul_sub, sum_sub_distrib, dot]; lin; /-> ⊢ ∑ i_1 ∈ range 2, ∑ i_2 ∈ range b_n, ρ i_2 • ((cr i_1) (tt i_2 i j)) (((an i_1) (φ j)) (((an σ) (φ i)) Ψ)) - (∑ k ∈ range b_n, ρ k * t_l i k) • ((an σ) (φ i)) Ψ = ∑ x ∈ range b_n, ρ x • ∑ τ ∈ range 2, ((cr τ) (tt x i j)) (((an τ) (φ j)) (((an σ) (φ i)) Ψ)) - ∑ x ∈ range b_n, ρ x • t_l i x • ((an σ) (φ i)) Ψ -/ congr 1 <;> sum_ring
    rw [this, pr]; lin; /-> ⊢ ∑ k ∈ range b_n, ∑ l ∈ range b_n, ρ k * ρ l * (dt (tauk Ψ σ k)) (tauk Ψ σ l) = ∑ i ∈ range b_n, ρ i * ∑ i_1 ∈ range b_n, ρ i_1 * (dt (tauk Ψ σ i_1)) (tauk Ψ σ i) -/ sum_ring
  rw [a1, a2, a1, a1, a3, a3, a3]
  refine congrArg₂ _ (congrArg₂ _ ?_ (congrArg₂ _ (congrArg _ ?_) ?_)) (congrArg₂ _ (congrArg _ ?_) (congrArg _ ?_))
  --> ⊢ (av fun ρ => s8 fun i j k l => ((ip (comb b_n (fun l => dot ρ (Tc i j l)) bq)) (comb b_n (fun l_1 => dot ρ (Tc k l l_1)) bq) + (2 * (ip (comb b_n (fun l => dot ρ (Tc i j l)) bq)) (comb p_r (fun p => dot ρ (t_U k l p)) φ) + (ip (comb p_r (fun p => dot ρ (t_U i j p)) φ)) (comb p_r (fun p => dot ρ (t_U k l p)) φ))) * ((DD Ψ (φ i) (φ j)) (φ k)) (φ l)) = …
  · simp only [s8, a9, a4, a1, a3, a7]
    --> ⊢ (sum4 8 8 fun a b c d => ((pr b_n b_n (fun k l => PR (Tc a b k) (Tc c d l)) fun k l => (ip (bq k)) (bq l)) + ((2 * pr b_n p_r (fun k l => PR (Tc a b k) (t_U c d l)) fun k l => (ip (bq k)) (φ l)) + pr p_r p_r (fun k l => PR (t_U a b k) (t_U c d l)) fun k l => (ip (φ k)) (φ l))) * ((DD Ψ (φ a) (φ b)) (φ c)) (φ d)) = …
    exact sum4_congr fun i hi j hj a ha b hb => by rw [E2_eq H hi hj ha hb]
  --> ⊢ (av fun ρ => Th Ψ φ (fun i j => comb b_n (fun l => dot ρ (Tc i j l)) bq) fun i j => comb p_r (fun p => dot ρ (t_U i j p)) φ) = pr b_n p_r t_cp (gbφ Ψ)
  · have e (i j l q : ℕ) (hi : i < 8) (hj : j < 8) (hl : l < b_n) := (colT H hi hj hl (t_RW i j q)).trans (RW_eq H hi hj (Tc i j l))
    --> e : ∀ (i j l q : ℕ), i < 8 → j < 8 → l < b_n → ∑ s ∈ range (t_n j i l), t_T i j (t_i j i l s) l * t_RW i j q (t_i j i l s) = ∑ a ∈ range 8, ∑ b ∈ range 8, (ip (φ i)) (φ a) * (ip (φ j)) (φ b) * (2 * PR (Tc i j l) (t_U a b q) - PR (Tc i j l) (t_U b a q))
    simp only [Th, s8, a9, a2, a3, a7]; simp only [sum4, ← pr_mul, ← pr_sub, ← pr_sum]
    --> ⊢ (pr b_n p_r (fun k l => ∑ i ∈ range 8, ∑ i_1 ∈ range 8, ∑ i_2 ∈ range 8, ∑ i_3 ∈ range 8, (ip (φ i)) (φ i_2) * (ip (φ i_1)) (φ i_3) * (2 * PR (Tc i i_1 k) (t_U i_2 i_3 l) - PR (Tc i i_1 k) (t_U i_3 i_2 l))) fun k l => ((ga Ψ) (bq k)) (φ l)) = pr b_n p_r t_cp (gbφ Ψ)
    rsimp [pr, t_cp, e, gbφ]
  --> ⊢ (av fun ρ => Th Ψ φ (fun i j => comb p_r (fun p => dot ρ (t_U i j p)) φ) fun i j => comb p_r (fun p => dot ρ (t_U i j p)) φ) = pr p_r p_r t_hP (gφ Ψ)
  · have e (i j p q : ℕ) (hi : i < 8) (hj : j < 8) := (rows H hi hj (t_U i j p) (t_RW i j q)).trans (RW_eq H hi hj _)
    --> e : ∀ (i j p q : ℕ), i < 8 → j < 8 → ∑ s ∈ range (t_rn i j), t_U i j p (t_ri i j s) * t_RW i j q (t_ri i j s) = ∑ a ∈ range 8, ∑ b ∈ range 8, (ip (φ i)) (φ a) * (ip (φ j)) (φ b) * (2 * PR (t_U i j p) (t_U a b q) - PR (t_U i j p) (t_U b a q))
    simp only [Th, s8, a9, a2, a3, a7]; simp only [sum4, ← pr_mul, ← pr_sub, ← pr_sum]
    --> ⊢ (pr p_r p_r (fun k l => ∑ i ∈ range 8, ∑ i_1 ∈ range 8, ∑ i_2 ∈ range 8, ∑ i_3 ∈ range 8, (ip (φ i)) (φ i_2) * (ip (φ i_1)) (φ i_3) * (2 * PR (t_U i i_1 k) (t_U i_2 i_3 l) - PR (t_U i i_1 k) (t_U i_3 i_2 l))) fun k l => ((ga Ψ) (φ k)) (φ l)) = pr p_r p_r t_hP (gφ Ψ)
    rsimp [pr, t_hP, e, gφ]
  --> ⊢ (av fun ρ => ∑ j ∈ range 8, ∑ σ ∈ range 2, ∑ τ ∈ range 2, (dt (Yv Ψ φ σ τ (fun i j => comb p_r (fun p => dot ρ (t_U i j p)) φ) (fun i => dot ρ (t_l i)) j)) (Yv Ψ φ σ τ (fun i j => comb p_r (fun p => dot ρ (t_U i j p)) φ) (fun i => dot ρ (t_l i)) j)) = 1 / 2 * F4 8 p_r (GT Ψ) t_Ct + …
  · have y (ρ : ℕ → ℝ) (i j p : ℕ) : dot ρ (t_U i j p) / 2 - dot ρ (t_U j i p) = dot ρ (t_Y i j p) := by
      simp only [dot, t_Y, sum_div, ← sum_sub_distrib]; /-> ⊢ ∑ x ∈ range b_n, (ρ x * t_U i j p x / 2 - ρ x * t_U j i p x) = ∑ k ∈ range b_n, ρ k * (t_U i j p k / 2 - t_U j i p k) -/ sum_perm
    have z (ρ : ℕ → ℝ) (j : ℕ) : 8 * dot ρ (t_l j) = dot ρ (8 * t_l j ·) := by unfold dot; /-> ⊢ 8 * ∑ k ∈ range b_n, ρ k * t_l j k = ∑ k ∈ range b_n, ρ k * (fun x => 8 * t_l j x) k -/ sum_ring
    have Y (ρ : ℕ → ℝ) := Yp_eq Ψ φ h p_r (fun i j p => dot ρ (t_U i j p)) (fun i => dot ρ (t_l i))
    simp only [Y, y, z]; simp only [a5, a1, a3, a4, a6, a9]
    --> ⊢ ∑ i ∈ range 8, ((1 / 2 * sum4 8 p_r fun a b c d => PR (t_U a i b) (t_U c i d) * GT Ψ (φ a) (φ b) (φ c) (φ d)) + 2 * ((sum4 8 p_r fun a b c d => PR (t_Y a i b) (t_Y c i d) * GS Ψ (φ a) (φ b) (φ c) (φ d)) + 2 * ∑ i_1 ∈ range 8, ∑ i_2 ∈ range p_r, PR (fun x => 8 * t_l i x) (t_Y i_1 i i_2) * ((ga Ψ) (φ i_1)) (φ i_2) + PR (fun x => 8 * t_l i x) fun x => 8 * t_l i x)) = …
    simp only [sum_add_distrib, ← mul_sum]
    --> ⊢ (1 / 2 * ∑ i ∈ range 8, …) + 2 * ((∑ x ∈ range 8, sum4 8 p_r fun a b c d => PR (t_Y a x b) (t_Y c x d) * GS Ψ (φ a) (φ b) (φ c) (φ d)) + 2 * ∑ i ∈ range 8, … + ∑ x ∈ range 8, PR (fun x_1 => 8 * t_l x x_1) fun x_1 => 8 * t_l x x_1) = …
    have e1 (i j p a q : ℕ) (hi : i < 8) (hj : j < 8) := rows H hi hj (t_U i j p) (t_RU a j q)
    --> e1 : ∀ (i j p a q : ℕ), i < 8 → j < 8 → ∑ s ∈ range (t_rn i j), t_U i j p (t_ri i j s) * t_RU a j q (t_ri i j s) = ∑ k ∈ range b_n, t_U i j p k * t_RU a j q k
    have e2 (i j p a q : ℕ) (hi : i < 8) (hj : j < 8) := rows H hi hj (t_Y i j p) (t_RY a j q)
    --> e2 : ∀ (i j p a q : ℕ), i < 8 → j < 8 → ∑ s ∈ range (t_rn i j), t_Y i j p (t_ri i j s) * t_RY a j q (t_ri i j s) = ∑ k ∈ range b_n, t_Y i j p k * t_RY a j q k
    refine congrArg₂ _ (congrArg _ ?_) (congrArg _ (congrArg₂ _ (congrArg₂ _ ?_ (congrArg _ ?_)) rfl))
    --> ⊢ (∑ i ∈ range 8, …) = F4 8 p_r (GT Ψ) t_Ct
    · rw [← sum4_sum]; refine sum4_congr fun i hi p _ a ha q _ => ?_
      --> i : ℕ;  hi : i < 8;  p : ℕ;  x✝¹ : p < p_r;  a : ℕ;  ha : a < 8;  q : ℕ;  x✝ : q < p_r
      --> ⊢ ∑ i_1 ∈ range 8, PR (t_U i i_1 p) (t_U a i_1 q) * GT Ψ (φ i) (φ p) (φ a) (φ q) = t_Ct i p a q * GT Ψ (φ i) (φ p) (φ a) (φ q)
      rw [t_Ct, sum_mul]; /-> ⊢ … = ∑ i_1 ∈ range 8, (∑ s ∈ range (t_rn i i_1), t_U i i_1 p (t_ri i i_1 s) * t_RU a i_1 q (t_ri i i_1 s)) * GT Ψ (φ i) (φ p) (φ a) (φ q) -/ exact range_congr fun j hj => by rw [e1 i j p a q hi hj, RU_eq H ha hj]; /-> j : ℕ;  hj : j < 8  ⊢ PR (t_U i j p) (t_U a j q) * GT Ψ (φ i) (φ p) (φ a) (φ q) = (∑ k ∈ range b_n, t_U i j p k * Rm (t_U a j q) k) * GT Ψ (φ i) (φ p) (φ a) (φ q) -/ rfl
    --> ⊢ … = F4 8 p_r (GS Ψ) t_Cs
    · rw [← sum4_sum]; refine sum4_congr fun i hi p _ a ha q _ => ?_
      --> i : ℕ;  hi : i < 8;  p : ℕ;  x✝¹ : p < p_r;  a : ℕ;  ha : a < 8;  q : ℕ;  x✝ : q < p_r
      --> ⊢ ∑ i_1 ∈ range 8, PR (t_Y i i_1 p) (t_Y a i_1 q) * GS Ψ (φ i) (φ p) (φ a) (φ q) = t_Cs i p a q * GS Ψ (φ i) (φ p) (φ a) (φ q)
      rw [t_Cs, sum_mul]; /-> ⊢ … = ∑ i_1 ∈ range 8, (∑ s ∈ range (t_rn i i_1), t_Y i i_1 p (t_ri i i_1 s) * t_RY a i_1 q (t_ri i i_1 s)) * GS Ψ (φ i) (φ p) (φ a) (φ q) -/ exact range_congr fun j hj => by rw [e2 i j p a q hi hj, RY_eq H ha hj]; /-> j : ℕ;  hj : j < 8  ⊢ PR (t_Y i j p) (t_Y a j q) * GS Ψ (φ i) (φ p) (φ a) (φ q) = (∑ k ∈ range b_n, t_Y i j p k * Rm (t_Y a j q) k) * GS Ψ (φ i) (φ p) (φ a) (φ q) -/ rfl
    --> ⊢ … = pr 8 p_r t_Cv (gφ Ψ)
    · rw [sum_comm]; refine range_congr fun i hi => ?_
      --> i : ℕ;  hi : i < 8
      --> ⊢ ∑ x ∈ range 8, ∑ i_1 ∈ range p_r, PR (fun x_1 => 8 * t_l x x_1) (t_Y i x i_1) * ((ga Ψ) (φ i)) (φ i_1) = ∑ l ∈ range p_r, t_Cv i l * gφ Ψ i l
      rw [sum_comm]; refine range_congr fun p _ => ?_
      --> p : ℕ;  x✝ : p < p_r
      --> ⊢ ∑ x ∈ range 8, PR (fun x_1 => 8 * t_l x x_1) (t_Y i x p) * ((ga Ψ) (φ i)) (φ p) = t_Cv i p * gφ Ψ i p
      rw [t_Cv, sum_mul]; /-> ⊢ … = ∑ i_1 ∈ range 8, (∑ k ∈ range b_n, 8 * t_l i_1 k * t_RY i i_1 p k) * gφ Ψ i p -/ exact range_congr fun j hj => by rw [RY_eq H hi hj]; /-> j : ℕ;  hj : j < 8  ⊢ PR (fun x => 8 * t_l j x) (t_Y i j p) * ((ga Ψ) (φ i)) (φ p) = (∑ k ∈ range b_n, 8 * t_l j k * Rm (t_Y i j p) k) * gφ Ψ i p -/ rfl
  --> ⊢ (av fun ρ => ∑ j ∈ range 8, ∑ i ∈ range 8, posi (t_om i j) * (ip (φ i)) (φ i) * (3 * ((ga Ψ) (comb b_n (fun l => dot ρ (Tc i j l)) bq)) (comb b_n (fun l => dot ρ (Tc i j l)) bq) - 4 * ((ga Ψ) (comb b_n (fun l => dot ρ (Tc i j l)) bq)) (comb b_n (fun l => dot ρ (Tc j i l)) bq) + 4 * ((ga Ψ) (comb b_n (fun l => dot ρ (Tc j i l)) bq)) (comb b_n (fun l => dot ρ (Tc j i l)) bq))) = pr b_n b_n t_Co (gbb Ψ)
  · have e (i j a b l m : ℕ) (hi : i < 8) (hj : j < 8) (ha : a < 8) (hb : b < 8) (hl : l < b_n) (hm : m < b_n) : t_TRT i j a b l m = PR (Tc i j l) (Tc a b m) := by
      rw [t_TRT, colT H hi hj hl, RT_eq H ha hb hm]; /-> ⊢ ∑ l_1 ∈ range b_n, t_T i j l_1 l * Rm (Tc a b m) l_1 = PR (Tc i j l) (Tc a b m) -/ rfl
    simp only [a5, a1, a2, a3, a7]; simp only [← pr_mul, ← pr_sub, ← pr_add, ← pr_sum]
    --> ⊢ (pr b_n b_n (fun k l => ∑ i ∈ range 8, ∑ i_1 ∈ range 8, posi (t_om i_1 i) * (ip (φ i_1)) (φ i_1) * (3 * PR (Tc i_1 i k) (Tc i_1 i l) - 4 * PR (Tc i_1 i k) (Tc i i_1 l) + 4 * PR (Tc i i_1 k) (Tc i i_1 l))) fun k l => ((ga Ψ) (bq k)) (bq l)) = pr b_n b_n t_Co (gbb Ψ)
    rsimp [pr, t_Co, e, gbb, t_w, tS8 H]
end

def hu (v m : ℕ) : V := ∑ k ∈ range b_n, h_u v m k • bq k
def Gem (B : V → V → ℝ) (i j : ℕ) : ℝ := pr b_n b_n (t_g i j) (fun k l => B (b_b k) (b_b l)) + pr p_r p_r (t_Lam i j) fun p q => B (φ p) (φ q)
theorem tg_swap (i j k l : ℕ) : t_g j i l k = t_g i j k l := by
  simp only [t_g, tr_comm j, h_G, mul_comm (h_u _ _ l)]; /-> ⊢ t_T j i l k + t_T i j k l + ∑ i_1 ∈ range 4, h_la i_1 (tr i j) * ∑ i ∈ range h_n, h_g i_1 i * (h_u i_1 i k * h_u i_1 i l) = t_T i j k l + t_T j i l k + ∑ v ∈ range 4, h_la v (tr i j) * ∑ m ∈ range h_n, h_g v m * (h_u v m k * h_u v m l) -/ ring
theorem Gem_eq (H : HT) (B : V →ₗ[ℝ] V →ₗ[ℝ] ℝ) {i j : ℕ} (hi : i < 8) (hj : j < 8) : Gem (fun u v => B u v) i j =
    ∑ k ∈ range b_n, B (bq k) (tt k i j) + ∑ k ∈ range b_n, B (tt k j i) (bq k) +
    ∑ v ∈ range 4, h_la v (tr i j) * ∑ m ∈ range h_n, h_g v m * B (hu v m) (hu v m) + pr p_r p_r (t_Om i j) fun p q => B (φ p) (φ q) := by
  have e (k : ℕ) : b_b k = bq k + comb p_r (t_pi k) φ := by simp [bq, comb]
  have o (p q : ℕ) := rows H hi hj (t_U i j q) (t_pi · p)
  --> o : ∀ (p q : ℕ), ∑ s ∈ range (t_rn i j), t_U i j q (t_ri i j s) * t_pi (t_ri i j s) p = ∑ k ∈ range b_n, t_U i j q k * t_pi k p
  have e1 : pr b_n b_n (t_g i j) (fun k l => B (bq k) (bq l)) = ∑ k ∈ range b_n, B (bq k) (comb b_n (fun l => Tc i j l k) bq) +
      ∑ k ∈ range b_n, B (comb b_n (fun l => Tc j i l k) bq) (bq k) + ∑ v ∈ range 4, h_la v (tr i j) * ∑ m ∈ range h_n, h_g v m * B (hu v m) (hu v m) := by
    unfold t_g; rw [pr_add, pr_add]; simp only [pr, comb, hu, Tc, h_G]; lin
    refine congrArg₂ _ (congrArg₂ _ ?_ ?_) ?_ <;> sum_ring
  have e2 : pr b_n b_n (t_g i j) (fun k l => B (bq k) (comb p_r (t_pi l) φ)) = ∑ k ∈ range b_n, B (bq k) (comb p_r (fun p => t_U i j p k) φ) := by
    rsimp [tU_eq H, pr, comb]; lin; /-> ⊢ ∑ i_1 ∈ range b_n, ∑ i_2 ∈ range b_n, t_g i j i_1 i_2 * ∑ i ∈ range p_r, t_pi i_2 i * (B (bq i_1)) (φ i) = ∑ i_1 ∈ range b_n, ∑ i_2 ∈ range p_r, (∑ l ∈ range b_n, t_g i j i_1 l * t_pi l i_2) * (B (bq i_1)) (φ i_2) -/ sum_ring
  have e3 : pr b_n b_n (t_g i j) (fun k l => B (comb p_r (t_pi k) φ) (bq l)) = ∑ k ∈ range b_n, B (comb p_r (fun p => t_U j i p k) φ) (bq k) := by
    rsimp [tU_eq H, pr, comb, tg_swap i j]; lin; /-> ⊢ ∑ i_1 ∈ range b_n, ∑ i_2 ∈ range b_n, t_g i j i_1 i_2 * ∑ i ∈ range p_r, t_pi i_1 i * (B (φ i)) (bq i_2) = ∑ i_1 ∈ range b_n, ∑ i_2 ∈ range p_r, (∑ i_3 ∈ range b_n, t_g i j i_3 i_1 * t_pi i_3 i_2) * (B (φ i_2)) (bq i_1) -/ sum_ring
  have e4 : pr b_n b_n (t_g i j) (fun k l => B (comb p_r (t_pi k) φ) (comb p_r (t_pi l) φ)) + pr p_r p_r (t_Lam i j) (fun p q => B (φ p) (φ q)) =
      pr p_r p_r (t_Om i j) fun p q => B (φ p) (φ q) := by
    unfold t_Om; rw [pr_add]; congr 1; simp only [o]; rsimp [tU_eq H, pr, comb]; lin; /-> ⊢ ∑ i_1 ∈ range b_n, ∑ i_2 ∈ range b_n, t_g i j i_1 i_2 * ∑ i ∈ range p_r, t_pi i_2 i * ∑ i_3 ∈ range p_r, t_pi i_1 i_3 * (B (φ i_3)) (φ i) = ∑ i_1 ∈ range p_r, ∑ i_2 ∈ range p_r, (∑ i_3 ∈ range b_n, (∑ l ∈ range b_n, t_g i j i_3 l * t_pi l i_2) * t_pi i_3 i_1) * (B (φ i_1)) (φ i_2) -/ sum_ring
  simp only [Gem, e, tt, map_add, LinearMap.add_apply, pr, mul_add, sum_add_distrib] at e1 e2 e3 e4 ⊢
  --> e1 : ∑ i_1 ∈ range b_n, ∑ i_2 ∈ range b_n, t_g i j i_1 i_2 * (B (bq i_1)) (bq i_2) = …
  --> e2 : ∑ i_1 ∈ range b_n, ∑ i_2 ∈ range b_n, t_g i j i_1 i_2 * (B (bq i_1)) (comb p_r (t_pi i_2) φ) = …
  --> e3 : ∑ i_1 ∈ range b_n, ∑ i_2 ∈ range b_n, t_g i j i_1 i_2 * (B (comb p_r (t_pi i_1) φ)) (bq i_2) = …
  --> e4 : ∑ i_1 ∈ range b_n, ∑ i_2 ∈ range b_n, t_g i j i_1 i_2 * (B (comb p_r (t_pi i_1) φ)) (comb p_r (t_pi i_2) φ) + ∑ i_1 ∈ range p_r, ∑ i_2 ∈ range p_r, t_Lam i j i_1 i_2 * (B (φ i_1)) (φ i_2) = ∑ i_1 ∈ range p_r, ∑ i_2 ∈ range p_r, t_Om i j i_1 i_2 * (B (φ i_1)) (φ i_2)
  --> ⊢ (long)
  linarith
theorem couple (Ψ : Fock) : ∑ i ∈ range 8, ∑ j ∈ range 8, ∑ k ∈ range b_n, DD Ψ (φ i) (φ j) (bq k) (tt k i j) =
    ∑ σ ∈ range 2, ∑ k ∈ range b_n, dt (an σ (bq k) Ψ) (tauk Ψ σ k) + 8 * pr b_n 8 (fun k i => t_l i k) (gbφ Ψ) := by
  refine eq_add_of_sub_eq ?_
  --> ⊢ … - … = ∑ σ ∈ range 2, ∑ k ∈ range b_n, (dt (((an σ) (bq k)) Ψ)) (tauk Ψ σ k)
  simp only [tauk, tauv, xv, DD_eq, pr, gbφ, ga_eq]; lin2
  simp only [sum_sub_distrib, adj', dt_comm (an _ (φ _) (an _ (φ _) Ψ)), sum_const, card_range, nsmul_eq_mul, Nat.cast_ofNat]
  congr 1 <;> sum_ring
theorem holes (H : HT) (Ψ : Fock) (h : dt Ψ Ψ = 1) :
    0 ≤ ∑ i ∈ range 8, ∑ j ∈ range 8, ∑ v ∈ range 4, h_la v (tr i j) * ∑ m ∈ range h_n, h_g v m * DD Ψ (φ i) (φ j) (hu v m) (hu v m)
      + F4 8 8 (QQ Ψ) h_Q - 2 * pr b_n 8 h_cp (gbφ Ψ) + h_c + pr b_n b_n h_Co (gbb Ψ) := by
  have r8 := (sizes H.L).2
  --> r8 : 8 ≤ p_r
  have so (v m i : ℕ) (hi : i < 8) : ip (hu v m) (φ i) = h_So v m i := by unfold hu h_So; lin; /-> ⊢ ∑ i_1 ∈ range b_n, h_u v m i_1 * (ip (bq i_1)) (φ i) = ∑ k ∈ range b_n, h_u v m k * t_Sbp k i -/ rsimp [Sbp_eq H]
  have ss (v m k : ℕ) : ip (hu v m) (hu v k) = h_S v m k := by unfold hu h_S h_Sb; lin; /-> ⊢ ∑ i ∈ range b_n, h_u v k i * ∑ i_1 ∈ range b_n, h_u v m i_1 * (ip (bq i_1)) (bq i) = ∑ l ∈ range b_n, h_u v k l * ∑ k ∈ range b_n, h_u v m k * t_Sb k l -/ rsimp [Sb_eq H]
  refine (sum_nonneg (s := range 4) fun v _ => hole Ψ φ h (fun i j => h_la v (tr i j)) (fun i j => by rw [tr_comm]) h_n (h_g v) (hu v) (posi_pos (t_par v))).trans_eq ?_
  rsimp [so, ss]; simp only [← h_q.eq_1, ← h_M.eq_1]
  simp only [h_c, mul_sub, sum_add_distrib, sum_sub_distrib]
  have {a b c d e f a' b' d' f' : ℝ} (h1 : a = a') (h2 : b = b') (h3 : d = d') (h4 : f = f') : a + b + (c - d) + e + f = a' + b' - d' + (c + e) + f' := by linarith
  apply this
  --> ⊢ ∑ x ∈ range 4, ∑ i ∈ range 8, ∑ j ∈ range 8, h_la x (tr i j) * ∑ m ∈ range h_n, h_g x m * ((DD Ψ (φ i) (φ j)) (hu x m)) (hu x m) = …
  · sum_perm
  --> ⊢ (∑ x ∈ range 4, posi (t_par x) / 2 * s8 fun i j k l => h_la x (tr i j) * h_la x (tr k l) * QQ Ψ (φ i) (φ j) (φ k) (φ l)) = F4 8 8 (QQ Ψ) h_Q
  · simp only [F4, s8, sum4, h_Q]; /-> ⊢ ∑ i ∈ range 4, posi (t_par i) / 2 * ∑ i_1 ∈ range 8, ∑ i_2 ∈ range 8, ∑ i_3 ∈ range 8, ∑ i_4 ∈ range 8, h_la i (tr i_1 i_2) * h_la i (tr i_3 i_4) * QQ Ψ (φ i_1) (φ i_2) (φ i_3) (φ i_4) = ∑ p ∈ range 8, ∑ q ∈ range 8, ∑ s ∈ range 8, ∑ t ∈ range 8, (∑ v ∈ range 4, posi (t_par v) / 2 * (h_la v (tr p q) * h_la v (tr s t))) * QQ Ψ (φ p) (φ q) (φ s) (φ t) -/ sum_ring
  --> ⊢ ∑ x ∈ range 4, 2 * ∑ x_1 ∈ range h_n, ∑ x_2 ∈ range 8, h_q x x_1 x_2 * ((ga Ψ) (hu x x_1)) (φ x_2) = 2 * pr b_n 8 h_cp (gbφ Ψ)
  · simp only [pr, h_cp, gbφ, hu]; lin; /-> ⊢ ∑ i ∈ range 4, 2 * ∑ i_1 ∈ range h_n, ∑ i_2 ∈ range 8, h_q i i_1 i_2 * ∑ i_3 ∈ range b_n, h_u i i_1 i_3 * ((ga Ψ) (bq i_3)) (φ i_2) = 2 * ∑ k ∈ range b_n, ∑ l ∈ range 8, (∑ v ∈ range 4, ∑ m ∈ range h_n, h_u v m k * h_q v m l) * ((ga Ψ) (bq k)) (φ l) -/ sum_ring
  --> ⊢ ∑ x ∈ range 4, ∑ i ∈ range h_n, ∑ i_1 ∈ range h_n, h_M x i i_1 * ((ga Ψ) (hu x i)) (hu x i_1) = pr b_n b_n h_Co (gbb Ψ)
  · simp only [pr, h_Co, h_Mu, gbb, hu]; lin; /-> ⊢ ∑ i ∈ range 4, ∑ i_1 ∈ range h_n, ∑ i_2 ∈ range h_n, h_M i i_1 i_2 * ∑ i_3 ∈ range b_n, h_u i i_2 i_3 * ∑ i_4 ∈ range b_n, h_u i i_1 i_4 * ((ga Ψ) (bq i_4)) (bq i_3) = ∑ k ∈ range b_n, ∑ l ∈ range b_n, (∑ v ∈ range 4, ∑ m ∈ range h_n, h_u v m k * ∑ k ∈ range h_n, h_M v m k * h_u v k l) * ((ga Ψ) (bq k)) (bq l) -/ sum_ring
theorem Gem_sum (H : HT) (Ψ : Fock) : ∑ i ∈ range 8, ∑ j ∈ range 8, Gem (fun u v => DD Ψ (φ i) (φ j) u v) i j =
    2 * ∑ i ∈ range 8, ∑ j ∈ range 8, ∑ k ∈ range b_n, DD Ψ (φ i) (φ j) (bq k) (tt k i j) +
    ∑ i ∈ range 8, ∑ j ∈ range 8, ∑ v ∈ range 4, h_la v (tr i j) * ∑ m ∈ range h_n, h_g v m * DD Ψ (φ i) (φ j) (hu v m) (hu v m) +
    ∑ i ∈ range 8, ∑ j ∈ range 8, pr p_r p_r (t_Om i j) (Dφ Ψ i j) := by
  rsimp [Gem_eq H, sum_add_distrib, two_mul]
  refine congrArg₂ _ (congrArg₂ _ (congrArg _ ?_) rfl) rfl
  --> ⊢ ∑ x ∈ range 8, ∑ x_1 ∈ range 8, ∑ k ∈ range b_n, ((DD Ψ (φ x) (φ x_1)) (tt k x_1 x)) (bq k) = ∑ x ∈ range 8, ∑ x_1 ∈ range 8, ∑ k ∈ range b_n, ((DD Ψ (φ x) (φ x_1)) (bq k)) (tt k x x_1)
  exact pull2 fun _ _ => pull1 fun _ _ => pull1 fun _ _ => DD_swap ..
end S
end
end

-- Module Baz
def Baz.Facts : Prop :=
  (∀ «s» : ℕ, «s» < (2 : ℕ) → (∀ «a» : ℕ, «a» < (36 : ℕ) → ((∀ «t» : ℕ, «t» < (Numerics.«z_n» «s» «a») → ((Numerics.«z_e» «s» «a» «t») < (Numerics.«tri» (Numerics.«b_n»)))) ∧ (∀ «e» : ℕ, «e» < (Numerics.«tri» (Numerics.«b_n»)) → (((Numerics.«z_Ga» «s» «a» «e») = (0 : ℝ)) ∨ … (the rest restates the numerics in Lean)
section
noncomputable section
namespace S
open QM Finset Numerics
attribute [local congr high] range_congr
theorem mxm {n : ℕ} {M X : ℕ → ℕ → ℝ} (hs : ∀ i j, M i j = M j i) (h1 : psd n fun i j => M i j - if i = j then 1 else 0)
    (h2 : psd n fun a b => M a b - ∑ i ∈ range n, ∑ j ∈ range n, M a i * X i j * M b j) (z : ℕ → ℝ) :
    ∃ y : ℕ → ℝ, quad n X z ≤ 2 * ∑ i ∈ range n, y i * z i - quad n M y := by
  let A : Matrix (Fin n) (Fin n) ℝ := .of fun i j => M i j
  have p : A.PosDef := by
    have := (Matrix.PosDef.one (n := Fin n) (R := ℝ)).add_posSemidef ((psd_iff_posSemidef fun i _ j _ => by simp only [hs i j, eq_comm (a := i)]).1 h1)
    --> this : (1 + Matrix.of fun i j => M ↑i ↑j - if ↑i = ↑j then 1 else 0).PosDef
    convert this using 1; ext i j; /-> i j : Fin n  ⊢ A i j = (1 + Matrix.of fun i j => M ↑i ↑j - if ↑i = ↑j then 1 else 0) i j -/ simp [A, Matrix.one_apply, Fin.ext_iff]
  obtain ⟨v, hv⟩ := Matrix.vecMul_surjective_iff_isUnit.2 p.isUnit fun i => z i
  --> v : Fin n → ℝ;  hv : (fun v => Matrix.vecMul v A) v = fun i => z ↑i
  let y (i : ℕ) := if h : i < n then v ⟨i, h⟩ else 0
  have e (i : ℕ) (hi : i < n) : z i = ∑ a ∈ range n, y a * M a i := by
    rw [sum_range]; /-> ⊢ z i = ∑ i_1, y ↑i_1 * M (↑i_1) i -/ simpa [y, A, Matrix.vecMul, dotProduct] using (congrFun hv ⟨i, hi⟩).symm
  refine ⟨y, ?_⟩
  --> ⊢ quad n X z ≤ 2 * ∑ i ∈ range n, y i * z i - quad n M y
  have a : quad n X z = quad n X fun i => ∑ a ∈ range n, y a * M a i := by unfold quad; /-> ⊢ ∑ i ∈ range n, ∑ j ∈ range n, z i * X i j * z j = ∑ i ∈ range n, ∑ j ∈ range n, (fun i => ∑ a ∈ range n, y a * M a i) i * X i j * (fun i => ∑ a ∈ range n, y a * M a i) j -/ rsimp [e]
  have b : ∑ i ∈ range n, y i * z i = quad n M y := by rsimp [e, quad]; /-> ⊢ ∑ i ∈ range n, y i * ∑ a ∈ range n, y a * M a i = ∑ i ∈ range n, ∑ j ∈ range n, y i * M i j * y j -/ sum_ring
  rw [a, b, quad_conj]; /-> ⊢ ∑ a ∈ range n, ∑ b ∈ range n, (y a * ∑ i ∈ range n, ∑ j ∈ range n, M a i * X i j * M b j) * y b ≤ 2 * quad n M y - quad n M y -/ refine (quad_le h2 y).trans (by linarith)
theorem MXM_eq (g a b : ℕ) : z_par 3 * z_MXM g a b = ∑ i ∈ range (z_sz (g % 2)), ∑ j ∈ range (z_sz (g % 2)), z_Mr g a i * z_Xr g i j * z_Mr g b j := by
  unfold z_MXM z_rP z_rXM; rw [z_rM.eq_1 g b]
  --> ⊢ z_par 3 * (536870912 * ↑(∑ k ∈ range (z_sz (g % 2)), z_P g a k / 536870912 * z_Mi g b k) + ↑(∑ k ∈ range (z_sz (g % 2)), z_P g a k % 536870912 * z_Mi g b k) - ↑z_o * ∑ k ∈ range (z_sz (g % 2)), ↑(z_P g a k) - ↑z_o * ∑ k ∈ range (z_sz (g % 2)), z_rX g k * (↑(z_Mi g b k) - ↑z_o) - ↑z_o * z_rM g a * ∑ j ∈ range (z_sz (g % 2)), (↑(z_Mi g b j) - ↑z_o)) = …
  simp only [Nat.cast_sum, Nat.cast_mul, mul_sum, ← sum_add_distrib, ← sum_sub_distrib]
  --> ⊢ ∑ i ∈ range (z_sz (g % 2)), z_par 3 * (536870912 * (↑(z_P g a i / 536870912) * ↑(z_Mi g b i)) + ↑(z_P g a i % 536870912) * ↑(z_Mi g b i) - ↑z_o * ↑(z_P g a i) - ↑z_o * (z_rX g i * (↑(z_Mi g b i) - ↑z_o)) - ↑z_o * z_rM g a * (↑(z_Mi g b i) - ↑z_o)) = …
  refine pull2 fun k _ => ?_
  --> k : ℕ;  x✝ : k ∈ range (z_sz (g % 2))
  --> ⊢ z_par 3 * (536870912 * (↑(z_P g a k / 536870912) * ↑(z_Mi g b k)) + ↑(z_P g a k % 536870912) * ↑(z_Mi g b k) - ↑z_o * ↑(z_P g a k) - ↑z_o * (z_rX g k * (↑(z_Mi g b k) - ↑z_o)) - ↑z_o * z_rM g a * (↑(z_Mi g b k) - ↑z_o)) = ∑ j ∈ range (z_sz (g % 2)), z_Mr g a j * z_Xr g j k * z_Mr g b k
  have : (z_P g a k : ℝ) = 536870912 * (z_P g a k / 536870912 : ℕ) + (z_P g a k % 536870912 : ℕ) := by norm_cast; /-> ⊢ z_P g a k = 536870912 * (z_P g a k / 536870912) + z_P g a k % 536870912 -/ omega
  trans z_par 3 * z_Mr g b k * (z_P g a k - z_o * z_rX g k - z_o * z_rM g a)
  --> ⊢ … = z_par 3 * z_Mr g b k * (↑(z_P g a k) - ↑z_o * z_rX g k - ↑z_o * z_rM g a)
  · rw [this, z_Mr]; /-> ⊢ z_par 3 * (… - ↑z_o * (536870912 * ↑(z_P g a k / 536870912) + ↑(z_P g a k % 536870912)) - … - …) = z_par 3 * (↑(z_Mi g b k) - ↑z_o) * (536870912 * ↑(z_P g a k / 536870912) + ↑(z_P g a k % 536870912) - ↑z_o * z_rX g k - ↑z_o * z_rM g a) -/ ring
  --> ⊢ z_par 3 * z_Mr g b k * (↑(z_P g a k) - ↑z_o * z_rX g k - ↑z_o * z_rM g a) = …
  simp only [z_P, z_rX, z_rM, z_Mr, z_Xr, Nat.cast_sum, Nat.cast_mul, mul_sum, ← sum_sub_distrib]; /-> ⊢ ∑ i ∈ range (z_sz (g % 2)), z_par 3 * (↑(z_Mi g b k) - ↑z_o) * (↑(z_Mi g a i) * ↑(z_Xi g k i) - ↑z_o * ↑(z_Xi g k i) - ↑z_o * (↑(z_Mi g a i) - ↑z_o)) = ∑ j ∈ range (z_sz (g % 2)), (↑(z_Mi g a j) - ↑z_o) * (z_par 3 * (↑(z_Xi g k j) - ↑z_o)) * (↑(z_Mi g b k) - ↑z_o) -/ sum_perm
theorem blocks (B : Baz.Facts) (f : ℕ → ℝ) : ∑ I ∈ range (tri p_r), f I = ∑ b ∈ range 2, ∑ i ∈ range (z_sz b), f (z_ix b i) := by
  obtain ⟨h1, h2⟩ := fact% B z_ix
  --> h1 : ∀ I < tri p_r, z_blk I < 2 ∧ z_pl I < z_sz (z_blk I) ∧ z_ix (z_blk I) (z_pl I) = I
  --> h2 : ∀ b < 2, ∀ i < z_sz b, z_ix b i < tri p_r ∧ z_blk (z_ix b i) = b ∧ z_pl (z_ix b i) = i
  rw [sum_sigma']
  --> ⊢ ∑ I ∈ range (tri p_r), f I = ∑ x ∈ (range 2).sigma fun b => range (z_sz b), f (z_ix x.fst x.snd)
  refine sum_nbij' (fun I => ⟨z_blk I, z_pl I⟩) (fun x => z_ix x.1 x.2) ?_ ?_ ?_ ?_ ?_ <;> simp only [mem_range, mem_sigma, Sigma.forall] <;> grind
theorem quad_blocks (B : Baz.Facts) (A : ℕ → ℕ → ℕ → ℝ) (d x : ℕ → ℝ) :
    quad (tri p_r) (fun I J => if z_blk I = z_blk J then d I * A (z_blk I) (z_pl I) (z_pl J) * d J else 0) x =
    ∑ b ∈ range 2, quad (z_sz b) (A b) fun i => d (z_ix b i) * x (z_ix b i) := by
  have e1 b hb i hi := ((fact% B z_ix).2 b hb i hi).2.1
  --> e1 : ∀ b < 2, ∀ i < z_sz b, z_blk (z_ix b i) = b
  have e2 b hb i hi := ((fact% B z_ix).2 b hb i hi).2.2
  --> e2 : ∀ b < 2, ∀ i < z_sz b, z_pl (z_ix b i) = i
  simp only [quad, blocks B]; rsimp [e1, e2]
  --> ⊢ ∑ i ∈ range 2, ∑ i_1 ∈ range (z_sz i), ∑ i_2 ∈ range 2, ∑ i_3 ∈ range (z_sz i_2), (x (z_ix i i_1) * if i = i_2 then d (z_ix i i_1) * A i i_1 i_3 * d (z_ix i_2 i_3) else 0) * x (z_ix i_2 i_3) = ∑ b ∈ range 2, ∑ i ∈ range (z_sz b), ∑ i_1 ∈ range (z_sz b), d (z_ix b i) * x (z_ix b i) * A b i i_1 * (d (z_ix b i_1) * x (z_ix b i_1))
  refine pull1 fun b hb => pull1 fun i _ => ?_
  --> b : ℕ;  hb : b ∈ range 2;  i : ℕ;  x✝ : i ∈ range (z_sz b)
  --> ⊢ ∑ i_1 ∈ range 2, ∑ i_2 ∈ range (z_sz i_1), (x (z_ix b i) * if b = i_1 then d (z_ix b i) * A b i i_2 * d (z_ix i_1 i_2) else 0) * x (z_ix i_1 i_2) = …
  rw [sum_eq_single_of_mem b hb fun c _ h => by simp [h.symm]]; simp only [if_true]; /-> ⊢ ∑ i_1 ∈ range (z_sz b), x (z_ix b i) * (d (z_ix b i) * A b i i_1 * d (z_ix b i_1)) * x (z_ix b i_1) = … -/ sum_perm
theorem inverse_ok (B : Baz.Facts) {s : ℕ} (hs : s < 2) (z : ℕ → ℝ) :
    ∃ y : ℕ → ℝ, quad (tri p_r) (z_Xt s) z ≤ 2 * ∑ i ∈ range (tri p_r), y i * z i - quad (tri p_r) (z_Mt s) y := by
  have e1 b hb i hi := ((fact% B z_ix).2 b hb i hi).2.1
  --> e1 : ∀ b < 2, ∀ i < z_sz b, z_blk (z_ix b i) = b
  have e2 b hb i hi := ((fact% B z_ix).2 b hb i hi).2.2
  --> e2 : ∀ b < 2, ∀ i < z_sz b, z_pl (z_ix b i) = i
  have (b : ℕ) (hb : b < 2) := have F := (fact% B z_MXM) (2 * s + b) (by omega)
    mxm (M := z_Mr (2 * s + b)) (X := z_Xr (2 * s + b)) (fun i j => by simp only [z_Mr, z_Mi, max_comm i, min_comm i]) F.2
      (psd_congr F.1 fun _ _ _ _ => by rw [MXM_eq]) fun i => 1 / z_d s (z_ix b i) * z (z_ix b i)
  --> this : ∀ b < 2, ∃ y, (quad (z_sz ((2 * s + b) % 2)) (z_Xr (2 * s + b)) fun i => 1 / z_d s (z_ix b i) * z (z_ix b i)) ≤ 2 * ∑ i ∈ range (z_sz ((2 * s + b) % 2)), y i * (1 / z_d s (z_ix b i) * z (z_ix b i)) - quad (z_sz ((2 * s + b) % 2)) (z_Mr (2 * s + b)) y
  choose! y hy using this
  --> y : ℕ → ℕ → ℝ
  --> hy : ∀ b < 2, (quad (z_sz ((2 * s + b) % 2)) (z_Xr (2 * s + b)) fun i => 1 / z_d s (z_ix b i) * z (z_ix b i)) ≤ 2 * ∑ i ∈ range (z_sz ((2 * s + b) % 2)), y b i * (1 / z_d s (z_ix b i) * z (z_ix b i)) - quad (z_sz ((2 * s + b) % 2)) (z_Mr (2 * s + b)) (y b)
  refine ⟨fun I => y (z_blk I) (z_pl I) / z_d s I, ?_⟩
  --> ⊢ quad (tri p_r) (z_Xt s) z ≤ 2 * ∑ i ∈ range (tri p_r), (fun I => y (z_blk I) (z_pl I) / z_d s I) i * z i - quad (tri p_r) (z_Mt s) fun I => y (z_blk I) (z_pl I) / z_d s I
  unfold z_Xt z_Mt
  --> ⊢ quad (tri p_r) (fun I J => if z_blk I = z_blk J then 1 / z_d s I * z_Xr (2 * s + z_blk I) (z_pl I) (z_pl J) * (1 / z_d s J) else 0) z ≤ … - quad (tri p_r) (fun I J => if z_blk I = z_blk J then z_d s I * z_Mr (2 * s + z_blk I) (z_pl I) (z_pl J) * z_d s J else 0) …
  rw [quad_blocks B (fun b => z_Xr (2 * s + b)) (fun I => 1 / z_d s I), quad_blocks B (fun b => z_Mr (2 * s + b)), blocks B, mul_sum, ← sum_sub_distrib]
  --> ⊢ (∑ b ∈ range 2, quad (z_sz b) (z_Xr (2 * s + b)) fun i => 1 / z_d s (z_ix b i) * z (z_ix b i)) ≤ ∑ x ∈ range 2, (2 * ∑ i ∈ range (z_sz x), … (z_ix x i) * z (z_ix x i) - quad (z_sz x) (z_Mr (2 * s + x)) fun i => z_d s (z_ix x i) * (y (z_blk (z_ix x i)) (z_pl (z_ix x i)) / z_d s (z_ix x i)))
  refine sum_le_sum fun b hb => ?_
  --> b : ℕ;  hb : b ∈ range 2
  --> ⊢ (quad (z_sz b) (z_Xr (2 * s + b)) …) ≤ 2 * ∑ i ∈ range (z_sz b), … (z_ix b i) * z (z_ix b i) - quad (z_sz b) (z_Mr (2 * s + b)) fun i => z_d s (z_ix b i) * (y (z_blk (z_ix b i)) (z_pl (z_ix b i)) / z_d s (z_ix b i))
  have hb := mem_range.1 hb
  --> hb : b < 2
  have h := hy b hb; rw [show (2 * s + b) % 2 = b by omega] at h
  --> h : (quad (z_sz b) (z_Xr (2 * s + b)) fun i => 1 / z_d s (z_ix b i) * z (z_ix b i)) ≤ 2 * ∑ i ∈ range (z_sz b), y b i * (1 / z_d s (z_ix b i) * z (z_ix b i)) - quad (z_sz b) (z_Mr (2 * s + b)) (y b)
  have d (I : ℕ) (x : ℝ) : z_d s I * (x / z_d s I) = x := mul_div_cancel₀ _ (posi_pos _).ne'
  refine h.trans_eq ?_; rsimp [quad, e1, e2, d]; congr 2; /-> ⊢ ∑ i ∈ range (z_sz b), y b i * (1 / z_d s (z_ix b i) * z (z_ix b i)) = ∑ i ∈ range (z_sz b), y b i / z_d s (z_ix b i) * z (z_ix b i) -/ sum_perm

def tps (s : ℕ) : V →ₗ[ℝ] V →ₗ[ℝ] V2 := (1 / 2 : ℝ) • (tp + z_sg s • tp.flip)
theorem tps_eq (s : ℕ) (u v : V) : tps s u v = (1 / 2 : ℝ) • (tp u v + z_sg s • tp v u) := rfl
theorem sg_cases (s : ℕ) : z_sg s = 1 ∨ z_sg s = -1 := by unfold z_sg; split_ifs <;> simp
theorem tps_swap (s : ℕ) (u v : V) : tps s v u = z_sg s • tps s u v := by
  rw [tps_eq, tps_eq]; /-> ⊢ (1 / 2) • ((tp v) u + z_sg s • (tp u) v) = z_sg s • (1 / 2) • ((tp u) v + z_sg s • (tp v) u) -/ rcases sg_cases s with h | h <;> rw [h] <;> module
theorem MM_tps (s : ℕ) (a b c d : V) : MM 2 (tps s a b) (tps s c d) = (JJ 2 (mulV a c) (mulV b d) + z_sg s * JJ 2 (mulV a d) (mulV b c)) / 2 := by
  rw [tps_eq, tps_eq]; lin2; simp only [MM_tp, JJ_comm 2 (mulV b _)]; /-> ⊢ 1 / 2 * (1 / 2 * … + z_sg s * (1 / 2 * (((JJ 2) ((mulV a) d)) ((mulV b) c) + z_sg s * ((JJ 2) ((mulV a) c)) ((mulV b) d)))) = (((JJ 2) ((mulV a) c)) ((mulV b) d) + z_sg s * ((JJ 2) ((mulV a) d)) ((mulV b) c)) / 2 -/ rcases sg_cases s with h | h <;> rw [h] <;> ring
theorem MM_cross (a b c d : V) : MM 2 (tps 0 a b) (tps 1 c d) = 0 := by
  rw [tps_eq, tps_eq]; lin2; simp only [MM_tp, JJ_comm 2 (mulV b _)]; simp [z_sg]; /-> ⊢ 2⁻¹ * (((JJ 2) ((mulV a) c)) ((mulV b) d) + ((JJ 2) ((mulV a) d)) ((mulV b) c)) + -(2⁻¹ * (((JJ 2) ((mulV a) d)) ((mulV b) c) + ((JJ 2) ((mulV a) c)) ((mulV b) d))) = 0 -/ ring
theorem MM_comm (A B : V2) : MM 2 A B = MM 2 B A := wip_comm ..
theorem tri_s (s n : ℕ) (A K : ℕ → ℕ → ℝ) (h : ∀ k l, K l k = z_sg s * K k l) :
    pr n n A K = ∑ e ∈ range (tri n), tW e * (A (tA e) (tB e) + z_sg s * A (tB e) (tA e)) * K (tA e) (tB e) := by
  rw [pr, sum_tri]; /-> ⊢ ∑ q ∈ range (tri n), tW q • (A (tA q) (tB q) * K (tA q) (tB q) + A (tB q) (tA q) * K (tB q) (tA q)) = … -/ exact pull1 fun e _ => by rw [h (tA e) (tB e), smul_eq_mul]; /-> e : ℕ;  x✝ : e ∈ range (tri n)  ⊢ tW e * (A (tA e) (tB e) * K (tA e) (tB e) + A (tB e) (tA e) * (z_sg s * K (tA e) (tB e))) = … -/ ring
def EI (s I : ℕ) : V2 := tps s (φ (tA I)) (φ (tB I))
def Ga (s a : ℕ) : V2 := ∑ t ∈ range (z_n s a), z_Ga s a (z_e s a t) • tps s (b_b (tA (z_e s a t))) (b_b (tB (z_e s a t)))
def GG (s a : ℕ) : V2 := Ga s a + ∑ I ∈ range (tri p_r), z_La s a I • EI s I
def qq (B C : V → V → ℝ) : ℝ := pr p_r p_r (fun p q => pr p_r p_r (x_X p q) fun r s => C (φ r) (φ s)) (fun p q => B (φ p) (φ q)) +
  2 * pr 8 8 (Gem C) fun p q => B (φ p) (φ q)
def sect (s : ℕ) : Submodule ℝ V2 := Submodule.span ℝ {A | ∃ u v, tps s u v = A}
section
variable (H : HT) (B : Baz.Facts) {s a b k l I J : ℕ} (hs : s < 2)
include H in
theorem MP_eq (hI : I < tri p_r) (hJ : J < tri p_r) : z_MP s I J = MM 2 (EI s I) (EI s J) := by
  have := tri_surj hI; have := tri_surj hJ
  --> this✝ : tA I < p_r ∧ tB I < p_r;  this : tA J < p_r ∧ tB J < p_r
  rsimp [z_MP, EI, MM_tps, pM_eq H.L]
include H B hs
theorem MG_eq (ha : a < 36) (hk : k < b_n) (hl : l < b_n) : z_MG s a k l = MM 2 (Ga s a) (tps s (b_b k) (b_b l)) := by
  have raw {k l : ℕ} (hk : k < b_n) (hl : l < b_n) : z_raw s a k l = MM 2 (Ga s a) (tps s (b_b k) (b_b l)) := by
    unfold Ga z_raw; lin; refine range_congr fun t ht => ?_
    --> t : ℕ;  ht : t < z_n s a
    --> ⊢ z_v s a t * (b_eri (tr (tA (z_e s a t)) k) (tr (tB (z_e s a t)) l) + z_sg s * b_eri (tr (tA (z_e s a t)) l) (tr (tB (z_e s a t)) k)) = z_Ga s a (z_e s a t) * ((MM 2) (((tps s) (b_b (tA (z_e s a t)))) (b_b (tB (z_e s a t))))) (((tps s) (b_b k)) (b_b l))
    have := tri_surj ((B.1 s hs a ha).1 t ht)
    --> this : tA (z_e s a t) < b_n ∧ tB (z_e s a t) < b_n
    rsimp [MM_tps, b_eri_eq H.L, z_v]; ring
  unfold z_MG z_tab; split_ifs with _ c
  --> _ : max k l < p_N;  c : l ≤ k
  --> ⊢ z_raw s a (tA (tri k + l)) (tB (tri k + l)) = ((MM 2) (Ga s a)) (((tps s) (b_b k)) (b_b l))
  · rw [tA_tri c, tB_tri c, raw hk hl]
  --> _ : max k l < p_N;  c : ¬l ≤ k
  --> ⊢ z_sg s * z_raw s a (tA (tri l + k)) (tB (tri l + k)) = ((MM 2) (Ga s a)) (((tps s) (b_b k)) (b_b l))
  · rw [tA_tri (by omega), tB_tri (by omega), raw hl hk, tps_swap s (b_b l) (b_b k), map_smul]; /-> ⊢ z_sg s * ((MM 2) (Ga s a)) (((tps s) (b_b l)) (b_b k)) = z_sg s • ((MM 2) (Ga s a)) (((tps s) (b_b l)) (b_b k)) -/ rfl
  --> _ : ¬max k l < p_N  ⊢ z_raw s a k l = ((MM 2) (Ga s a)) (((tps s) (b_b k)) (b_b l))
  · exact raw hk hl
theorem zN_eq (ha : a < 36) (hI : I < tri p_r) : z_N s a I = MM 2 (Ga s a) (EI s I) := by
  obtain ⟨h1, h2⟩ := tri_surj hI
  --> h1 : tA I < p_r;  h2 : tB I < p_r
  have F := p_lt
  --> F : ∀ p < p_r, ∀ s < p_n p, p_i p s < p_N
  have := (sizes H.L).1
  --> this : p_N ≤ b_n
  rw [EI, φ, p_o.eq_1 _ (tA I)]; lin
  --> ⊢ z_N s a I = ∑ i ∈ range (p_n (tA I)), p_c (tA I) i * ((MM 2) (Ga s a)) (((tps s) (b_b (p_i (tA I) i))) (p_o b_b (tB I)))
  refine range_congr fun t ht => congrArg _ ?_
  --> t : ℕ;  ht : t < p_n (tA I)
  --> ⊢ z_B s a (p_i (tA I) t) (tB I) = ((MM 2) (Ga s a)) (((tps s) (b_b (p_i (tA I) t))) (p_o b_b (tB I)))
  rw [p_o]; lin
  --> ⊢ z_B s a (p_i (tA I) t) (tB I) = ∑ i ∈ range (p_n (tB I)), p_c (tB I) i * ((MM 2) (Ga s a)) (((tps s) (b_b (p_i (tA I) t))) (b_b (p_i (tB I) i)))
  exact range_congr fun u hu => congrArg _ (MG_eq H B hs ha ((F _ h1 t ht).trans_le this) ((F _ h2 u hu).trans_le this))
theorem NN_eq (ha : a < 36) (hI : I < tri p_r) : z_NN s I a = MM 2 (EI s I) (GG s a) := by
  rw [z_NN, zN_eq H B hs ha hI, MM_comm, GG]; lin2; /-> ⊢ ((MM 2) (EI s I)) (Ga s a) + ∑ J ∈ range (tri p_r), z_La s a J * z_MP s I J = ((MM 2) (EI s I)) (Ga s a) + ∑ i ∈ range (tri p_r), z_La s a i * ((MM 2) (EI s I)) (EI s i) -/ rsimp [MP_eq H]
theorem K1_eq (ha : a < 36) (hb : b < 36) : z_K1 s (max a b) (min a b) = MM 2 (GG s a) (GG s b) := by
  wlog c : b ≤ a generalizing a b
  --> this : ∀ {a b : ℕ}, a < 36 → b < 36 → b ≤ a → z_K1 s (max a b) (min a b) = ((MM 2) (GG s a)) (GG s b)
  --> c : ¬b ≤ a
  · rw [max_comm, min_comm, MM_comm]; /-> ⊢ z_K1 s (max b a) (min b a) = ((MM 2) (GG s b)) (GG s a) -/ exact this hb ha (by omega)
  --> c : b ≤ a
  rw [max_eq_left c, min_eq_right c, z_K1, if_pos c, GG.eq_1 s b, map_add, add_right_comm]
  --> ⊢ ∑ t ∈ range (z_n s b), 2 * z_v s b t * z_MG s a (tA (z_e s b t)) (tB (z_e s b t)) + ∑ I ∈ range (tri p_r), z_La s a I * z_N s b I + ∑ I ∈ range (tri p_r), z_La s b I * z_NN s I a = ((MM 2) (GG s a)) (Ga s b) + ((MM 2) (GG s a)) (∑ I ∈ range (tri p_r), z_La s b I • EI s I)
  congr 1
  --> ⊢ … = ((MM 2) (GG s a)) (Ga s b)
  · rw [GG, map_add, LinearMap.add_apply]; congr 1
    --> ⊢ ∑ t ∈ range (z_n s b), 2 * z_v s b t * z_MG s a (tA (z_e s b t)) (tB (z_e s b t)) = ((MM 2) (Ga s a)) (Ga s b)
    · rw [Ga.eq_1 s b]; lin; refine range_congr fun t ht => ?_
      --> t : ℕ;  ht : t < z_n s b
      --> ⊢ … = z_Ga s b (z_e s b t) * ((MM 2) (Ga s a)) (((tps s) (b_b (tA (z_e s b t)))) (b_b (tB (z_e s b t))))
      have := tri_surj ((B.1 s hs b hb).1 t ht)
      --> this : tA (z_e s b t) < b_n ∧ tB (z_e s b t) < b_n
      rw [MG_eq H B hs ha this.1 this.2, z_v]; /-> ⊢ 2 * (z_Ga s b (z_e s b t) / 2) * … = z_Ga s b (z_e s b t) * ((MM 2) (Ga s a)) (((tps s) (b_b (tA (z_e s b t)))) (b_b (tB (z_e s b t)))) -/ ring
    --> ⊢ ∑ I ∈ range (tri p_r), z_La s a I * z_N s b I = ((MM 2) (∑ I ∈ range (tri p_r), z_La s a I • EI s I)) (Ga s b)
    · lin; /-> ⊢ ∑ I ∈ range (tri p_r), z_La s a I * z_N s b I = ∑ i ∈ range (tri p_r), z_La s a i * ((MM 2) (EI s i)) (Ga s b) -/ exact range_congr fun I hI => by rw [zN_eq H B hs hb hI, MM_comm]
  --> ⊢ ∑ I ∈ range (tri p_r), z_La s b I * z_NN s I a = ((MM 2) (GG s a)) (∑ I ∈ range (tri p_r), z_La s b I • EI s I)
  · lin; /-> ⊢ … = ∑ i ∈ range (tri p_r), z_La s b i * ((MM 2) (GG s a)) (EI s i) -/ exact range_congr fun I hI => by rw [NN_eq H B hs ha hI, MM_comm]
theorem sector (Z : V2 →ₗ[ℝ] ℝ) : ∃ A ∈ sect s, qq (fun u v => Z (tps s u v)) (fun u v => Z (tps s u v)) ≤ 2 * Z A - MM 2 A A := by
  obtain ⟨z, hz⟩ : ∃ z : ℕ → ℝ, ∀ I, Z (tps s (φ (tA I)) (φ (tB I))) = z I := ⟨_, fun _ => rfl⟩
  obtain ⟨y, hy⟩ := inverse_ok B hs z
  --> y : ℕ → ℝ
  --> hy : quad (tri p_r) (z_Xt s) z ≤ 2 * ∑ i ∈ range (tri p_r), y i * z i - quad (tri p_r) (z_Mt s) y
  have sw (f : ℕ → V) (k l : ℕ) : Z (tps s (f l) (f k)) = z_sg s * Z (tps s (f k) (f l)) := by rw [tps_swap, map_smul]; /-> ⊢ z_sg s • Z (((tps s) (f k)) (f l)) = z_sg s * Z (((tps s) (f k)) (f l)) -/ rfl
  have m (u v : V) : tps s u v ∈ sect s := Submodule.subset_span ⟨u, v, rfl⟩
  have ms {n : ℕ} {c : ℕ → ℝ} {A : ℕ → V2} (h : ∀ i, A i ∈ sect s) : ∑ i ∈ range n, c i • A i ∈ sect s := sum_mem fun i _ => Submodule.smul_mem _ _ (h i)
  let A1 := ∑ I ∈ range (tri p_r), y I • EI s I
  let A2 := ∑ a ∈ range 36, (2 * tW a * z a) • GG s a
  refine ⟨A1 + A2, add_mem (ms fun _ => m _ _) (ms fun _ => add_mem (ms fun _ => m _ _) (ms fun _ => m _ _)), ?_⟩
  --> ⊢ … ≤ 2 * Z (A1 + A2) - ((MM 2) (A1 + A2)) (A1 + A2)
  have h1 := psd_schur (A := fun i j => z_Mt s i j - z_MP s i j) (C := fun i a => 2 * tW a * z_NN s i a)
    (B := fun a b => if a = b then z_par 0 else 0) ((fact% B z_Mt) s hs) y z
  --> h1 : 2 * ∑ i ∈ range (tri p_r), ∑ j ∈ range 36, y i * (2 * tW j * z_NN s i j) * z j ≤ quad (tri p_r) (fun i j => z_Mt s i j - z_MP s i j) y + quad 36 (fun a b => if a = b then z_par 0 else 0) z
  rw [quad_sub] at h1
  --> h1 : … ≤ quad (tri p_r) (z_Mt s) y - quad (tri p_r) (z_MP s) y + …
  have h2 := quad_le ((fact% B z_Xt) s hs) z
  --> h2 : quad (tri p_r) (z_XK s) z ≤ quad (tri p_r) (z_Xt s) z
  have r36 : 36 ≤ tri p_r := tri_mono.monotone (sizes H.L).2
  have h3 : quad (tri p_r) (z_XK s) z = quad (tri p_r) (z_Xs s) z + (MM 2 A2 A2 + quad 36 (fun a b => if a = b then z_par 0 else 0) z) := by
    unfold z_XK; rw [quad_add]; congr 1
    --> ⊢ quad (tri p_r) (fun I J => if I < 36 ∧ J < 36 then z_K s I J else 0) z = ((MM 2) A2) A2 + …
    trans quad 36 (z_K s) z
    --> ⊢ quad (tri p_r) (fun I J => if I < 36 ∧ J < 36 then z_K s I J else 0) z = quad 36 (z_K s) z
    · simp only [quad, ite_and, mul_ite, ite_mul, mul_zero, zero_mul, sum_ite_irrel, sum_const_zero, sum_pad r36]
    --> ⊢ quad 36 (z_K s) z = ((MM 2) A2) A2 + quad 36 (fun a b => if a = b then z_par 0 else 0) z
    unfold z_K; rw [quad_add]; congr 1
    --> ⊢ quad 36 (fun a b => 2 * tW a * (2 * tW b) * z_K1 s (max a b) (min a b)) z = ((MM 2) A2) A2
    rsimp [quad, K1_eq H B hs, A2]; lin; /-> ⊢ ∑ i ∈ range 36, ∑ i_1 ∈ range 36, z i * (2 * tW i * (2 * tW i_1) * ((MM 2) (GG s i)) (GG s i_1)) * z i_1 = ∑ i ∈ range 36, 2 * tW i * z i * ∑ i_1 ∈ range 36, 2 * tW i_1 * z i_1 * ((MM 2) (GG s i_1)) (GG s i) -/ sum_ring
  have h4 : MM 2 A1 A1 = quad (tri p_r) (z_MP s) y := by rsimp [quad, MP_eq H, A1]; lin; /-> ⊢ ∑ i ∈ range (tri p_r), y i * ∑ i_1 ∈ range (tri p_r), y i_1 * ((MM 2) (EI s i_1)) (EI s i) = ∑ i ∈ range (tri p_r), ∑ i_1 ∈ range (tri p_r), y i * ((MM 2) (EI s i)) (EI s i_1) * y i_1 -/ sum_ring
  have h5 : MM 2 A1 A2 = ∑ i ∈ range (tri p_r), ∑ a ∈ range 36, y i * (2 * tW a * z_NN s i a) * z a := by rsimp [NN_eq H B hs, A1, A2]; lin; /-> ⊢ ∑ i ∈ range 36, 2 * tW i * z i * ∑ i_1 ∈ range (tri p_r), y i_1 * ((MM 2) (EI s i_1)) (GG s i) = ∑ i ∈ range (tri p_r), ∑ i_1 ∈ range 36, y i * (2 * tW i_1 * ((MM 2) (EI s i)) (GG s i_1)) * z i_1 -/ sum_ring
  have h6 : Z A1 = ∑ i ∈ range (tri p_r), y i * z i := by simp only [A1, EI]; lin; /-> ⊢ ∑ i ∈ range (tri p_r), y i * Z (((tps s) (φ (tA i))) (φ (tB i))) = ∑ i ∈ range (tri p_r), y i * z i -/ simp only [hz]
  have h7 : qq (fun u v => Z (tps s u v)) (fun u v => Z (tps s u v)) = quad (tri p_r) (z_Xs s) z + 2 * Z A2 := by
    simp only [qq, tri_s s _ _ _ (sw φ), hz]
    refine congrArg₂ _ (pull1 fun I _ => ?_) (congrArg _ ?_)
    --> I : ℕ;  x✝ : I ∈ range (tri p_r)
    --> ⊢ tW I * (∑ i ∈ range (tri p_r), tW i * (x_X (tA I) (tB I) (tA i) (tB i) + z_sg s * x_X (tA I) (tB I) (tB i) (tA i)) * z i + z_sg s * ∑ i ∈ range (tri p_r), tW i * (x_X (tB I) (tA I) (tA i) (tB i) + z_sg s * x_X (tB I) (tA I) (tB i) (tA i)) * z i) * z I = ∑ j ∈ range (tri p_r), z I * z_Xs s I j * z j
    · simp only [z_Xs, mul_sum, ← sum_add_distrib]; /-> ⊢ (∑ i ∈ range (tri p_r), tW I * (… + z_sg s * (… * z i))) * z I = ∑ j ∈ range (tri p_r), z I * (tW I * (tW j * (x_X (tA I) (tB I) (tA j) (tB j) + z_sg s * x_X (tA I) (tB I) (tB j) (tA j)) + z_sg s * (tW j * (x_X (tB I) (tA I) (tA j) (tB j) + z_sg s * x_X (tB I) (tA I) (tB j) (tA j))))) * z j -/ sum_ring
    --> ⊢ ∑ i ∈ range (tri 8), tW i * (Gem (fun u v => Z (((tps s) u) v)) (tA i) (tB i) + z_sg s * Gem (fun u v => Z (((tps s) u) v)) (tB i) (tA i)) * z i = Z A2
    simp only [A2]; lin; refine range_congr (n := 36) fun a ha => ?_
    --> a : ℕ;  ha : a < 36
    --> ⊢ tW a * (Gem (fun u v => Z (((tps s) u) v)) (tA a) (tB a) + z_sg s * Gem (fun u v => Z (((tps s) u) v)) (tB a) (tA a)) * z a = 2 * tW a * z a * Z (GG s a)
    have g1 : Gem (fun u v => Z (tps s u v)) (tA a) (tB a) = Z (GG s a) := by
      simp only [Gem, tri_s s _ _ _ (sw φ), tri_s s _ _ _ (sw b_b), GG, Ga]; lin2
      exact congrArg₂ _ (sparse_mul (B.1 s hs a ha) fun e => Z (tps s (b_b (tA e)) (b_b (tB e)))).symm rfl
    have g2 (i j : ℕ) : Gem (fun u v => Z (tps s u v)) j i = z_sg s * Gem (fun u v => Z (tps s u v)) i j := by
      simp only [Gem, pr, mul_add, mul_sum]
      --> ⊢ ∑ i_1 ∈ range b_n, ∑ i_2 ∈ range b_n, t_g j i i_1 i_2 * Z (((tps s) (b_b i_1)) (b_b i_2)) + ∑ i_1 ∈ range p_r, ∑ i_2 ∈ range p_r, t_Lam j i i_1 i_2 * Z (((tps s) (φ i_1)) (φ i_2)) = ∑ i_1 ∈ range b_n, ∑ i_2 ∈ range b_n, z_sg s * (t_g i j i_1 i_2 * Z (((tps s) (b_b i_1)) (b_b i_2))) + ∑ i_1 ∈ range p_r, ∑ i_2 ∈ range p_r, z_sg s * (t_Lam i j i_1 i_2 * Z (((tps s) (φ i_1)) (φ i_2)))
      congr 1 <;> refine pull2 fun k _ => pull1 fun l _ => ?_
      --> k : ℕ;  x✝¹ : k ∈ range b_n;  l : ℕ;  x✝ : l ∈ range b_n
      --> ⊢ t_g j i k l * Z (((tps s) (b_b k)) (b_b l)) = z_sg s * (t_g i j l k * Z (((tps s) (b_b l)) (b_b k)))
      · rw [sw b_b l k, tg_swap]; /-> ⊢ t_g i j l k * (z_sg s * Z (((tps s) (b_b l)) (b_b k))) = … -/ ring
      --> k : ℕ;  x✝¹ : k ∈ range p_r;  l : ℕ;  x✝ : l ∈ range p_r
      --> ⊢ t_Lam j i k l * Z (((tps s) (φ k)) (φ l)) = z_sg s * (t_Lam i j l k * Z (((tps s) (φ l)) (φ k)))
      · rw [sw φ l k, t_Lam, t_Lam]; /-> ⊢ (t_La j i k l + t_La i j l k) * (z_sg s * Z (((tps s) (φ l)) (φ k))) = z_sg s * ((t_La i j l k + t_La j i k l) * Z (((tps s) (φ l)) (φ k))) -/ ring
    rw [g2 (tA a) (tB a), g1]; /-> ⊢ tW a * (Z (GG s a) + z_sg s * (z_sg s * Z (GG s a))) * z a = 2 * tW a * z a * Z (GG s a) -/ rcases sg_cases s with h | h <;> rw [h] <;> ring
  clear_value A1 A2
  rw [h7]; lin2; rw [MM_comm A2 A1]; /-> ⊢ quad (tri p_r) (z_Xs s) z + 2 * Z A2 ≤ 2 * (Z A1 + Z A2) - (((MM 2) A1) A1 + ((MM 2) A1) A2 + (((MM 2) A1) A2 + ((MM 2) A2) A2)) -/ linarith
end
def wS (x : Space) : ℝ := yuk x - Gs 1 x + r_c0
theorem weight_wS : Weight fun x : Config 2 => wS (x 0 - x 1) := by unfold wS; /-> ⊢ Weight fun x => yuk (x 0 - x 1) - Gs 1 (x 0 - x 1) + r_c0 -/ fun_prop
def ov (F : Config 2 → ℝ) (u v : V) : ℝ := ∫ y, ev u (y 0) * ev v (y 1) * F y
theorem pair_low (H : HT) (B : Baz.Facts) {F : Config 2 → ℝ} (hF : Rapid F) :
    qq (ov F) (ov F) + qq (fun u v => ov F v u) (fun u v => ov F v u) ≤ 2 * ∫ x, wS (x 0 - x 1) * F x ^ 2 := by
  obtain ⟨Z, hZ⟩ : ∃ Z : V2 →ₗ[ℝ] ℝ, ∀ A, Z A = ∫ x, ev A x * F x :=
    ⟨(wip (fun _ => 1) (Weight.const _)).flip (mkR F hF), fun A => by simp [wip_eq, ev_mk]⟩
  have baz (A : V2) : 2 * Z A - MM 2 A A ≤ ∫ x, wS (x 0 - x 1) * F x ^ 2 := by
    rw [hZ, MM, wip_eq, ← integral_const_mul, ← integral_sub (by fun_prop) (by fun_prop)]
    --> ⊢ ∫ (a : Config 2), 2 * (ev A a * F a) - Gs 2 (a 0 - a 1) * (ev A a * ev A a) ≤ …
    refine integral_mono_ae (by fun_prop) (weight_wS.mul_rapid (hF.pow 2)).integrable ?_
    --> ⊢ (fun a => …) ≤ᵐ[volume] fun x => wS (x 0 - x 1) * F x ^ 2
    filter_upwards [ae_distinct] with x hx
    --> x : Config 2;  hx : ∀ (i j : Fin 2), i ≠ j → x i ≠ x j
    --> ⊢ 2 * (ev A x * F x) - Gs 2 (x 0 - x 1) * (ev A x * ev A x) ≤ wS (x 0 - x 1) * F x ^ 2
    obtain ⟨a, b⟩ := rad_m H.R (sub_ne_zero.2 (hx 0 1 (by decide)))
    --> a : 0 < Gs 2 (x 0 - x 1);  b : 1 ≤ Gs 2 (x 0 - x 1) * (yuk (x 0 - x 1) - Gs 1 (x 0 - x 1) + r_c0)
    refine le_of_mul_le_mul_left ?_ a
    --> ⊢ Gs 2 (x 0 - x 1) * (2 * (ev A x * F x) - …) ≤ Gs 2 (x 0 - x 1) * (wS (x 0 - x 1) * F x ^ 2)
    unfold wS; /-> ⊢ … ≤ Gs 2 (x 0 - x 1) * ((yuk (x 0 - x 1) - Gs 1 (x 0 - x 1) + r_c0) * F x ^ 2) -/ linarith [sq_nonneg (F x - Gs 2 (x 0 - x 1) * ev A x), mul_le_mul_of_nonneg_right b (sq_nonneg (F x))]
  obtain ⟨A0, m0, h0⟩ := sector H B (s := 0) (by omega) Z
  --> A0 : ↥V2;  m0 : A0 ∈ sect 0
  --> h0 : (qq (fun u v => Z (((tps 0) u) v)) fun u v => Z (((tps 0) u) v)) ≤ 2 * Z A0 - ((MM 2) A0) A0
  obtain ⟨A1, m1, h1⟩ := sector H B (s := 1) (by omega) Z
  --> A1 : ↥V2;  m1 : A1 ∈ sect 1
  --> h1 : (qq (fun u v => Z (((tps 1) u) v)) fun u v => Z (((tps 1) u) v)) ≤ 2 * Z A1 - ((MM 2) A1) A1
  have o : MM 2 A0 A1 = 0 := by
    refine (Submodule.span_le (p := LinearMap.ker (MM 2 A0))).2 ?_ m1
    --> ⊢ {A | ∃ u v, ((tps 1) u) v = A} ⊆ ↑((MM 2) A0).ker
    rintro _ ⟨c, d, rfl⟩
    --> c d : ↥V  ⊢ ((tps 1) c) d ∈ ↑((MM 2) A0).ker
    refine (Submodule.span_le (p := LinearMap.ker ((MM 2).flip (tps 1 c d)))).2 ?_ m0
    --> ⊢ {A | ∃ u v, ((tps 0) u) v = A} ⊆ ↑((MM 2).flip (((tps 1) c) d)).ker
    rintro _ ⟨a, b, rfl⟩; /-> a b : ↥V  ⊢ ((tps 0) a) b ∈ ↑((MM 2).flip (((tps 1) c) d)).ker -/ exact MM_cross a b c d
  have b := baz (A0 + A1); revert b; lin2; rw [MM_comm A1 A0, o]; intro b
  --> b : 2 * (Z A0 + Z A1) - (((MM 2) A0) A0 + 0 + (0 + ((MM 2) A1) A1)) ≤ ∫ (x : Config 2), wS (x 0 - x 1) * F x ^ 2
  have z (s : ℕ) (u v : V) : Z (tps s u v) = 1 / 2 * (ov F u v + z_sg s * ov F v u) := by rw [tps_eq]; lin2; simp only [hZ]; /-> ⊢ 1 / 2 * ((∫ (x : Config 2), ev ((tp u) v) x * F x) + z_sg s * ∫ (x : Config 2), ev ((tp v) u) x * F x) = … -/ rfl
  have p (n : ℕ) (A K L : ℕ → ℕ → ℝ) (c : ℝ) : pr n n A (fun k l => 1 / 2 * (K k l + c * L k l)) = 1 / 2 * (pr n n A K + c * pr n n A L) := by
    simp only [pr, mul_sum, ← sum_add_distrib]; /-> ⊢ ∑ i ∈ range n, ∑ i_1 ∈ range n, A i i_1 * (1 / 2 * (K i i_1 + c * L i i_1)) = ∑ i ∈ range n, ∑ i_1 ∈ range n, 1 / 2 * (A i i_1 * K i i_1 + c * (A i i_1 * L i i_1)) -/ sum_perm
  have g (K L : V → V → ℝ) (c : ℝ) : Gem (fun k l => 1 / 2 * (K k l + c * L k l)) = fun i j => 1 / 2 * (Gem K i j + c * Gem L i j) := by
    ext i j; simp only [Gem, p]; /-> i j : ℕ  ⊢ (long) -/ ring
  simp only [z, qq, p, g, pr_add, pr_mul] at h0 h1 ⊢
  --> ⊢ ((pr p_r p_r (fun p q => pr p_r p_r (x_X p q) fun r s => ov F (φ r) (φ s)) fun r s => ov F (φ r) (φ s)) + 2 * pr 8 8 (Gem (ov F)) fun r s => ov F (φ r) (φ s)) + ((pr p_r p_r (fun p q => pr p_r p_r (x_X p q) fun r s => ov F (φ s) (φ r)) fun r s => ov F (φ s) (φ r)) + 2 * pr 8 8 (Gem fun u v => ov F v u) fun r s => ov F (φ s) (φ r)) ≤ …
  simp only [z_sg, if_true, one_ne_zero, if_false] at h0 h1
  linarith

def LP (ψ : Config 17 → ℝ) (q : (Config 2 → ℝ) → ℝ) (Q : ℝ) : Prop := ∃ R : Fin 17 → Fin 17 → ℝ,
  (∀ i j (h : i ≠ j), (Slice.several ![i, j] (Slice.injective_pair h)).Lifts ψ q (R i j)) ∧ Q = ∑ i, ∑ j ∈ Iio i, R i j
section
variable {ψ : Config 17 → ℝ} {q r : (Config 2 → ℝ) → ℝ} {Q R : ℝ}
theorem LP.add (a : LP ψ q Q) (b : LP ψ r R) : LP ψ (fun F => q F + r F) (Q + R) := by
  obtain ⟨⟨A, a, rfl⟩, B, b, rfl⟩ := a, b
  --> A : Fin 17 → Fin 17 → ℝ
  --> a : ∀ (i j : Fin 17) (h : i ≠ j), (Slice.several ![i, j] ⋯).Lifts ψ q (A i j)
  --> B : Fin 17 → Fin 17 → ℝ
  --> b : ∀ (i j : Fin 17) (h : i ≠ j), (Slice.several ![i, j] ⋯).Lifts ψ r (B i j)
  --> ⊢ LP ψ (fun F => q F + r F) (∑ i, ∑ j < i, A i j + ∑ i, ∑ j < i, B i j)
  exact ⟨fun i j => A i j + B i j, fun i j h => (a i j h).add (b i j h), by simp only [sum_add_distrib]⟩
theorem LP.mul (a : LP ψ q Q) (c : ℝ) : LP ψ (fun F => c * q F) (c * Q) := by
  obtain ⟨A, a, rfl⟩ := a
  --> A : Fin 17 → Fin 17 → ℝ
  --> a : ∀ (i j : Fin 17) (h : i ≠ j), (Slice.several ![i, j] ⋯).Lifts ψ q (A i j)
  --> ⊢ LP ψ (fun F => c * q F) (c * ∑ i, ∑ j < i, A i j)
  exact ⟨fun i j => c * A i j, fun i j h => (a i j h).const_mul c, by simp only [mul_sum]⟩
theorem LP.sum (n : ℕ) {q : ℕ → (Config 2 → ℝ) → ℝ} {Q : ℕ → ℝ} (h : ∀ k, LP ψ (q k) (Q k)) :
    LP ψ (fun F => ∑ k ∈ range n, q k F) (∑ k ∈ range n, Q k) := by
  induction n with
  --> ⊢ LP ψ (fun F => ∑ k ∈ range 0, q k F) (∑ k ∈ range 0, Q k)
  | zero => simpa using (h 0).mul 0
  --> ih : LP ψ (fun F => ∑ k ∈ range n, q k F) (∑ k ∈ range n, Q k)
  --> ⊢ LP ψ (fun F => ∑ k ∈ range (n + 1), q k F) (∑ k ∈ range (n + 1), Q k)
  | succ n ih => simpa only [sum_range_succ] using ih.add (h n)
theorem LP.base (hP : Pauli 9 ψ) (hψ : Rapid ψ) (a b c d : V) :
    LP ψ (fun F => ov F a b * ov F c d + ov F b a * ov F d c) (DD (Fock.embed 9 ψ) a b c d) := by
  have l (a b c d : V) (i j : Fin 17) (h : i ≠ j) : (Slice.several ![i, j] (Slice.injective_pair h)).Lifts ψ
      (fun F => ov F a b * ov F c d) (rdm₂ ψ i j (ev (tp a b)) (ev (tp c d))) := by
    rw [← Slice.pair_rdm (Slice.injective_pair h)]; /-> ⊢ (Slice.several ![i, j] ⋯).Lifts ψ (fun F => ov F a b * ov F c d) ((Slice.several ![i, j] ⋯).rdm ψ (ev ((tp a) b)) (ev ((tp c) d))) -/ exact Slice.lifts_overlaps _ hψ (rapid_ev (tp a b)).weight (rapid_ev (tp c d)).weight
  refine ⟨_, fun i j h => (l a b c d i j h).add (l b a d c i j h), ?_⟩
  --> ⊢ ((DD (Fock.embed 9 ψ) a b) c) d = ∑ i, ∑ j < i, (rdm₂ ψ i j (ev ((tp a) b)) (ev ((tp c) d)) + rdm₂ ψ i j (ev ((tp b) a)) (ev ((tp d) c)))
  simp only [DD_eq, dt_def, an_def, Fock.inner_destroy₂ _ _ hP hψ (rapid_ev a) (rapid_ev b) (rapid_ev c) (rapid_ev d), spinRdm₂]
  --> ⊢ (∑ i ∈ range 2, ∑ τ ∈ range 2, ∑ i with spin 9 i = i, ∑ j with spin 9 j = τ ∧ j ≠ i, rdm₂ ψ i j (fun y => ev a (y 0) * ev b (y 1)) fun y => ev c (y 0) * ev d (y 1)) = …
  rw [← sum_pairs_by_spin]
  --> ⊢ ∑ i, ∑ j < i, ((rdm₂ ψ i j (fun y => ev a (y 0) * ev b (y 1)) fun y => ev c (y 0) * ev d (y 1)) + rdm₂ ψ j i (fun y => ev a (y 0) * ev b (y 1)) fun y => ev c (y 0) * ev d (y 1)) = …
  refine sum_congr rfl fun i _ => sum_congr rfl fun j hj => congrArg _ ?_
  --> i : Fin 17;  x✝ : i ∈ univ;  j : Fin 17;  hj : j ∈ Iio i
  --> ⊢ (rdm₂ ψ j i (fun y => ev a (y 0) * ev b (y 1)) fun y => ev c (y 0) * ev d (y 1)) = …
  simp only [rdm₂, ev_tp]; congr 1; ext x; congr 1
  --> x : Config 17
  --> ⊢ ev a (![x j, x i] 0) * ev b (![x j, x i] 1) * ψ x = ev b (![x i, x j] 0) * ev a (![x i, x j] 1) * ψ x
  · simp [mul_comm]
  --> x : Config 17
  --> ⊢ ∫ (y : Config 2), ev c (y 0) * ev d (y 1) * ψ (Function.update (Function.update x j (y 0)) i (y 1)) = ∫ (y : Config 2), ev d (y 0) * ev c (y 1) * ψ (Function.update (Function.update x i (y 0)) j (y 1))
  rw [← (volume_preserving_finTwoArrow Space).symm.integral_comp', ← (volume_preserving_finTwoArrow Space).symm.integral_comp',
    Measure.volume_eq_prod, ← integral_prod_swap]
  congr 1; ext y; /-> y : Space × Space  ⊢ (long) -/ simp [mul_comm, Function.update_comm (mem_Iio.1 hj).ne]
theorem pairs_low (H : HT) (B : Baz.Facts) (hP : Pauli 9 ψ) (hψ : Test ψ) :
    F4 p_r p_r (fun a b c d => DD (Fock.embed 9 ψ) a b c d) x_X + 2 * ∑ i ∈ range 8, ∑ j ∈ range 8, Gem (fun u v => DD (Fock.embed 9 ψ) (φ i) (φ j) u v) i j ≤
    2 * ∑ i, ∑ j ∈ Iio i, ∫ x, wS (x i - x j) * ψ x ^ 2 := by
  have l (o n : ℕ) (X : ℕ → ℕ → ℕ → ℕ → ℝ) (f : ℕ → V) := LP.sum o fun p => LP.sum o fun q => LP.sum n fun r => LP.sum n fun s =>
    (LP.base hP hψ.rapid (φ p) (φ q) (f r) (f s)).mul (X p q r s)
  --> l : ∀ (o n : ℕ) (X : ℕ → ℕ → ℕ → ℕ → ℝ) (f : ℕ → ↥V), LP ψ (fun F => ∑ k ∈ range o, ∑ k_1 ∈ range o, ∑ k_2 ∈ range n, ∑ k_3 ∈ range n, X k k_1 k_2 k_3 * (ov F (φ k) (φ k_1) * ov F (f k_2) (f k_3) + ov F (φ k_1) (φ k) * ov F (f k_3) (f k_2))) (∑ k ∈ range o, ∑ k_1 ∈ range o, ∑ k_2 ∈ range n, ∑ k_3 ∈ range n, X k k_1 k_2 k_3 * ((DD (Fock.embed 9 ψ) (φ k) (φ k_1)) (f k_2)) (f k_3))
  obtain ⟨R, h, e⟩ := (l p_r p_r x_X φ).add (((l 8 b_n t_g b_b).add (l 8 p_r t_Lam φ)).mul 2)
  --> R : Fin 17 → Fin 17 → ℝ
  simp only [F4, sum4, Gem, pr, sum_add_distrib]; rw [e]; simp only [mul_sum]
  --> ⊢ ∑ i, ∑ j < i, R i j ≤ ∑ x, ∑ i < x, 2 * ∫ (x_1 : Config 17), wS (x_1 x - x_1 i) * ψ x_1 ^ 2
  refine sum_le_sum fun i _ => sum_le_sum fun j hj => ?_
  --> i : Fin 17;  x✝ : i ∈ univ;  j : Fin 17;  hj : j ∈ Iio i
  --> ⊢ R i j ≤ 2 * ∫ (x : Config 17), wS (x i - x j) * ψ x ^ 2
  have ne := (mem_Iio.1 hj).ne'
  --> ne : i ≠ j
  refine (h i j ne).le ((Slice.lifts_mean _ hψ.rapid weight_wS).const_mul 2) fun x => le_of_eq_of_le ?_ (pair_low H B (Slice.test _ hψ x).rapid)
  --> x : Config 17  ⊢ (long)
  beta_reduce
  generalize ov _ = K
  --> K : ↥V → ↥V → ℝ  ⊢ (long)
  simp only [qq, Gem, pr, mul_add _ (K _ _ * _), add_mul, sum_add_distrib]
  have {a b c d e f a' b' c' d' e' f' : ℝ} (_ : a = a') (_ : b = b') (_ : c = c') (_ : d = d') (_ : e = e') (_ : f = f') :
    a + b + 2 * (c + d + (e + f)) = a' + 2 * (c' + e') + (b' + 2 * (d' + f')) := by subst_vars; /-> ⊢ a' + b' + 2 * (c' + d' + (e' + f')) = a' + 2 * (c' + e') + (b' + 2 * (d' + f')) -/ ring
  apply this <;> sum_ring
end
end S
end
end

-- Module Ons
def Ons.Facts : Prop :=
  (∀ «j» : ℕ, «j» < (2 : ℕ) → ((0 : ℝ) ≤ (Numerics.«gC» (1 : ℕ) «j»))) ∧
  True
section
noncomputable section
namespace S
open QM Finset Numerics
def gau (a : ℝ) (x y : Space) : ℝ := Real.exp (-a * ‖x - y‖ ^ 2)
theorem gau_comm (a : ℝ) (x y : Space) : gau a x y = gau a y x := by rw [gau, gau, norm_sub_rev]
theorem rapid_gau {p : ℝ} (hp : 0 < p) (P : Space) : Rapid fun x => gau p x P := (Trial.gaussian (Proper.id.sub_const P) hp).rapid
theorem int_gau {p q : ℝ} (hp : 0 < p) (hq : 0 ≤ q) (P C : Space) : Integrable fun x => gau q x C * gau p x P :=
  ((rapid_gau hp P).slow_mul (slow_g hq C)).integrable
theorem conv_gau {p q : ℝ} (hp : 0 < p) (hq : 0 ≤ q) (P C : Space) : ∫ x, gau q x C * gau p x P = convC p q * gau (convA p q) P C := by
  simp only [gau_comm p _ P]
  --> ⊢ ∫ (x : Space), gau q x C * gau p P x = convC p q * gau (convA p q) P C
  have := hermiteGauss_gaussian (l := 0) (P := P) (C := C) hp hq
  --> this : ∫ (x : Space), Real.exp (-q * ‖x - C‖ ^ 2) * hermiteGauss p 0 (P - x) = √(Real.pi / (p + q)) ^ 3 * hermiteGauss (p * q / (p + q)) 0 (P - C)
  simp only [hermiteGauss_zero] at this; /-> this : ∫ (x : Space), Real.exp (-q * ‖x - C‖ ^ 2) * Real.exp (-p * ‖P - x‖ ^ 2) = √(Real.pi / (p + q)) ^ 3 * Real.exp (-(p * q / (p + q)) * ‖P - C‖ ^ 2) -/ exact this
theorem ons1 (j n : ℕ) (f : ℕ → Space → ℝ) (hf : ∀ m, Slow (f m))
    (hK : PosKernel fun x y => gC 1 j * gau (gA 1 j) x y - ∑ m ∈ range n, f m x * f m y) : ∃ N : ℕ → ℝ, ∀ x : Config 17,
    ∑ i, ∑ c ∈ range 4, cZ c * (gC 4 j * gau (gA 4 j) (x i) (CV c)) - (17 * gC 1 j / 2 + (∑ c ∈ range 4, ∑ d ∈ range 4,
      cZ c * r_c 4 j * (cZ d * gC 4 j * (convC (posi (r_a 4 j)) (gA 4 j) * Real.exp (-convA (posi (r_a 4 j)) (gA 4 j) * dSq c d)))) / 2)
      + (∑ m ∈ range n, (∑ i, f m (x i) - N m) ^ 2) / 2 ≤ ∑ i, ∑ k ∈ Iio i, gC 1 j * gau (gA 1 j) (x i) (x k) := by
  have hb := posi_pos (r_a 4 j)
  --> hb : 0 < posi (r_a 4 j)
  obtain ⟨σ, hσ⟩ : ∃ σ : Space → ℝ, ∀ y, σ y = ∑ c ∈ range 4, cZ c * r_c 4 j * gau (posi (r_a 4 j)) y (CV c) := ⟨_, fun _ => rfl⟩
  have rσ : Rapid σ := funext hσ ▸ Rapid.sum _ fun c _ => (rapid_gau hb _).const_mul _
  obtain ⟨v, hv⟩ : ∃ v : Space → ℝ, ∀ y, ∑ c ∈ range 4, cZ c * (gC 4 j * gau (gA 4 j) y (CV c)) = v y := ⟨_, fun _ => rfl⟩
  have sv : Slow v := funext hv ▸ Slow.sum _ fun c _ => (Slow.const _).mul ((Slow.const _).mul (slow_g (gA_nonneg ..) _))
  obtain ⟨N, hN⟩ : ∃ N : ℕ → ℝ, ∀ m, ∫ y, f m y * σ y = N m := ⟨_, fun _ => rfl⟩
  refine ⟨N, fun x => ?_⟩
  --> x : Config 17
  have dg (x : Space) : gau (gA 1 j) x x = 1 := by simp [gau]
  have split {w : Space → ℝ} (hw : Slow w) (c : ℕ → ℝ) : ∫ y, (w y - ∑ m ∈ range n, c m * f m y) * σ y = (∫ y, w y * σ y) - ∑ m ∈ range n, c m * N m := by
    have i (m) (_ : m ∈ range n) := ((rσ.slow_mul (hf m)).const_mul (c m)).integrable
    --> i : ∀ m ∈ range n, Integrable (fun x => c m * (f m x * σ x)) volume
    simp only [sub_mul, sum_mul, mul_assoc]
    --> ⊢ ∫ (y : Space), w y * σ y - ∑ x ∈ range n, c x * (f x y * σ y) = …
    rw [integral_sub (rσ.slow_mul hw).integrable (integrable_finsetSum _ i), integral_finsetSum _ i]; /-> ⊢ (∫ (a : Space), w a * σ a) - ∑ i ∈ range n, ∫ (a : Space), c i * (f i a * σ a) = … -/ simp only [integral_const_mul, hN]
  have g {a : ℝ} (ha : 0 ≤ a) (C : Space) : ∫ y, gau a y C * σ y = ∑ c ∈ range 4, cZ c * r_c 4 j * (convC (posi (r_a 4 j)) a * gau (convA (posi (r_a 4 j)) a) (CV c) C) := by
    simp only [hσ, mul_sum, mul_left_comm (gau a _ C)]
    --> ⊢ ∫ (y : Space), ∑ x ∈ range 4, cZ x * r_c 4 j * (gau a y C * gau (posi (r_a 4 j)) y (CV x)) = …
    rw [integral_finsetSum _ fun c _ => (int_gau hb ha _ _).const_mul _]; /-> ⊢ ∑ i ∈ range 4, ∫ (a_1 : Space), cZ i * r_c 4 j * (gau a a_1 C * gau (posi (r_a 4 j)) a_1 (CV i)) = … -/ simp only [integral_const_mul, conv_gau hb ha]
  have e1 (x : Space) : ∫ y, (gC 1 j * gau (gA 1 j) x y - ∑ m ∈ range n, f m x * f m y) * σ y = v x - ∑ m ∈ range n, N m * f m x := by
    simp only [gau_comm _ x]
    --> ⊢ ∫ (y : Space), (gC 1 j * gau (gA 1 j) y x - ∑ m ∈ range n, f m x * f m y) * σ y = v x - ∑ m ∈ range n, N m * f m x
    rw [split (w := fun y => gC 1 j * gau (gA 1 j) y x) ((Slow.const _).mul (slow_g (gA_nonneg ..) _))]; congr 1
    --> ⊢ ∫ (y : Space), gC 1 j * gau (gA 1 j) y x * σ y = v x
    · simp only [mul_assoc, integral_const_mul, g (gA_nonneg 1 j), ← hv, gau_comm _ x]
      --> ⊢ gC 1 j * ∑ x_1 ∈ range 4, cZ x_1 * (r_c 4 j * (convC (posi (r_a 4 j)) (gA 1 j) * gau (convA (posi (r_a 4 j)) (gA 1 j)) (CV x_1) x)) = ∑ x_1 ∈ range 4, cZ x_1 * (gC 4 j * gau (gA 4 j) (CV x_1) x)
      rw [show gC 4 j = gC 1 j * r_c 4 j * convC (posi (r_a 4 j)) (gA 1 j) from rfl, show gA 4 j = convA (posi (r_a 4 j)) (gA 1 j) from rfl]; /-> ⊢ … = ∑ x_1 ∈ range 4, cZ x_1 * (gC 1 j * r_c 4 j * convC (posi (r_a 4 j)) (gA 1 j) * gau (convA (posi (r_a 4 j)) (gA 1 j)) (CV x_1) x) -/ sum_ring
    --> ⊢ ∑ m ∈ range n, f m x * N m = ∑ m ∈ range n, N m * f m x
    · sum_perm
  have h := hK.onsager_density (m := volume) (C := gC 1 j) (σ := σ) (by have := fun m => (hf m).measurable; unfold gau; fun_prop) (fun x y => by
    --> x y : Space  ⊢ |gC 1 j * gau (gA 1 j) x y - ∑ m ∈ range n, f m x * f m y| ≤ gC 1 j
    have a := hK.nonneg 2 ![1, 1] ![x, y]; have b := hK.nonneg 2 ![1, -1] ![x, y]
    --> a : 0 ≤ ∑ i, ∑ j_1, ![1, 1] i * (gC 1 j * gau (gA 1 j) (![x, y] i) (![x, y] j_1) - ∑ m ∈ range n, f m (![x, y] i) * f m (![x, y] j_1)) * ![1, 1] j_1
    --> b : 0 ≤ ∑ i, ∑ j_1, ![1, -1] i * (gC 1 j * gau (gA 1 j) (![x, y] i) (![x, y] j_1) - ∑ m ∈ range n, f m (![x, y] i) * f m (![x, y] j_1)) * ![1, -1] j_1
    simp only [Fin.sum_univ_two, Matrix.cons_val_zero, Matrix.cons_val_one, hK.symm y x, dg] at a b
    --> a : 0 ≤ 1 * (gC 1 j * 1 - ∑ m ∈ range n, f m x * f m x) * 1 + 1 * (gC 1 j * gau (gA 1 j) x y - ∑ m ∈ range n, f m x * f m y) * 1 + (1 * (gC 1 j * gau (gA 1 j) x y - ∑ m ∈ range n, f m x * f m y) * 1 + 1 * (gC 1 j * 1 - ∑ m ∈ range n, f m y * f m y) * 1)
    --> b : 0 ≤ 1 * (gC 1 j * 1 - ∑ m ∈ range n, f m x * f m x) * 1 + 1 * (gC 1 j * gau (gA 1 j) x y - ∑ m ∈ range n, f m x * f m y) * -1 + (-1 * (gC 1 j * gau (gA 1 j) x y - ∑ m ∈ range n, f m x * f m y) * 1 + -1 * (gC 1 j * 1 - ∑ m ∈ range n, f m y * f m y) * -1)
    have p (x : Space) : 0 ≤ ∑ m ∈ range n, f m x * f m x := sum_nonneg fun _ _ => mul_self_nonneg _
    exact abs_le.2 ⟨by linarith [p x, p y], by linarith [p x, p y]⟩) rσ.integrable x
  --> h : ∑ i, ((∫ (y : Space), (gC 1 j * gau (gA 1 j) (x i) y - ∑ m ∈ range n, f m (x i) * f m y) * σ y) - (gC 1 j * gau (gA 1 j) (x i) (x i) - ∑ m ∈ range n, f m (x i) * f m (x i)) / 2) - (∫ (y : Space), σ y * ∫ (z : Space), (gC 1 j * gau (gA 1 j) y z - ∑ m ∈ range n, f m y * f m z) * σ z) / 2 ≤ ∑ i, ∑ j_1 < i, (gC 1 j * gau (gA 1 j) (x i) (x j_1) - ∑ m ∈ range n, f m (x i) * f m (x j_1))
  simp only [e1, mul_comm (σ _), split sv, dg] at h
  --> h : ∑ x_1, (v (x x_1) - ∑ m ∈ range n, N m * f m (x x_1) - (gC 1 j * 1 - ∑ m ∈ range n, f m (x x_1) * f m (x x_1)) / 2) - ((∫ (y : Space), v y * σ y) - ∑ m ∈ range n, N m * N m) / 2 ≤ …
  have e2 : ∫ y, v y * σ y = ∑ c ∈ range 4, ∑ d ∈ range 4,
      cZ c * r_c 4 j * (cZ d * gC 4 j * (convC (posi (r_a 4 j)) (gA 4 j) * Real.exp (-convA (posi (r_a 4 j)) (gA 4 j) * dSq c d))) := by
    simp only [← hv, sum_mul, mul_assoc]
    --> ⊢ ∫ (y : Space), ∑ x ∈ range 4, cZ x * (gC 4 j * (gau (gA 4 j) y (CV x) * σ y)) = ∑ x ∈ range 4, ∑ x_1 ∈ range 4, cZ x * (r_c 4 j * (cZ x_1 * (gC 4 j * (convC (posi (r_a 4 j)) (gA 4 j) * Real.exp (-convA (posi (r_a 4 j)) (gA 4 j) * dSq x x_1)))))
    rw [integral_finsetSum _ fun c _ => (((rσ.slow_mul (g := fun y => gau (gA 4 j) y (CV c)) (slow_g (gA_nonneg ..) _)).const_mul _).const_mul _).integrable]
    --> ⊢ ∑ i ∈ range 4, ∫ (a : Space), cZ i * (gC 4 j * (gau (gA 4 j) a (CV i) * σ a)) = …
    simp only [integral_const_mul, g (gA_nonneg 4 j), dSq_eq]; unfold gau; /-> ⊢ ∑ x ∈ range 4, cZ x * (gC 4 j * ∑ c ∈ range 4, cZ c * r_c 4 j * (convC (posi (r_a 4 j)) (gA 4 j) * Real.exp (-convA (posi (r_a 4 j)) (gA 4 j) * ‖CV c - CV x‖ ^ 2))) = ∑ x ∈ range 4, ∑ x_1 ∈ range 4, cZ x * (r_c 4 j * (cZ x_1 * (gC 4 j * (convC (posi (r_a 4 j)) (gA 4 j) * Real.exp (-convA (posi (r_a 4 j)) (gA 4 j) * ‖CV x - CV x_1‖ ^ 2))))) -/ sum_ring
  have e3 : ∑ m ∈ range n, (∑ i, f m (x i) - N m) ^ 2 = 2 * ∑ i, ∑ k ∈ Iio i, ∑ m ∈ range n, f m (x i) * f m (x k) + ∑ i, ∑ m ∈ range n, f m (x i) * f m (x i)
      - 2 * ∑ i, ∑ m ∈ range n, N m * f m (x i) + ∑ m ∈ range n, N m * N m := by
    simp only [sum_comm (t := range n)]
    --> ⊢ … = 2 * ∑ y ∈ range n, ∑ x_1, ∑ x_2 < x_1, f y (x x_1) * f y (x x_2) + ∑ y ∈ range n, ∑ x_1, f y (x x_1) * f y (x x_1) - 2 * ∑ y ∈ range n, ∑ x_1, N y * f y (x x_1) + ∑ m ∈ range n, N m * N m
    rw [mul_sum, mul_sum, ← sum_add_distrib, ← sum_sub_distrib, ← sum_add_distrib]
    --> ⊢ … = ∑ x_1 ∈ range n, (2 * ∑ x_2, ∑ x_3 < x_2, f x_1 (x x_2) * f x_1 (x x_3) + ∑ x_2, f x_1 (x x_2) * f x_1 (x x_2) - 2 * ∑ x_2, N x_1 * f x_1 (x x_2) + N x_1 * N x_1)
    refine pull1 fun m _ => ?_
    --> m : ℕ;  x✝ : m ∈ range n
    --> ⊢ (∑ i, f m (x i) - N m) ^ 2 = 2 * ∑ x_1, ∑ x_2 < x_1, f m (x x_1) * f m (x x_2) + ∑ x_1, f m (x x_1) * f m (x x_1) - 2 * ∑ x_1, N m * f m (x x_1) + N m * N m
    have := Kernel.sum_pairs (fun i k => f m (x i) * f m (x k)) fun _ _ => mul_comm ..
    --> this : ∑ i, ∑ j, f m (x i) * f m (x j) = 2 * ∑ i, ∑ j < i, f m (x i) * f m (x j) + ∑ i, f m (x i) * f m (x i)
    rw [← sum_mul_sum] at this; rw [← mul_sum]; /-> this : (∑ i, f m (x i)) * ∑ j, f m (x j) = 2 * ∑ i, ∑ j < i, f m (x i) * f m (x j) + ∑ i, f m (x i) * f m (x i)  ⊢ (∑ i, f m (x i) - N m) ^ 2 = … - 2 * (N m * ∑ i, f m (x i)) + N m * N m -/ linarith
  rw [← e2, e3]; simp only [hv]
  --> ⊢ ∑ x_1, v (x x_1) - (17 * gC 1 j / 2 + (∫ (y : Space), v y * σ y) / 2) + (2 * ∑ i, ∑ k < i, ∑ m ∈ range n, f m (x i) * f m (x k) + ∑ i, ∑ m ∈ range n, f m (x i) * f m (x i) - 2 * ∑ i, ∑ m ∈ range n, N m * f m (x i) + ∑ m ∈ range n, N m * N m) / 2 ≤ …
  simp only [sum_sub_distrib, ← sum_div, sum_const, card_univ, Fintype.card_fin, nsmul_eq_mul, Nat.cast_ofNat] at h
  --> h : ∑ x_1, v (x x_1) - ∑ x_1, ∑ m ∈ range n, N m * f m (x x_1) - (17 * (gC 1 j * 1) - ∑ x_1, …) / 2 - … ≤ ∑ x_1, ∑ x_2 < x_1, gC 1 j * gau (gA 1 j) (x x_1) (x x_2) - ∑ x_1, ∑ x_2 < x_1, ∑ m ∈ range n, f m (x x_1) * f m (x x_2)
  linarith
theorem taylorK (O : Ons.Facts) : PosKernel fun x y => gC 1 0 * gau (gA 1 0) x y - ∑ m ∈ range 16, ff (m / 4) (m % 4) x * ff (m / 4) (m % 4) y := by
  have hc := O.1 0 (by omega)
  --> hc : 0 ≤ gC 1 0
  let z (x y : Space) := Lf 1 x * Lf 1 y + Lf 2 x * Lf 2 y + Lf 3 x * Lf 3 y
  have hz : PosKernel z := ((posKernel_rank_one _).add (posKernel_rank_one _)).add (posKernel_rank_one _)
  have h : PosKernel fun x y => Real.exp (z x y) - ∑ k ∈ range 3, (k.factorial : ℝ)⁻¹ * z x y ^ k :=
    .of_tendsto (l := Filter.atTop) (F := fun n x y => ∑ k ∈ range n, ((k + 3).factorial : ℝ)⁻¹ * z x y ^ (k + 3))
      (fun n => .sum fun k _ => (hz.pow _).const_mul (by positivity)) fun x y =>
      ((hasSum_nat_add_iff' (f := fun k => (k.factorial : ℝ)⁻¹ * z x y ^ k) 3).2 (by
        --> x y : Space  ⊢ HasSum (fun k => (↑k.factorial)⁻¹ * z x y ^ k) (Real.exp (z x y))
        simpa [Real.exp_eq_exp_ℝ, div_eq_inv_mul] using NormedSpace.expSeries_div_hasSum_exp (z x y))).tendsto_sum_nat
  refine (((posKernel_rank_one fun x => Real.exp (-gA 1 0 * ‖x - CV 5‖ ^ 2)).mul h).const_mul hc).congr fun x y => ?_
  --> x y : Space
  --> ⊢ gC 1 0 * (Real.exp (-gA 1 0 * ‖x - CV 5‖ ^ 2) * Real.exp (-gA 1 0 * ‖y - CV 5‖ ^ 2) * (Real.exp (z x y) - ∑ k ∈ range 3, (↑k.factorial)⁻¹ * z x y ^ k)) = …
  have e : gau (gA 1 0) x y = Real.exp (-gA 1 0 * ‖x - CV 5‖ ^ 2) * Real.exp (-gA 1 0 * ‖y - CV 5‖ ^ 2) * Real.exp (z x y) := by
    have : gA 1 0 = d_s ^ 2 / 2 := by rw [d_s, Real.sq_sqrt (by linarith [gA_nonneg 1 0])]; /-> ⊢ gA 1 0 = 2 * gA 1 0 / 2 -/ ring
    simp only [gau, ← Real.exp_add, nsq, this]; congr 1; simp [z, Lf, CV_apply]; ring
  have w (i j : ℕ) : ff i j x * ff i j y = (if i + j = 0 then gC 1 0 else gC 1 0 / 2) * (Lf i x * Lf j x * Lf i y * Lf j y *
      Real.exp (-gA 1 0 * ‖x - CV 5‖ ^ 2) * Real.exp (-gA 1 0 * ‖y - CV 5‖ ^ 2)) := by
    rw [← Real.mul_self_sqrt (show 0 ≤ if i + j = 0 then gC 1 0 else gC 1 0 / 2 by positivity)]; simp only [ff, d_wt]; /-> ⊢ √… * Lf i x * Lf j x * Real.exp (-gA 1 0 * ‖x - CV 5‖ ^ 2) * (√(if i + j = 0 then gC 1 0 else gC 1 0 / 2) * Lf i y * Lf j y * Real.exp (-gA 1 0 * ‖y - CV 5‖ ^ 2)) = √(if i + j = 0 then gC 1 0 else gC 1 0 / 2) * √(if i + j = 0 then gC 1 0 else gC 1 0 / 2) * … -/ ring
  have l0 (x : Space) : Lf 0 x = 1 := rfl
  simp only [w, e]; generalize Real.exp (z x y) = E
  --> E : ℝ
  --> ⊢ gC 1 0 * (… * (E - …)) = gC 1 0 * (Real.exp (-gA 1 0 * ‖x - CV 5‖ ^ 2) * Real.exp (-gA 1 0 * ‖y - CV 5‖ ^ 2) * E) - ∑ x_1 ∈ range 16, (if x_1 / 4 + x_1 % 4 = 0 then gC 1 0 else gC 1 0 / 2) * (Lf (x_1 / 4) x * Lf (x_1 % 4) x * Lf (x_1 / 4) y * Lf (x_1 % 4) y * Real.exp (-gA 1 0 * ‖x - CV 5‖ ^ 2) * Real.exp (-gA 1 0 * ‖y - CV 5‖ ^ 2))
  simp [sum_range_succ, z, l0]; ring
theorem onsager (O : Ons.Facts) : ∃ N : ℕ → ℝ, ∀ x : Config 17, ∑ i, ∑ c ∈ range 4, cZ c * Gs 4 (x i - CV c) - o_c +
    (∑ m ∈ range 16, (∑ i, ff (m / 4) (m % 4) (x i) - N m) ^ 2) / 2 ≤ ∑ i, ∑ k ∈ Iio i, Gs 1 (x i - x k) := by
  obtain ⟨N, a⟩ := ons1 0 16 _ (fun _ => slow_ff _ _) (taylorK O)
  --> N : ℕ → ℝ
  --> a : ∀ (x : Config 17), ∑ i, ∑ c ∈ range 4, cZ c * (gC 4 0 * gau (gA 4 0) (x i) (CV c)) - (17 * gC 1 0 / 2 + (∑ c ∈ range 4, ∑ d ∈ range 4, cZ c * r_c 4 0 * (cZ d * gC 4 0 * (convC (posi (r_a 4 0)) (gA 4 0) * Real.exp (-convA (posi (r_a 4 0)) (gA 4 0) * dSq c d)))) / 2) + (∑ m ∈ range 16, (∑ i, ff (m / 4) (m % 4) (x i) - N m) ^ 2) / 2 ≤ ∑ i, ∑ k < i, gC 1 0 * gau (gA 1 0) (x i) (x k)
  obtain ⟨_, b⟩ := ons1 1 0 (fun _ _ => 0) (fun _ => Slow.const _) (((posKernel_gaussian (gA_nonneg 1 1)).const_mul (O.1 1 (by omega))).congr fun _ _ => by simp [gau])
  --> b : ∀ (x : Config 17), ∑ i, ∑ c ∈ range 4, cZ c * (gC 4 1 * gau (gA 4 1) (x i) (CV c)) - (17 * gC 1 1 / 2 + (∑ c ∈ range 4, ∑ d ∈ range 4, cZ c * r_c 4 1 * (cZ d * gC 4 1 * (convC (posi (r_a 4 1)) (gA 4 1) * Real.exp (-convA (posi (r_a 4 1)) (gA 4 1) * dSq c d)))) / 2) + (∑ m ∈ range 0, (∑ i, 0 - w✝ m) ^ 2) / 2 ≤ ∑ i, ∑ k < i, gC 1 1 * gau (gA 1 1) (x i) (x k)
  refine ⟨N, fun x => ?_⟩
  --> x : Config 17
  have a := a x; have b := b x
  --> a : ∑ i, ∑ c ∈ range 4, cZ c * (gC 4 0 * gau (gA 4 0) (x i) (CV c)) - (17 * gC 1 0 / 2 + (∑ c ∈ range 4, ∑ d ∈ range 4, cZ c * r_c 4 0 * (cZ d * gC 4 0 * (convC (posi (r_a 4 0)) (gA 4 0) * Real.exp (-convA (posi (r_a 4 0)) (gA 4 0) * dSq c d)))) / 2) + (∑ m ∈ range 16, (∑ i, ff (m / 4) (m % 4) (x i) - N m) ^ 2) / 2 ≤ ∑ i, ∑ k < i, gC 1 0 * gau (gA 1 0) (x i) (x k)
  --> b : ∑ i, ∑ c ∈ range 4, cZ c * (gC 4 1 * gau (gA 4 1) (x i) (CV c)) - (17 * gC 1 1 / 2 + (∑ c ∈ range 4, ∑ d ∈ range 4, cZ c * r_c 4 1 * (cZ d * gC 4 1 * (convC (posi (r_a 4 1)) (gA 4 1) * Real.exp (-convA (posi (r_a 4 1)) (gA 4 1) * dSq c d)))) / 2) + (∑ m ∈ range 0, (∑ i, 0 - w✝ m) ^ 2) / 2 ≤ ∑ i, ∑ k < i, gC 1 1 * gau (gA 1 1) (x i) (x k)
  simp only [Gs, Gr, show gN 4 = 2 from rfl, show gN 1 = 2 from rfl, o_c, sum2, mul_add, sum_add_distrib, gau, sum_range_zero] at a b ⊢
  --> a : ∑ i, ∑ c ∈ range 4, cZ c * (gC 4 0 * Real.exp (-gA 4 0 * ‖x i - CV c‖ ^ 2)) - … + … ≤ ∑ i, ∑ k < i, gC 1 0 * Real.exp (-gA 1 0 * ‖x i - x k‖ ^ 2)
  --> b : ∑ i, ∑ c ∈ range 4, cZ c * (gC 4 1 * Real.exp (-gA 4 1 * ‖x i - CV c‖ ^ 2)) - … + 0 / 2 ≤ ∑ i, ∑ k < i, gC 1 1 * Real.exp (-gA 1 1 * ‖x i - x k‖ ^ 2)
  --> ⊢ (long)
  linarith
theorem fluct {ψ : Config 17 → ℝ} (hP : Pauli 9 ψ) (hψ : Rapid ψ) {f : Space → ℝ} (hf : Slow f) {C : ℝ} (hC : ∀ y, |f y| ≤ C) (N : ℝ)
    (A : ℕ → ℕ → ℝ) (hA : ∀ p q, A q p = -A p q) :
    2 * ∑ p ∈ range p_r, ∑ q ∈ range p_r, A p q * ga (Fock.embed 9 ψ) (slowM f hf (φ p)) (φ q) -
      (sum4 p_r p_r fun p q s t => A p q * A s t * GS (Fock.embed 9 ψ) (φ p) (φ q) (φ s) (φ t)) ≤ ∫ x, (∑ i, f (x i) - N) ^ 2 * ψ x ^ 2 := by
  let F : Module.End ℝ Fock := Fock.number 0 f + Fock.number 1 f - N • 1
  have Fx (x : Fock) : F x = Fock.number 0 f x + Fock.number 1 f x - N • x := rfl
  have sy (x y : Fock) : dt (F x) y = dt x (F y) := by rw [Fx, Fx]; lin2; /-> ⊢ (dt ((Fock.number 0 f) x)) y + (dt ((Fock.number 1 f) x)) y - N * (dt x) y = (dt x) ((Fock.number 0 f) y) + (dt x) ((Fock.number 1 f) y) - N * (dt x) y -/ simp only [dt_def, Fock.inner_number _ _ _ hf.measurable hC]
  have co {σ : ℕ} (hσ : σ < 2) (u : V) (x : Fock) : an σ u (F x) = F (an σ u x) + an σ (slowM f hf u) x := by
    rw [Fx, Fx]; lin2
    --> ⊢ ((an σ) u) ((Fock.number 0 f) x) + ((an σ) u) ((Fock.number 1 f) x) - N • ((an σ) u) x = (Fock.number 0 f) (((an σ) u) x) + (Fock.number 1 f) (((an σ) u) x) - N • ((an σ) u) x + ((an σ) ((slowM f hf) u)) x
    simp only [an_def, Fock.number_destroy _ _ _ (rapid_ev u) hf.measurable hC, show ev (slowM f hf u) = fun y => f y * ev u y from rfl]
    interval_cases σ <;> simp <;> abel
  have nn : dt (F (Fock.embed 9 ψ)) (F (Fock.embed 9 ψ)) = ∫ x, (∑ i, f (x i) - N) ^ 2 * ψ x ^ 2 := by
    obtain ⟨g, hg⟩ : ∃ g : ℕ → Config 17 → ℝ, ∀ s x, ∑ i with spin 9 i = s, f (x i) = g s x := ⟨_, fun _ _ => rfl⟩
    have sg (s : ℕ) : Slow (g s) := by rw [← funext (hg s)]; /-> ⊢ Slow fun x => ∑ i with spin 9 i = s, f (x i) -/ fun_prop
    have ne (s : ℕ) {χ : Config 17 → ℝ} (h : Rapid χ) : Fock.number s f (Fock.embed 9 χ) = Fock.embed 9 fun x => g s x * χ x := by
      rw [Fock.number_embed s h hf.measurable hC]; /-> ⊢ (Fock.embed 9 fun x => (∑ i with spin 9 i = s, f (x i)) * χ x) = Fock.embed 9 fun x => g s x * χ x -/ simp only [hg]
    have r1 (s : ℕ) := hψ.slow_mul (sg s); have r2 (s t : ℕ) := (r1 s).slow_mul (sg t)
    --> r1 : ∀ (s : ℕ), Rapid fun x => g s x * ψ x;  r2 : ∀ (s t : ℕ), Rapid fun x => g t x * (g s x * ψ x)
    rw [sy, Fx, Fx]; lin2
    simp only [ne _ hψ, ne _ (r1 _), dt_def, Fock.inner_embed hP hψ hψ, Fock.inner_embed hP hψ (r1 _), Fock.inner_embed hP hψ (r2 _ _), sum_by_spin 9, sum2, hg]
    have s0 := sg 0; have s1 := sg 1
    --> s0 : Slow (g 0);  s1 : Slow (g 1)  ⊢ (long)
    generalize g 0 = g0 at *; generalize g 1 = g1 at *
    --> g0 : Config 17 → ℝ;  s0 : Slow g0;  g1 : Config 17 → ℝ;  s1 : Slow g1  ⊢ (long)
    simp (disch := fun_prop) only [← integral_const_mul, ← integral_add, ← integral_sub]
    --> ⊢ ∫ (a : Config 17), ψ a * (g0 a * (g0 a * ψ a)) + ψ a * (g0 a * (g1 a * ψ a)) - N * (ψ a * (g0 a * ψ a)) + (ψ a * (g1 a * (g0 a * ψ a)) + ψ a * (g1 a * (g1 a * ψ a)) - N * (ψ a * (g1 a * ψ a))) - N * (ψ a * (g0 a * ψ a) + ψ a * (g1 a * ψ a) - N * (ψ a * ψ a)) = ∫ (x : Config 17), (g0 x + g1 x - N) ^ 2 * ψ x ^ 2
    congr 1; ext; /-> x✝ : Config 17  ⊢ ψ x✝ * (g0 x✝ * (g0 x✝ * ψ x✝)) + ψ x✝ * (g0 x✝ * (g1 x✝ * ψ x✝)) - N * (ψ x✝ * (g0 x✝ * ψ x✝)) + (ψ x✝ * (g1 x✝ * (g0 x✝ * ψ x✝)) + ψ x✝ * (g1 x✝ * (g1 x✝ * ψ x✝)) - N * (ψ x✝ * (g1 x✝ * ψ x✝))) - N * (ψ x✝ * (g0 x✝ * ψ x✝) + ψ x✝ * (g1 x✝ * ψ x✝) - N * (ψ x✝ * ψ x✝)) = (g0 x✝ + g1 x✝ - N) ^ 2 * ψ x✝ ^ 2 -/ ring
  clear_value F
  generalize Fock.embed 9 ψ = Ψ at *
  --> Ψ : Fock;  nn : (dt (F Ψ)) (F Ψ) = ∫ (x : Config 17), (∑ i, f (x i) - N) ^ 2 * ψ x ^ 2
  --> ⊢ (2 * ∑ p ∈ range p_r, ∑ q ∈ range p_r, A p q * ((ga Ψ) ((slowM f hf) (φ p))) (φ q) - sum4 p_r p_r fun p q s t => A p q * A s t * GS Ψ (φ p) (φ q) (φ s) (φ t)) ≤ …
  have z (K : ℕ → ℕ → ℝ) (h : ∀ p q, K p q = K q p) : ∑ p ∈ range p_r, ∑ q ∈ range p_r, A p q * K p q = 0 := by
    have : ∑ p ∈ range p_r, ∑ q ∈ range p_r, A p q * K p q = ∑ p ∈ range p_r, ∑ q ∈ range p_r, -(A p q * K p q) :=
      pull2 fun p _ => pull1 fun q _ => by rw [hA p q, h p q]; /-> p : ℕ;  x✝¹ : p ∈ range p_r;  q : ℕ;  x✝ : q ∈ range p_r  ⊢ A p q * K q p = -(-A p q * K q p) -/ ring
    simp only [sum_neg_distrib] at this; /-> this : ∑ p ∈ range p_r, ∑ q ∈ range p_r, A p q * K p q = -∑ x ∈ range p_r, ∑ x_1 ∈ range p_r, A x x_1 * K x x_1 -/ linarith
  have cross : dt (F Ψ) (Es Ψ φ p_r p_r A) = ∑ p ∈ range p_r, ∑ q ∈ range p_r, A p q * ga Ψ (slowM f hf (φ p)) (φ q) := by
    rw [← sub_eq_zero, ← z (fun p q => ∑ σ ∈ range 2, dt (F (an σ (φ p) Ψ)) (an σ (φ q) Ψ)) fun p q => pull1 fun _ _ => by rw [sy, dt_comm]]
    --> ⊢ (dt (F Ψ)) (Es Ψ φ p_r p_r A) - … = ∑ p ∈ range p_r, ∑ q ∈ range p_r, A p q * ∑ σ ∈ range 2, (dt (F (((an σ) (φ p)) Ψ))) (((an σ) (φ q)) Ψ)
    unfold Es; lin; simp only [← sum_sub_distrib]
    --> ⊢ ∑ x ∈ range p_r, ∑ x_1 ∈ range p_r, (A x x_1 * (dt (F Ψ)) (Ev Ψ (φ x) (φ x_1)) - A x x_1 * ((ga Ψ) ((slowM f hf) (φ x))) (φ x_1)) = …
    refine pull1 fun p _ => pull1 fun q _ => ?_
    --> p : ℕ;  x✝¹ : p ∈ range p_r;  q : ℕ;  x✝ : q ∈ range p_r
    --> ⊢ A p q * (dt (F Ψ)) (Ev Ψ (φ p) (φ q)) - A p q * ((ga Ψ) ((slowM f hf) (φ p))) (φ q) = …
    simp only [Ev, map_add, adj', co Nat.zero_lt_two, co Nat.one_lt_two, LinearMap.add_apply, ga_eq, sum2]; ring
  unfold GS; rw [← dt4, ← Es, ← nn, ← cross]
  --> ⊢ 2 * (dt (F Ψ)) (Es Ψ φ p_r p_r A) - (dt (Es Ψ φ p_r p_r A)) (Es Ψ φ p_r p_r A) ≤ (dt (F Ψ)) (F Ψ)
  have := dt_self (F Ψ - Es Ψ φ p_r p_r A); revert this; lin2; rw [dt_comm (Es ..) (F Ψ)]; intro; /-> this✝ : 0 ≤ (dt (F Ψ)) (F Ψ) - (dt (F Ψ)) (Es Ψ φ p_r p_r A) - ((dt (F Ψ)) (Es Ψ φ p_r p_r A) - (dt (Es Ψ φ p_r p_r A)) (Es Ψ φ p_r p_r A)) -/ linarith
theorem ff_bound (O : Ons.Facts) {m : ℕ} (hm : m ∈ range 16) (y : Space) : |ff (m / 4) (m % 4) y| ≤ √(gC 1 0) := by
  have := (taylorK O).nonneg 1 ![1] ![y]
  --> this : 0 ≤ ∑ i, ∑ j, ![1] i * (gC 1 0 * gau (gA 1 0) (![y] i) (![y] j) - ∑ m ∈ range 16, ff (m / 4) (m % 4) (![y] i) * ff (m / 4) (m % 4) (![y] j)) * ![1] j
  simp only [Fin.sum_univ_one, Matrix.cons_val_zero, show gau (gA 1 0) y y = 1 by simp [gau]] at this
  --> this : 0 ≤ 1 * (gC 1 0 * 1 - ∑ m ∈ range 16, ff (m / 4) (m % 4) y * ff (m / 4) (m % 4) y) * 1
  refine Real.abs_le_sqrt ?_
  --> ⊢ ff (m / 4) (m % 4) y ^ 2 ≤ gC 1 0
  linarith [single_le_sum (f := fun m => ff (m / 4) (m % 4) y * ff (m / 4) (m % 4) y) (fun _ _ => mul_self_nonneg _) hm]
end S
end
end

-- Module Low
def Low.Facts : Prop :=
  (Numerics.psd (Numerics.«d_m» + (Numerics.«b_n»)) fun «i» «j» : ℕ => (if («i» < Numerics.«d_m») then (if («j» < Numerics.«d_m») then (Numerics.«l_Om» «i» «j») else (0 : ℝ)) else (if («j» < Numerics.«d_m») then ((2 : ℝ) * (Numerics.«l_Bp» («i» - Numerics.«d_m») «j»)) else (Numerics.«t_R» («i» - Numerics.«d_m») («j» - Numerics.«d_m»))))) ∧
  True
section
noncomputable section
namespace S
open QM Finset Numerics
attribute [local congr high] range_congr
theorem cert_rows (f : ℕ) : ∃ (n : ℕ) (x : ℕ → ℕ → ℝ), ∀ a c, cert f a c = ∑ ν ∈ range n, x ν a * x ν c := by
  let x (b v a : ℕ) : ℝ := if c_blk f a % 2 = b then c_sc f a * (c_L (2 * f + b) (c_pl f a) v - 32896) else 0
  refine ⟨2 * c_rank f, fun ν => x (ν / c_rank f) (ν % c_rank f), fun a c => ?_⟩
  --> a c : ℕ
  --> ⊢ cert f a c = ∑ ν ∈ range (2 * c_rank f), (fun ν => x (ν / c_rank f) (ν % c_rank f)) ν a * (fun ν => x (ν / c_rank f) (ν % c_rank f)) ν c
  rw [sum_range_div_mod 2 (c_rank f) fun b v => x b v a * x b v c,
    sum_eq_single_of_mem (c_blk f a % 2) (mem_range.2 (by omega)) fun b _ h => by simp [x, h.symm]]
  --> ⊢ cert f a c = ∑ j ∈ range (c_rank f), x (c_blk f a % 2) j a * x (c_blk f a % 2) j c
  have e (b i j : ℕ) : c_G f b (max i j) (min i j) = ∑ v ∈ range (c_rank f), c_L (2 * f + b) i v * c_L (2 * f + b) j v := by
    rcases le_total i j with h | h <;> simp [c_G, h, mul_comm]
  simp only [cert, x, e, if_true]; split_ifs
  --> h✝ : c_blk f c % 2 = c_blk f a % 2
  --> ⊢ c_sc f a * c_sc f c * (↑(∑ v ∈ range (c_rank f), c_L (2 * f + c_blk f a % 2) (c_pl f a) v * c_L (2 * f + c_blk f a % 2) (c_pl f c) v) - c_row f (c_blk f a % 2) (c_pl f a) - c_row f (c_blk f a % 2) (c_pl f c)) = ∑ i ∈ range (c_rank f), c_sc f a * (↑(c_L (2 * f + c_blk f a % 2) (c_pl f a) i) - 32896) * (c_sc f c * (↑(c_L (2 * f + c_blk f a % 2) (c_pl f c) i) - 32896))
  · have k : 541073408 * (c_rank f : ℝ) = ∑ v ∈ range (c_rank f), 541073408 := by simp [mul_comm]
    simp only [c_row, k, Nat.cast_sum, Nat.cast_mul, mul_sum, ← sum_sub_distrib]; /-> ⊢ ∑ i ∈ range (c_rank f), c_sc f a * c_sc f c * (… * … - (32896 * ↑(c_L (2 * f + c_blk f a % 2) (c_pl f a) i) - 541073408) - (32896 * ↑(c_L (2 * f + c_blk f a % 2) (c_pl f c) i) - 541073408)) = ∑ i ∈ range (c_rank f), c_sc f a * (↑(c_L (2 * f + c_blk f a % 2) (c_pl f a) i) - 32896) * (c_sc f c * (↑(c_L (2 * f + c_blk f a % 2) (c_pl f c) i) - 32896)) -/ sum_perm
  --> h✝ : ¬c_blk f c % 2 = c_blk f a % 2
  --> ⊢ 0 = ∑ i ∈ range (c_rank f), c_sc f a * (↑(c_L (2 * f + c_blk f a % 2) (c_pl f a) i) - 32896) * 0
  · simp
section
variable (o r : ℕ) (G : V → V → V → V → ℝ) (M N : ℕ → ℕ → ℕ → ℕ → ℝ)
theorem F4_add : F4 o r G (fun p q s t => M p q s t + N p q s t) = F4 o r G M + F4 o r G N := by simp only [F4, add_mul, sum4_add]
theorem F4_sub : F4 o r G (fun p q s t => M p q s t - N p q s t) = F4 o r G M - F4 o r G N := by simp only [F4, sub_mul, sum4_sub]
theorem F4_mul (c : ℝ) : F4 o r G (fun p q s t => c * M p q s t) = c * F4 o r G M := by simp only [F4, mul_assoc, sum4_mul]
theorem F4_sum (n : ℕ) (M : ℕ → ℕ → ℕ → ℕ → ℕ → ℝ) : F4 o r G (fun p q s t => ∑ i ∈ range n, M i p q s t) = ∑ i ∈ range n, F4 o r G (M i) := by
  simp only [F4, sum_mul, sum4_sum]
macro "pad" h:term : tactic => `(tactic| simp only [F4, sum4, pr, ite_and, ite_mul, zero_mul, sum_ite_irrel, sum_const_zero, sum_pad $h])
variable {r} (h : 8 ≤ r)
include h
theorem F4_p2 : F4 r r G (fun p q s t => if p < 8 ∧ s < 8 then M p q s t else 0) = F4 8 r G M := by pad h
theorem F4_p4 : F4 r r G (fun p q s t => if p < 8 ∧ q < 8 ∧ s < 8 ∧ t < 8 then M p q s t else 0) = F4 8 8 G M := by pad h
theorem pr_pl (A K : ℕ → ℕ → ℝ) : pr r o (fun p q => if p < 8 then A p q else 0) K = pr 8 o A K := by pad h
theorem pr_pr (A K : ℕ → ℕ → ℝ) : pr o r (fun p q => if q < 8 then A p q else 0) K = pr o 8 A K := by pad h
end
section
variable (H : HT) (Ψ : Fock) (h : dt Ψ Ψ = 1)
abbrev D4 : V → V → V → V → ℝ := fun a b c d => DD Ψ a b c d
include H
theorem FS_eq : F4 p_r p_r (GS Ψ) x_S = pr p_r p_r l_hS (gφ Ψ) + F4 p_r p_r (D4 Ψ) fun a b c d => x_S c a b d := by
  rsimp [F4, sum4, GS_eq, pr, l_hS, gφ, tS_eq H, mul_add, sum_add_distrib, D4]; congr 1 <;> sum_ring
theorem FT_eq : F4 p_r p_r (GT Ψ) x_T = 3 * pr p_r p_r l_hT (gφ Ψ) - 2 * (F4 p_r p_r (D4 Ψ) fun a b c d => x_T d a b c) - F4 p_r p_r (D4 Ψ) fun a b c d => x_T c a b d := by
  rsimp [F4, sum4, GT_eq, pr, l_hT, gφ, tS_eq H, mul_sub, sum_sub_distrib, D4]
  refine congrArg₂ _ (congrArg₂ _ ?_ ?_) ?_ <;> sum_ring
include h in
theorem FQ_eq : F4 p_r p_r (QQ Ψ) x_Q = pr p_r p_r l_hQ t_S - pr p_r p_r l_hQ (gφ Ψ) + F4 p_r p_r (D4 Ψ) x_Q := by
  obtain ⟨K, hK⟩ : ∃ K : ℕ → ℕ → ℝ, ∀ p q, t_S p q - gφ Ψ p q = K p q := ⟨_, fun _ _ => rfl⟩
  have : pr p_r p_r l_hQ t_S - pr p_r p_r l_hQ (gφ Ψ) = pr p_r p_r l_hQ K := by simp only [pr, ← hK, mul_sub, sum_sub_distrib]
  trans sum4 p_r p_r fun p q s t => 2 * x_Q p q s t * t_S p s * K q t + 2 * x_Q p q s t * t_S q t * K p s - x_Q p q s t * t_S p t * K q s
    - x_Q p q s t * t_S q s * K p t + x_Q p q s t * DD Ψ (φ p) (φ q) (φ s) (φ t)
  --> ⊢ F4 p_r p_r (QQ Ψ) x_Q = sum4 p_r p_r fun p q s t => 2 * x_Q p q s t * t_S p s * K q t + 2 * x_Q p q s t * t_S q t * K p s - x_Q p q s t * t_S p t * K q s - x_Q p q s t * t_S q s * K p t + x_Q p q s t * ((DD Ψ (φ p) (φ q)) (φ s)) (φ t)
  · refine sum4_congr fun p _ q _ s _ t _ => ?_
    --> p : ℕ;  x✝³ : p < p_r;  q : ℕ;  x✝² : q < p_r;  s : ℕ;  x✝¹ : s < p_r;  t : ℕ;  x✝ : t < p_r
    --> ⊢ x_Q p q s t * QQ Ψ (φ p) (φ q) (φ s) (φ t) = …
    rsimp [QQ_eq Ψ h, ← hK, tS_eq H, gφ]; ring
  --> ⊢ (sum4 p_r p_r fun p q s t => 2 * x_Q p q s t * t_S p s * K q t + 2 * x_Q p q s t * t_S q t * K p s - x_Q p q s t * t_S p t * K q s - x_Q p q s t * t_S q s * K p t + x_Q p q s t * ((DD Ψ (φ p) (φ q)) (φ s)) (φ t)) = …
  rw [this, sum4_add]; refine congrArg₂ _ ?_ rfl
  --> ⊢ (sum4 p_r p_r fun p q s t => …) = pr p_r p_r l_hQ K
  simp only [sum4, pr, l_hQ, add_mul, sub_mul, sum_add_distrib, sum_sub_distrib]
  refine congrArg₂ _ (congrArg₂ _ (congrArg₂ _ ?_ ?_) ?_) ?_ <;> sum_ring
theorem final_psd (L : Low.Facts) : 0 ≤ pr d_m d_m d_H (fun i j => ga Ψ (dd i) (dd j)) + (∑ q ∈ range p_r, ga Ψ (dd (b_n + q)) (φ q) + pr p_r p_r l_h (gφ Ψ)
    + pr b_n p_r l_cp (gbφ Ψ)) - pr b_n b_n l_Co (gbb Ψ) + (2 * ∑ σ ∈ range 2, ∑ k ∈ range b_n, dt (an σ (bq k) Ψ) (tauk Ψ σ k) +
    ∑ σ ∈ range 2, pr b_n b_n t_R fun k l => dt (tauk Ψ σ k) (tauk Ψ σ l)) := by
  have s1 := (sizes H.L).1; have s2 := n_le_m
  --> s1 : p_N ≤ b_n;  s2 : b_n ≤ d_m
  have eφ (p : ℕ) (hp : p < p_r) : φ p = ∑ i ∈ range d_m, p_C p i • dd i := φ_dense H.L (by omega) (fun k _ => dd_b H.D (by omega)) hp
  have eb (k : ℕ) (hk : k < b_n) : bq k = ∑ i ∈ range d_m, l_Bp k i • dd i := by
    refine ev_ext fun x => ?_
    --> x : Space  ⊢ ev (bq k) x = ev (∑ i ∈ range d_m, l_Bp k i • dd i) x
    rsimp [bq, eφ]
    --> ⊢ ev (b_b k - ∑ i ∈ range p_r, t_pi k i • ∑ i_1 ∈ range d_m, p_C i i_1 • dd i_1) x = …
    simp only [show ∀ u v : V, ev (u - v) x = ev u x - ev v x from fun _ _ => rfl, ev_sum, ev_smul, l_Bp, sub_mul, sum_sub_distrib]
    --> ⊢ ev (b_b k) x - ∑ i ∈ range p_r, t_pi k i * ∑ i_1 ∈ range d_m, p_C i i_1 * ev (dd i_1) x = ∑ x_1 ∈ range d_m, (if k = x_1 then 1 else 0) * ev (dd x_1) x - ∑ x_1 ∈ range d_m, (∑ p ∈ range p_r, t_pi k p * p_C p x_1) * ev (dd x_1) x
    refine congrArg₂ _ ?_ ?_
    --> ⊢ ev (b_b k) x = ∑ x_1 ∈ range d_m, (if k = x_1 then 1 else 0) * ev (dd x_1) x
    · simp [hk.trans_le s2, dd_b H.D hk]
    --> ⊢ ∑ i ∈ range p_r, t_pi k i * ∑ i_1 ∈ range d_m, p_C i i_1 * ev (dd i_1) x = ∑ x_1 ∈ range d_m, (∑ p ∈ range p_r, t_pi k p * p_C p x_1) * ev (dd x_1) x
    · sum_ring
  refine (sum_nonneg (s := range 2) fun σ _ => dt_psd L.1 fun i => if i < d_m then an σ (dd i) Ψ else tauk Ψ σ (i - d_m)).trans_eq ?_
  --> ⊢ ∑ i ∈ range 2, ∑ i_1 ∈ range (d_m + b_n), ∑ j ∈ range (d_m + b_n), (if i_1 < d_m then if j < d_m then l_Om i_1 j else 0 else if j < d_m then 2 * l_Bp (i_1 - d_m) j else t_R (i_1 - d_m) (j - d_m)) * (dt (if i_1 < d_m then ((an i) (dd i_1)) Ψ else tauk Ψ i (i_1 - d_m))) (if j < d_m then ((an i) (dd j)) Ψ else tauk Ψ i (j - d_m)) = …
  simp only [sum_range_add]
  simp +contextual only [show ∀ i, ¬ d_m + i < d_m by omega, if_true, if_false, Nat.add_sub_cancel_left, zero_mul, sum_const_zero, add_zero, sum_add_distrib]
  --> ⊢ ∑ x ∈ range 2, ∑ i ∈ range d_m, ∑ i_1 ∈ range d_m, l_Om i i_1 * (dt (((an x) (dd i)) Ψ)) (((an x) (dd i_1)) Ψ) + (∑ x ∈ range 2, ∑ x_1 ∈ range b_n, ∑ i ∈ range d_m, 2 * l_Bp x_1 i * (dt (tauk Ψ x x_1)) (((an x) (dd i)) Ψ) + ∑ x ∈ range 2, ∑ x_1 ∈ range b_n, ∑ i ∈ range b_n, t_R x_1 i * (dt (tauk Ψ x x_1)) (tauk Ψ x i)) = …
  refine congrArg₂ _ ?_ (congrArg₂ _ ?_ rfl)
  swap
  --> ⊢ ∑ x ∈ range 2, ∑ x_1 ∈ range b_n, ∑ i ∈ range d_m, 2 * l_Bp x_1 i * (dt (tauk Ψ x x_1)) (((an x) (dd i)) Ψ) = 2 * ∑ σ ∈ range 2, ∑ k ∈ range b_n, (dt (((an σ) (bq k)) Ψ)) (tauk Ψ σ k)
  · rsimp [eb, dt_comm (tauk ..)]; lin; /-> ⊢ ∑ i ∈ range 2, ∑ i_1 ∈ range b_n, ∑ i_2 ∈ range d_m, 2 * l_Bp i_1 i_2 * (dt (((an i) (dd i_2)) Ψ)) (tauk Ψ i i_1) = 2 * ∑ i ∈ range 2, ∑ i_1 ∈ range b_n, ∑ i_2 ∈ range d_m, l_Bp i_1 i_2 * (dt (((an i) (dd i_2)) Ψ)) (tauk Ψ i i_1) -/ sum_ring
  --> ⊢ ∑ x ∈ range 2, ∑ i ∈ range d_m, ∑ i_1 ∈ range d_m, l_Om i i_1 * (dt (((an x) (dd i)) Ψ)) (((an x) (dd i_1)) Ψ) = (pr d_m d_m d_H fun i j => ((ga Ψ) (dd i)) (dd j)) + (∑ q ∈ range p_r, ((ga Ψ) (dd (b_n + q))) (φ q) + pr p_r p_r l_h (gφ Ψ) + pr b_n p_r l_cp (gbφ Ψ)) - pr b_n b_n l_Co (gbb Ψ)
  trans pr d_m d_m l_Om fun i j => ga Ψ (dd i) (dd j)
  --> ⊢ … = pr d_m d_m l_Om fun i j => ((ga Ψ) (dd i)) (dd j)
  · simp only [pr, ga_eq]; /-> ⊢ … = ∑ i ∈ range d_m, ∑ i_1 ∈ range d_m, l_Om i i_1 * ∑ σ ∈ range 2, (dt (((an σ) (dd i)) Ψ)) (((an σ) (dd i_1)) Ψ) -/ sum_ring
  --> ⊢ (pr d_m d_m l_Om fun i j => ((ga Ψ) (dd i)) (dd j)) = …
  unfold l_Om; rw [pr_sub, pr_add]; refine congrArg₂ _ (congrArg _ ?_) ?_
  --> ⊢ (pr d_m d_m (fun i j => ∑ q ∈ range p_r, l_Z1 i q * p_C q j) fun i j => ((ga Ψ) (dd i)) (dd j)) = … + pr b_n p_r l_cp (gbφ Ψ)
  · trans pr d_m p_r l_Z1 fun i q => ga Ψ (dd i) (φ q)
    --> ⊢ … = pr d_m p_r l_Z1 fun i q => ((ga Ψ) (dd i)) (φ q)
    · rsimp [pr, eφ]; lin; /-> ⊢ ∑ i ∈ range d_m, ∑ i_1 ∈ range d_m, (∑ q ∈ range p_r, l_Z1 i q * p_C q i_1) * ((ga Ψ) (dd i)) (dd i_1) = ∑ i ∈ range d_m, ∑ i_1 ∈ range p_r, l_Z1 i i_1 * ∑ i_2 ∈ range d_m, p_C i_1 i_2 * ((ga Ψ) (dd i)) (dd i_2) -/ sum_ring
    --> ⊢ (pr d_m p_r l_Z1 fun i q => ((ga Ψ) (dd i)) (φ q)) = …
    unfold l_Z1; rw [pr_add, pr_add]; refine congrArg₂ _ (congrArg₂ _ ?_ ?_) ?_
    --> ⊢ (pr d_m p_r (fun i q => if b_n + q = i then 1 else 0) fun i q => ((ga Ψ) (dd i)) (φ q)) = …
    · refine (pull2 fun q hq => ?_).symm
      --> q : ℕ;  hq : q ∈ range p_r
      --> ⊢ ((ga Ψ) (dd (b_n + q))) (φ q) = ∑ j ∈ range d_m, … j q * (fun i q => ((ga Ψ) (dd i)) (φ q)) j q
      have : b_n + q < d_m := by have := mem_range.1 hq; unfold d_m d_m0; /-> this : q < p_r  ⊢ b_n + q < b_n + p_r + 4 * s_count -/ omega
      simp [this]
    --> ⊢ (pr d_m p_r (fun i q => ∑ p ∈ range p_r, l_h p q * p_C p i) fun i q => ((ga Ψ) (dd i)) (φ q)) = pr p_r p_r l_h (gφ Ψ)
    all_goals rsimp [pr, gφ, gbφ, eφ, eb]; lin; sum_ring
  --> ⊢ (pr d_m d_m (fun i j => ∑ l ∈ range b_n, l_Z2 i l * l_Bp l j) fun i j => ((ga Ψ) (dd i)) (dd j)) = pr b_n b_n l_Co (gbb Ψ)
  · rsimp [pr, gbb, eb, l_Z2]; lin; /-> ⊢ ∑ k ∈ range d_m, ∑ l ∈ range d_m, (∑ l_1 ∈ range b_n, (∑ k_1 ∈ range b_n, l_Co k_1 l_1 * l_Bp k_1 k) * l_Bp l_1 l) * ((ga Ψ) (dd k)) (dd l) = ∑ i ∈ range b_n, ∑ i_1 ∈ range b_n, l_Co i i_1 * ∑ i_2 ∈ range d_m, l_Bp i_1 i_2 * ∑ i_3 ∈ range d_m, l_Bp i i_3 * ((ga Ψ) (dd i_3)) (dd i_2) -/ sum_ring
include h in
theorem algebra (L : Low.Facts) : l_E - (eNN - o_c - 136 * r_c0 - 17 * (17 * r_cV + r_e + r_de)) ≤
    pr d_m d_m d_H (fun i j => ga Ψ (dd i) (dd j)) + (∑ q ∈ range p_r, ga Ψ (dd (b_n + q)) (φ q) - F4 p_r p_r (GS Ψ) x_AA / 2) +
    (F4 p_r p_r (D4 Ψ) x_X + 2 * ∑ i ∈ range 8, ∑ j ∈ range 8, Gem (fun u v => DD Ψ (φ i) (φ j) u v) i j) / 2 := by
  have r8 := (sizes H.L).2
  --> r8 : 8 ≤ p_r
  have a1 := final_psd H Ψ L; have a2 := tau_le H Ψ h; have a3 := couple Ψ; have a4 := holes H Ψ h; have a5 := Gem_sum H Ψ
  --> a1 : 0 ≤ (pr d_m d_m d_H fun i j => ((ga Ψ) (dd i)) (dd j)) + (∑ q ∈ range p_r, ((ga Ψ) (dd (b_n + q))) (φ q) + pr p_r p_r l_h (gφ Ψ) + pr b_n p_r l_cp (gbφ Ψ)) - pr b_n b_n l_Co (gbb Ψ) + (2 * ∑ σ ∈ range 2, ∑ k ∈ range b_n, (dt (((an σ) (bq k)) Ψ)) (tauk Ψ σ k) + ∑ σ ∈ range 2, pr b_n b_n t_R fun k l => (dt (tauk Ψ σ k)) (tauk Ψ σ l))
  --> a2 : (∑ σ ∈ range 2, pr b_n b_n t_R fun k l => (dt (tauk Ψ σ k)) (tauk Ψ σ l)) ≤ F4 8 8 (fun a b c d => ((DD Ψ a b) c) d) t_E2 - (2 * pr b_n p_r t_cp (gbφ Ψ) + pr p_r p_r t_hP (gφ Ψ)) + (t_k1 * (1 / 2 * F4 8 p_r (GT Ψ) t_Ct + 2 * (F4 8 p_r (GS Ψ) t_Cs + 2 * pr 8 p_r t_Cv (gφ Ψ) + t_Cc)) + t_k2 * pr b_n b_n t_Co (gbb Ψ))
  --> a3 : ∑ i ∈ range 8, ∑ j ∈ range 8, ∑ k ∈ range b_n, ((DD Ψ (φ i) (φ j)) (bq k)) (tt k i j) = ∑ σ ∈ range 2, ∑ k ∈ range b_n, (dt (((an σ) (bq k)) Ψ)) (tauk Ψ σ k) + 8 * pr b_n 8 (fun k i => t_l i k) (gbφ Ψ)
  --> a4 : 0 ≤ ∑ i ∈ range 8, ∑ j ∈ range 8, ∑ v ∈ range 4, h_la v (tr i j) * ∑ m ∈ range h_n, h_g v m * ((DD Ψ (φ i) (φ j)) (hu v m)) (hu v m) + F4 8 8 (QQ Ψ) h_Q - 2 * pr b_n 8 h_cp (gbφ Ψ) + h_c + pr b_n b_n h_Co (gbb Ψ)
  --> a5 : ∑ i ∈ range 8, ∑ j ∈ range 8, Gem (fun u v => ((DD Ψ (φ i) (φ j)) u) v) i j = 2 * ∑ i ∈ range 8, ∑ j ∈ range 8, ∑ k ∈ range b_n, ((DD Ψ (φ i) (φ j)) (bq k)) (tt k i j) + ∑ i ∈ range 8, ∑ j ∈ range 8, ∑ v ∈ range 4, h_la v (tr i j) * ∑ m ∈ range h_n, h_g v m * ((DD Ψ (φ i) (φ j)) (hu v m)) (hu v m) + ∑ i ∈ range 8, ∑ j ∈ range 8, pr p_r p_r (t_Om i j) (Dφ Ψ i j)
  have b1 := FS_eq H Ψ; have b2 := FT_eq H Ψ; have b3 := FQ_eq H Ψ h
  --> b1 : F4 p_r p_r (GS Ψ) x_S = pr p_r p_r l_hS (gφ Ψ) + F4 p_r p_r (D4 Ψ) fun a b c d => x_S c a b d
  --> b2 : F4 p_r p_r (GT Ψ) x_T = (3 * pr p_r p_r l_hT (gφ Ψ) - 2 * F4 p_r p_r (D4 Ψ) fun a b c d => x_T d a b c) - F4 p_r p_r (D4 Ψ) fun a b c d => x_T c a b d
  --> b3 : F4 p_r p_r (QQ Ψ) x_Q = pr p_r p_r l_hQ t_S - pr p_r p_r l_hQ (gφ Ψ) + F4 p_r p_r (D4 Ψ) x_Q
  conv_lhs at b1 => unfold x_S; simp only [F4_add, F4_p2 _ _ r8, F4_mul]
  --> b1 : (F4 p_r p_r (GS Ψ) fun p q s t => cert 0 (p * p_r + q) (s * p_r + t)) + 2 * t_k1 * F4 8 p_r (GS Ψ) t_Cs + 0.5 * F4 p_r p_r (GS Ψ) x_AA = …
  conv_lhs at b2 => unfold x_T; simp only [F4_add, F4_p2 _ _ r8, F4_mul]
  --> b2 : (F4 p_r p_r (GT Ψ) fun p q s t => cert 1 (p * p_r + q) (s * p_r + t)) + 0.5 * t_k1 * F4 8 p_r (GT Ψ) t_Ct = …
  conv_lhs at b3 => unfold x_Q; simp only [F4_add, F4_p4 _ _ r8]
  --> b3 : ((F4 p_r p_r (QQ Ψ) fun p q s t => cert 2 (p * p_r + q) (s * p_r + t)) + F4 p_r p_r (QQ Ψ) fun p q s t => cert 3 (p * p_r + q) (s * p_r + t)) + F4 8 8 (QQ Ψ) h_Q = …
  have c0 : 0 ≤ F4 p_r p_r (GS Ψ) (fun p q s t => cert 0 (p * p_r + q) (s * p_r + t)) + 2 * pr p_r p_r (fun p q => cert 0 (p_r * p_r) (p * p_r + q)) (gφ Ψ) + cert 0 (p_r * p_r) (p_r * p_r) := by
    obtain ⟨n, x, e⟩ := cert_rows 0
    --> n : ℕ;  x : ℕ → ℕ → ℝ;  e : ∀ (a c : ℕ), cert 0 a c = ∑ ν ∈ range n, x ν a * x ν c
    simp only [e, F4_sum, pr_sum, mul_sum, ← sum_add_distrib]
    --> ⊢ 0 ≤ ∑ x_1 ∈ range n, ((F4 p_r p_r (GS Ψ) fun p q s t => x x_1 (p * p_r + q) * x x_1 (s * p_r + t)) + 2 * pr p_r p_r (fun k l => x x_1 (p_r * p_r) * x x_1 (k * p_r + l)) (gφ Ψ) + x x_1 (p_r * p_r) * x x_1 (p_r * p_r))
    exact sum_nonneg fun ν _ => (dt_self _).trans_eq (singlet Ψ φ p_r p_r (fun p q => x ν (p * p_r + q)) h _)
  have c1 : 0 ≤ F4 p_r p_r (GT Ψ) (fun p q s t => cert 1 (p * p_r + q) (s * p_r + t)) := by
    obtain ⟨n, x, e⟩ := cert_rows 1
    --> n : ℕ;  x : ℕ → ℕ → ℝ;  e : ∀ (a c : ℕ), cert 1 a c = ∑ ν ∈ range n, x ν a * x ν c
    simp only [e, F4_sum]; /-> ⊢ 0 ≤ ∑ i ∈ range n, F4 p_r p_r (GT Ψ) fun p q s t => x i (p * p_r + q) * x i (s * p_r + t) -/ exact sum_nonneg fun ν _ => triplet_pos Ψ φ p_r p_r fun p q => x ν (p * p_r + q)
  have c2 (f : ℕ) : 0 ≤ F4 p_r p_r (QQ Ψ) (fun p q s t => cert f (p * p_r + q) (s * p_r + t)) := by
    obtain ⟨n, x, e⟩ := cert_rows f
    --> n : ℕ;  x : ℕ → ℕ → ℝ;  e : ∀ (a c : ℕ), cert f a c = ∑ ν ∈ range n, x ν a * x ν c
    simp only [e, F4_sum]
    --> ⊢ 0 ≤ ∑ i ∈ range n, F4 p_r p_r (QQ Ψ) fun p q s t => x i (p * p_r + q) * x i (s * p_r + t)
    exact sum_nonneg fun ν _ => (sum_nonneg fun _ _ => sum_nonneg fun _ _ => dt_self _).trans_eq (QQ_sum Ψ φ p_r p_r fun p q => x ν (p * p_r + q)).symm
  have c3 : pr p_r p_r l_BB (gφ Ψ) ≤ 2 * pr p_r p_r l_BB t_S := by
    unfold l_BB; rw [pr_sum, pr_sum, mul_sum]; refine sum_le_sum fun v _ => ?_
    --> v : ℕ;  x✝ : v ∈ range p_r
    --> ⊢ pr p_r p_r (fun p q => l_B v p * l_B v q) (gφ Ψ) ≤ 2 * pr p_r p_r (fun p q => l_B v p * l_B v q) t_S
    have (u : V) : ga Ψ u u ≤ 2 * ip u u := by have a := fun σ => an_le σ u Ψ; rw [h] at a; rw [ga_eq, sum2]; /-> a : ∀ (σ : ℕ), (dt (((an σ) u) Ψ)) (((an σ) u) Ψ) ≤ (ip u) u * 1  ⊢ (dt (((an 0) u) Ψ)) (((an 0) u) Ψ) + (dt (((an 1) u) Ψ)) (((an 1) u) Ψ) ≤ 2 * (ip u) u -/ linarith [a 0, a 1]
    refine le_of_eq_of_le ?_ ((this (comb p_r (l_B v) φ)).trans_eq ?_) <;> rsimp [pr, comb, gφ, tS_eq H] <;> lin <;> sum_ring
  have om : F4 p_r p_r (D4 Ψ) (fun a b c d => if a < 8 ∧ b < 8 then t_Om a b c d else 0) = ∑ i ∈ range 8, ∑ j ∈ range 8, pr p_r p_r (t_Om i j) (Dφ Ψ i j) := by
    unfold Dφ D4; /-> ⊢ (F4 p_r p_r (fun a b c d => ((DD Ψ a b) c) d) …) = ∑ i ∈ range 8, ∑ j ∈ range 8, pr p_r p_r (t_Om i j) fun r s => ((DD Ψ (φ i) (φ j)) (φ r)) (φ s) -/ pad r8
  have le : l_E = eNN - o_c - 136 * r_c0 - 17 * (17 * r_cV + r_e + r_de) - h_c - 2 * t_k1 * t_Cc - cert 0 (p_r * p_r) (p_r * p_r) - pr p_r p_r l_hQ t_S - 2 * pr p_r p_r l_BB t_S := rfl
  unfold x_X; simp only [F4_mul, F4_add, F4_sub, F4_p4 _ _ r8, om]
  --> ⊢ … ≤ … + (2 * ((F4 p_r p_r (D4 Ψ) fun p q s => x_S s p q) - ((2 * F4 p_r p_r (D4 Ψ) fun p q s t => x_T t p q s) + F4 p_r p_r (D4 Ψ) fun p q s => x_T s p q) + F4 p_r p_r (D4 Ψ) x_Q + F4 8 8 (D4 Ψ) t_E2 - ∑ i ∈ range 8, ∑ j ∈ range 8, pr p_r p_r (t_Om i j) (Dφ Ψ i j)) + …) / 2
  unfold l_h l_cp l_Co at a1; simp only [pr_add, pr_sub, pr_mul, pr_pl _ r8, pr_pr _ r8] at a1
  --> a1 : 0 ≤ … + (… + (pr p_r p_r t_hP (gφ Ψ) - 4 * t_k1 * pr 8 p_r t_Cv (gφ Ψ) - pr p_r p_r l_hS (gφ Ψ) - 3 * pr p_r p_r l_hT (gφ Ψ) + pr p_r p_r l_hQ (gφ Ψ) - 2 * pr p_r p_r (fun k l => cert 0 (p_r * p_r) (k * p_r + l)) (gφ Ψ) + pr p_r p_r l_BB (gφ Ψ)) + (2 * pr b_n p_r t_cp (gbφ Ψ) + (16 * pr b_n 8 (fun k l => t_l l k) (gbφ Ψ) + 2 * pr b_n 8 h_cp (gbφ Ψ)))) - (t_k2 * pr b_n b_n t_Co (gbb Ψ) + pr b_n b_n h_Co (gbb Ψ)) + …
  linarith [c2 2, c2 3]
end
theorem lower (H : HT) (B : Baz.Facts) (O : Ons.Facts) (L : Low.Facts) : l_E ≤ quantity := by
  refine sys_reg.le_groundEnergy_iff_states.2 fun ψ ⟨s1, s2, hP, n1⟩ => ?_
  --> ψ : (Fin 17 → Space) → ℝ;  x✝ : sys.IsState ψ;  s1 : ContDiff ℝ (↑⊤) ψ;  s2 : HasCompactSupport ψ
  --> hP : sys.Allowed ψ;  n1 : ∫ (x : Fin 17 → Space), ψ x ^ 2 = 1  ⊢ l_E ≤ sys.energy ψ
  have hψ : Test ψ := ⟨s1, s2⟩
  replace hP : Pauli 9 ψ := hP
  have h : dt (Fock.embed 9 ψ) (Fock.embed 9 ψ) = 1 := by rw [dt_def, Fock.inner_embed hP hψ.rapid hψ.rapid, ← n1]; /-> ⊢ ∫ (x : Config 17), ψ x * ψ x = ∫ (x : Fin 17 → Space), ψ x ^ 2 -/ simp only [sq]
  have a := algebra H _ h L
  --> a : l_E - (eNN - o_c - 136 * r_c0 - 17 * (17 * r_cV + r_e + r_de)) ≤ (pr d_m d_m d_H fun i j => ((ga (Fock.embed 9 ψ)) (dd i)) (dd j)) + (∑ q ∈ range p_r, ((ga (Fock.embed 9 ψ)) (dd (b_n + q))) (φ q) - F4 p_r p_r (GS (Fock.embed 9 ψ)) x_AA / 2) + (F4 p_r p_r (D4 (Fock.embed 9 ψ)) x_X + 2 * ∑ i ∈ range 8, ∑ j ∈ range 8, Gem (fun u v => ((DD (Fock.embed 9 ψ) (φ i) (φ j)) u) v) i j) / 2
  have b := pairs_low H B hP hψ
  --> b : F4 p_r p_r (fun a b c d => ((DD (Fock.embed 9 ψ) a b) c) d) x_X + 2 * ∑ i ∈ range 8, ∑ j ∈ range 8, Gem (fun u v => ((DD (Fock.embed 9 ψ) (φ i) (φ j)) u) v) i j ≤ 2 * ∑ i, ∑ j < i, ∫ (x : Config 17), wS (x i - x j) * ψ x ^ 2
  obtain ⟨N, hN⟩ := onsager O
  --> N : ℕ → ℝ
  --> hN : ∀ (x : Config 17), ∑ i, ∑ c ∈ range 4, cZ c * Gs 4 (x i - CV c) - o_c + (∑ m ∈ range 16, (∑ i, ff (m / 4) (m % 4) (x i) - N m) ^ 2) / 2 ≤ ∑ i, ∑ k < i, Gs 1 (x i - x k)
  have c : 2 * ∑ q ∈ range p_r, ga (Fock.embed 9 ψ) (dd (b_n + q)) (φ q) - F4 p_r p_r (GS (Fock.embed 9 ψ)) x_AA ≤
      ∑ m ∈ range 16, ∫ x, (∑ i, ff (m / 4) (m % 4) (x i) - N m) ^ 2 * ψ x ^ 2 := by
    refine le_of_eq_of_le ?_ (sum_le_sum fun m hm => fluct hP hψ.rapid (slow_ff _ _) (ff_bound O hm) (N m) (d_A (m / 4) (m % 4)) fun p q => by simp [d_A])
    --> ⊢ … = ∑ i ∈ range 16, (2 * ∑ p ∈ range p_r, ∑ q ∈ range p_r, d_A (i / 4) (i % 4) p q * ((ga (Fock.embed 9 ψ)) ((slowM (ff (i / 4) (i % 4)) ⋯) (φ p))) (φ q) - sum4 p_r p_r fun p q s t => d_A (i / 4) (i % 4) p q * d_A (i / 4) (i % 4) s t * GS (Fock.embed 9 ψ) (φ p) (φ q) (φ s) (φ t))
    unfold x_AA; rw [sum_sub_distrib, F4_sum, ← mul_sum]; refine congrArg₂ _ (congrArg _ ?_) rfl
    --> ⊢ … = ∑ i ∈ range 16, …
    refine Eq.trans ?_ (sum_range_div_mod 4 4 fun i j => ∑ p ∈ range p_r, ∑ q ∈ range p_r, d_A i j p q * ga (Fock.embed 9 ψ) (fM i j (φ p)) (φ q)).symm
    --> ⊢ … = ∑ i ∈ range 4, ∑ j ∈ range 4, ∑ p ∈ range p_r, ∑ q ∈ range p_r, d_A i j p q * ((ga (Fock.embed 9 ψ)) ((fM i j) (φ p))) (φ q)
    rsimp [dd_xi H.L H.D]; lin; /-> ⊢ ∑ i ∈ range p_r, ∑ i_1 ∈ range 4, ∑ i_2 ∈ range 4, ∑ i_3 ∈ range p_r, d_A i_1 i_2 i_3 i * ((ga (Fock.embed 9 ψ)) ((fM i_1 i_2) (φ i_3))) (φ i) = … -/ sum_perm
  have d (s : ℕ) := lift_spin (N := 17) (up := 9) (t := range d_m) (M := fun i j => -d_H i j) (f := fun i => ev (dd i)) (e := -(17 * r_cV + r_e + r_de)) s (by omega) hψ weight_vOne
    (fun _ _ => rapid_ev _) fun u hu => by
      --> s : ℕ;  u : Space → ℝ;  hu : Test u
      --> ⊢ -(17 * r_cV + r_e + r_de) * ∫ (y : Space), u y ^ 2 ≤ form₁ vOne u u + ∑ a ∈ range d_m, ∑ b ∈ range d_m, -d_H a b * ((∫ (y : Space), ev (dd a) y * u y) * ∫ (y : Space), ev (dd b) y * u y)
      have := one_body H.R H.O H.D hu
      --> this : (quad d_m d_H fun i => ∫ (x : Space), ev (dd i) x * u x) ≤ form₁ vOne u u + (17 * r_cV + r_e + r_de) * ∫ (x : Space), u x ^ 2
      have e : quad d_m d_H (fun i => ∫ x, ev (dd i) x * u x) = ∑ a ∈ range d_m, ∑ b ∈ range d_m, d_H a b * ((∫ y, ev (dd a) y * u y) * ∫ y, ev (dd b) y * u y) := by
        unfold quad; /-> ⊢ ∑ i ∈ range d_m, ∑ j ∈ range d_m, (fun i => ∫ (x : Space), ev (dd i) x * u x) i * d_H i j * (fun i => ∫ (x : Space), ev (dd i) x * u x) j = … -/ sum_perm
      simp only [neg_mul, sum_neg_distrib]; /-> ⊢ -((17 * r_cV + r_e + r_de) * ∫ (y : Space), u y ^ 2) ≤ form₁ vOne u u + -∑ x ∈ range d_m, ∑ x_1 ∈ range d_m, d_H x x_1 * ((∫ (y : Space), ev (dd x) y * u y) * ∫ (y : Space), ev (dd x_1) y * u y) -/ linarith
  --> d : ∀ (s : ℕ), (↑(spinCount 17 9 s) * -(17 * r_cV + r_e + r_de) * ∫ (x : Config 17), ψ x ^ 2) - ∑ a ∈ range d_m, ∑ b ∈ range d_m, -d_H a b * spinRdm₁ 9 ψ s (ev (dd a)) (ev (dd b)) ≤ ∑ i with spin 9 i = s, ((∫ (x : Config 17), gradSqOf i ψ x) / 2 + ∫ (x : Config 17), vOne (x i) * ψ x ^ 2)
  replace d := add_spins (d 0) (d 1)
  --> d : (↑(spinCount 17 9 0) * -(17 * r_cV + r_e + r_de) * ∫ (x : Config 17), ψ x ^ 2) - ∑ a ∈ range d_m, ∑ b ∈ range d_m, -d_H a b * spinRdm₁ 9 ψ 0 (ev (dd a)) (ev (dd b)) + ((↑(spinCount 17 9 1) * -(17 * r_cV + r_e + r_de) * ∫ (x : Config 17), ψ x ^ 2) - ∑ a ∈ range d_m, ∑ b ∈ range d_m, -d_H a b * spinRdm₁ 9 ψ 1 (ev (dd a)) (ev (dd b))) ≤ ∑ i, …
  have e : pr d_m d_m d_H (fun i j => ga (Fock.embed 9 ψ) (dd i) (dd j)) = ∑ s ∈ range 2, ∑ a ∈ range d_m, ∑ b ∈ range d_m, d_H a b * spinRdm₁ 9 ψ s (ev (dd a)) (ev (dd b)) := by
    simp only [pr, ga_eq, dt_def, an_def, Fock.inner_destroy₁ _ hP hψ.rapid (rapid_ev _) (rapid_ev _)]; /-> ⊢ ∑ i ∈ range d_m, ∑ i_1 ∈ range d_m, d_H i i_1 * ∑ σ ∈ range 2, spinRdm₁ 9 ψ σ (ev (dd i)) (ev (dd i_1)) = … -/ sum_ring
  rw [sum2] at e
  --> e : … = ∑ a ∈ range d_m, ∑ b ∈ range d_m, d_H a b * spinRdm₁ 9 ψ 0 (ev (dd a)) (ev (dd b)) + ∑ a ∈ range d_m, ∑ b ∈ range d_m, d_H a b * spinRdm₁ 9 ψ 1 (ev (dd a)) (ev (dd b))
  simp only [neg_mul, sum_neg_distrib, n1, show spinCount 17 9 0 = 9 from rfl, show spinCount 17 9 1 = 8 from rfl, sum_add_distrib, Nat.cast_ofNat] at d
  --> d : 9 * -(17 * r_cV + r_e + r_de) * 1 - -∑ x ∈ range d_m, ∑ x_1 ∈ range d_m, d_H x x_1 * spinRdm₁ 9 ψ 0 (ev (dd x)) (ev (dd x_1)) + (8 * -(17 * r_cV + r_e + r_de) * 1 - -∑ x ∈ range d_m, ∑ x_1 ∈ range d_m, d_H x x_1 * spinRdm₁ 9 ψ 1 (ev (dd x)) (ev (dd x_1))) ≤ ∑ x, (∫ (x_1 : Config 17), gradSqOf x ψ x_1) / 2 + ∑ x, ∫ (x_1 : Config 17), vOne (x_1 x) * ψ x_1 ^ 2
  have f : (eNN - o_c - 136 * r_c0) * (∫ x, ψ x ^ 2) + (∑ i, ∫ x, vOne (x i) * ψ x ^ 2) + (∑ i, ∑ j ∈ Iio i, ∫ x, wS (x i - x j) * ψ x ^ 2) +
      1 / 2 * ∑ m ∈ range 16, ∫ x, (∑ i, ff (m / 4) (m % 4) (x i) - N m) ^ 2 * ψ x ^ 2 ≤ ∫ x, sys.potential x * ψ x ^ 2 := by
    have I {w : Config 17 → ℝ} (h : Weight w) : Integrable fun x => w x * ψ x ^ 2 := (h.mul_rapid (hψ.rapid.pow 2)).integrable
    have i0 := I (Weight.const (eNN - o_c - 136 * r_c0))
    --> i0 : Integrable (fun x => (eNN - o_c - 136 * r_c0) * ψ x ^ 2) volume
    have i1 (i : Fin 17) (_ : i ∈ univ) := I (w := fun x => vOne (x i)) (by unfold vOne; /-> i : Fin 17;  x✝ : i ∈ univ  ⊢ Weight fun x => ∑ c ∈ range 4, cZ c * (Gs 4 (x i - CV c) - yuk (x i - CV c)) -/ fun_prop)
    --> i1 : ∀ i ∈ univ, Integrable (fun x => vOne (x i) * ψ x ^ 2) volume
    have i2 (i j : Fin 17) (_ : j ∈ Iio i) := I (w := fun x => wS (x i - x j)) (by unfold wS; /-> i j : Fin 17;  x✝ : j ∈ Iio i  ⊢ Weight fun x => yuk (x i - x j) - Gs 1 (x i - x j) + r_c0 -/ fun_prop)
    --> i2 : ∀ (i j : Fin 17), j ∈ Iio i → Integrable (fun x => wS (x i - x j) * ψ x ^ 2) volume
    have i2' (i : Fin 17) (_ : i ∈ univ) := integrable_finsetSum _ (i2 i)
    --> i2' : ∀ i ∈ univ, Integrable (fun a => ∑ i_1 < i, wS (a i - a i_1) * ψ a ^ 2) volume
    have i3 (m : ℕ) (_ : m ∈ range 16) := I (w := fun x => (∑ i, ff (m / 4) (m % 4) (x i) - N m) ^ 2) (by
      --> m : ℕ;  x✝ : m ∈ range 16  ⊢ Weight fun x => (∑ i, ff (m / 4) (m % 4) (x i) - N m) ^ 2
      have := slow_ff (m / 4) (m % 4); generalize ff (m / 4) (m % 4) = g at *; apply Slow.weight; /-> g : Space → ℝ;  this : Slow g  ⊢ Slow fun x => (∑ i, g (x i) - N m) ^ 2 -/ fun_prop)
    --> i3 : ∀ m ∈ range 16, Integrable (fun x => (∑ i, ff (m / 4) (m % 4) (x i) - N m) ^ 2 * ψ x ^ 2) volume
    have j1 := i0.fun_add (integrable_finsetSum _ i1); have j2 := j1.fun_add (integrable_finsetSum _ i2')
    --> j1 : Integrable (fun i => (eNN - o_c - 136 * r_c0) * ψ i ^ 2 + ∑ i_1, vOne (i i_1) * ψ i ^ 2) volume
    --> j2 : Integrable (fun i => (eNN - o_c - 136 * r_c0) * ψ i ^ 2 + ∑ i_1, vOne (i i_1) * ψ i ^ 2 + ∑ i_1, ∑ i_2 < i_1, wS (i i_1 - i i_2) * ψ i ^ 2) volume
    have j3 := (integrable_finsetSum _ i3).const_mul (1 / 2)
    --> j3 : Integrable (fun x => 1 / 2 * ∑ i ∈ range 16, (∑ i_1, ff (i / 4) (i % 4) (x i_1) - N i) ^ 2 * ψ x ^ 2) volume
    refine le_of_eq_of_le ?_ (integral_mono (j2.fun_add j3) (I sys_reg.weight) fun x => ?_)
    --> ⊢ … = ∫ (x : Fin 17 → Space), (eNN - o_c - 136 * r_c0) * ψ x ^ 2 + ∑ i, vOne (x i) * ψ x ^ 2 + ∑ i, ∑ i_1 < i, wS (x i - x i_1) * ψ x ^ 2 + 1 / 2 * ∑ i ∈ range 16, (∑ i_1, ff (i / 4) (i % 4) (x i_1) - N i) ^ 2 * ψ x ^ 2
    · rw [integral_add j2 j3, integral_add j1 (integrable_finsetSum _ i2'), integral_add i0 (integrable_finsetSum _ i1), integral_const_mul, integral_const_mul,
        integral_finsetSum _ i1, integral_finsetSum _ i2', integral_finsetSum _ i3]
      --> ⊢ … = ((((eNN - o_c - 136 * r_c0) * ∫ (a : Config 17), ψ a ^ 2) + ∑ i, ∫ (a : Config 17), vOne (a i) * ψ a ^ 2) + ∑ i, ∫ (a : Config 17), ∑ i_1 < i, wS (a i - a i_1) * ψ a ^ 2) + 1 / 2 * ∑ i ∈ range 16, ∫ (a : Config 17), (∑ i_1, ff (i / 4) (i % 4) (a i_1) - N i) ^ 2 * ψ a ^ 2
      simp only [integral_finsetSum _ (i2 _)]
    --> x : Fin 17 → Space
    --> ⊢ (eNN - o_c - 136 * r_c0) * ψ x ^ 2 + ∑ i, vOne (x i) * ψ x ^ 2 + ∑ i, ∑ i_1 < i, wS (x i - x i_1) * ψ x ^ 2 + 1 / 2 * ∑ i ∈ range 16, (∑ i_1, ff (i / 4) (i % 4) (x i_1) - N i) ^ 2 * ψ x ^ 2 ≤ sys.potential x * ψ x ^ 2
    · simp only [← sum_mul, ← mul_assoc, ← add_mul]
      --> ⊢ (eNN - o_c - 136 * r_c0 + ∑ i, vOne (x i) + ∑ i, ∑ i_1 < i, wS (x i - x i_1) + 1 / 2 * ∑ i ∈ range 16, …) * ψ x ^ 2 ≤ sys.potential x * ψ x ^ 2
      refine mul_le_mul_of_nonneg_right ?_ (sq_nonneg _)
      --> ⊢ … + … ≤ sys.potential x
      have k : ∑ i : Fin 17, ∑ j ∈ Iio i, r_c0 = 136 * r_c0 := by
        simp only [sum_const, Fin.card_Iio, ← sum_smul]; rw [show ∑ i : Fin 17, (i : ℕ) = 136 from rfl]; /-> ⊢ 136 • r_c0 = 136 * r_c0 -/ simp
      simp only [sys_pot, vOne, wS, mul_sub, sum_add_distrib, sum_sub_distrib]; /-> ⊢ eNN - o_c - 136 * r_c0 + (∑ x_1, ∑ x_2 ∈ range 4, cZ x_2 * Gs 4 (x x_1 - CV x_2) - ∑ x_1, ∑ x_2 ∈ range 4, cZ x_2 * yuk (x x_1 - CV x_2)) + (∑ x_1, ∑ x_2 < x_1, yuk (x x_1 - x x_2) - ∑ x_1, ∑ x_2 < x_1, Gs 1 (x x_1 - x x_2) + ∑ x, ∑ x < x, r_c0) + … ≤ eNN + (∑ x_1, ∑ j < x_1, yuk (x x_1 - x j) - ∑ x_1, ∑ c ∈ range 4, cZ c * yuk (x x_1 - CV c)) -/ linarith [hN x]
  rw [n1] at f
  --> f : (((eNN - o_c - 136 * r_c0) * 1 + …) + …) + … ≤ …
  rw [sys_energy hψ.trial]; /-> ⊢ l_E ≤ ∑ i, (∫ (x : Config 17), gradSqOf i ψ x) / 2 + ∫ (x : Fin 17 → Space), sys.potential x * ψ x ^ 2 -/ linarith
end S
end
end

-- Module Main
def Main.Facts : Prop :=
  (((-(79.4032 : ℝ)) ≤ Numerics.«l_E») ∧ (Numerics.«u_En» < (-(78.1261 : ℝ)))) ∧
  True
theorem Facts.Rad (h : _root_.Facts) : Rad.Facts := …  -- left out, as it's much like another proof
theorem Facts.UEri (h : _root_.Facts) : UEri.Facts := …  -- left out, as it's much like another proof
theorem Facts.One (h : _root_.Facts) : One.Facts := …  -- left out, as it's much like another proof
theorem Facts.LEri (h : _root_.Facts) : LEri.Facts := …  -- left out, as it's much like another proof
theorem Facts.Dict (h : _root_.Facts) : Dict.Facts :=
  ⟨h.2.2.2.2.2.2.2.2.2.2.2.2.2.2.2.2.2.2.2.2.2.2.2.2.2.2.2.2.2.2.2.2.1, h.2.2.2.2.2.2.2.2.2.2.2.2.2.2.2.2.2.2.2.2.2.2.2.2.2.2.2.2.2.2.2.2.2.1, h.2.2.2.2.2.2.2.2.2.2.2.2.2.2.2.2.2.2.2.2.2.2.2.2.2.2.2.2.2.2.2.2.2.2.1, h.2.2.2.2.2.2.2.2.2.2.2.2.2.2.2.2.2.2.2.2.2.2.2.2.2.2.2.2.2.2.2.2.2.2.2.1, h.2.2.2.2.2.2.2.2.2.2.2.2.2.2.2.2.2.2.2.2.2.2.2.2.2.2.2.2.2.2.2.2.2.2.2.2.1, h.2.2.2.2.2.2.2.2.2.2.2.2.2.2.2.2.2.2.2.2.2.2.2.2.2.2.2.2.2.2.2.2.2.2.2.2.2.1, trivial⟩
theorem Facts.Tau (h : _root_.Facts) : Tau.Facts :=
  ⟨h.2.2.2.2.2.2.2.2.2.2.2.2.2.2.2.2.2.2.2.2.2.2.2.2.2.2.2.2.2.2.2.2.2.2.2.2.2.2.1, h.2.2.2.2.2.2.2.2.2.2.2.2.2.2.2.2.2.2.2.2.2.2.2.2.2.2.2.2.2.2.2.2.2.2.2.2.2.2.2.1, h.2.2.2.2.2.2.2.2.2.2.2.2.2.2.2.2.2.2.2.2.2.2.2.2.2.2.2.2.2.2.2.2.2.2.2.2.2.2.2.2.1, h.2.2.2.2.2.2.2.2.2.2.2.2.2.2.2.2.2.2.2.2.2.2.2.2.2.2.2.2.2.2.2.2.2.2.2.2.2.2.2.2.2.1, h.2.2.2.2.2.2.2.2.2.2.2.2.2.2.2.2.2.2.2.2.2.2.2.2.2.2.2.2.2.2.2.2.2.2.2.2.2.2.2.2.2.2.1, trivial⟩
theorem Facts.Baz (h : _root_.Facts) : Baz.Facts := …  -- left out, as it's much like another proof
theorem Facts.Ons (h : _root_.Facts) : Ons.Facts :=
  ⟨h.2.2.2.2.2.2.2.2.2.2.2.2.2.2.2.2.2.2.2.2.2.2.2.2.2.2.2.2.2.2.2.2.2.2.2.2.2.2.2.2.2.2.2.2.2.2.2.2.1, trivial⟩
theorem Facts.Low (h : _root_.Facts) : Low.Facts :=
  ⟨h.2.2.2.2.2.2.2.2.2.2.2.2.2.2.2.2.2.2.2.2.2.2.2.2.2.2.2.2.2.2.2.2.2.2.2.2.2.2.2.2.2.2.2.2.2.2.2.2.2.1, trivial⟩
theorem Facts.Main (h : _root_.Facts) : Main.Facts := …  -- left out, as it's much like another proof
section
theorem main : Facts → Claim (-79.4032) ∧ ¬Claim (-78.1261) := fun h =>
  ⟨h.Main.1.1.trans (S.lower ⟨h.Rad, h.LEri, h.One, h.Dict, h.Tau⟩ h.Baz h.Ons h.Low),
    not_le.2 ((S.U.upper h.Rad h.UEri).trans_lt h.Main.1.2)⟩
end
```
